# The hydrogen molecule in an optical cavity: bounds proved in Lean

## Problem

I want a rigorous lower bound on the ground-state energy of a hydrogen molecule that is very strongly coupled to one mode of an optical cavity, polarised along its bond. The protons are fixed 1.4 bohr apart on the z axis, on either side of the origin. In atomic units, the Pauli–Fierz Hamiltonian in the dipole approximation and the length gauge is the molecule's nonrelativistic Coulomb one, with the protons' repulsion, plus -(∂/∂q)²/2 + (ωq - λ (z₁ + z₂))²/2 - ω/2, where q is the mode's coordinate. The frequency ω = 0.5 is near that of the molecule's first bright transition, and λ = 0.2. Without the coupling the energy would be -1.174476 hartree. This is the basic test case of polaritonic chemistry. The known value, from my own variational calculation, is -1.15667 hartree.

## Result

The exact value is between -1.1566704675065073681 and -1.1566704675065014813. The bounds differ by 5.1e-15 of the size of the lower one. The known value quoted above is only approximate.

## The claim in Lean 4

```lean
import Mathlib

open MeasureTheory

abbrev Space := EuclideanSpace ℝ (Fin 3)

/-- The distance between the protons. -/
noncomputable def bond : ℝ := 1.4

/-- The frequency of the cavity's mode, which is polarised along the last axis. -/
noncomputable def frequency : ℝ := 0.5

/-- The strength with which the mode couples to a dipole. -/
noncomputable def coupling : ℝ := 0.2

/-- The protons are at `proton` and `-proton`, so they have no dipole. -/
noncomputable def proton : Space :=
  !₂[0, 0, bond / 2]

/-- The Coulomb energy of electrons at `x` and of the two protons. -/
noncomputable def potential {N : ℕ} (x : Fin N → Space) : ℝ :=
  1 / bond +
    ∑ i, ((∑ j ∈ Finset.Iio i, 1 / ‖x i - x j‖) - 1 / ‖x i - proton‖ - 1 / ‖x i + proton‖)

/-- The density of the kinetic energy of the electrons at `y.1` and of the mode at `y.2`. -/
noncomputable def kinetic {N : ℕ} (ψ : (Fin N → Space) × ℝ → ℝ) (y : (Fin N → Space) × ℝ) : ℝ :=
  (∑ i, ∑ k, fderiv ℝ ψ y (Pi.single i (EuclideanSpace.single k 1), 0) ^ 2 / 2) +
    fderiv ℝ ψ y (0, 1) ^ 2 / 2

/-- The potential energy of the mode at `q`, which the dipole of the electrons at `x` displaces. -/
noncomputable def mode {N : ℕ} (x : Fin N → Space) (q : ℝ) : ℝ :=
  (frequency * q - coupling * ∑ i, x i 2) ^ 2 / 2

/-- Every state of the mode and two electrons with opposite spins has energy at least `bound`, besides
the free mode's zero-point energy. -/
def Claim (bound : ℝ) : Prop :=
  ∀ ψ : (Fin 2 → Space) × ℝ → ℝ, ContDiff ℝ (⊤ : ℕ∞) ψ → HasCompactSupport ψ →
    (bound + frequency / 2) * ∫ y, ψ y ^ 2 ≤
      ∫ y, (kinetic ψ y + (potential y.1 + mode y.1 y.2) * ψ y ^ 2)
```

## Numerical facts

These assertions were checked in ball arithmetic. The proof assumes them, as the proposition `Facts` about exact real numbers, with their definitions in the namespace `Numerics`. A body of `...` stands for an array in the certificate.

```python
bits = 1088

# PART 1: the integrals. Lengths are in units of half the bond. An inexact quantity comes in two modes:
# e = 0 is an approximation, and e = 1 bounds its error.
def size(i: Nat) -> Nat: ...
def al(p: Nat) -> Real: ...
def deg(p: Nat) -> Nat: ...
def mesh(p: Nat, j: Nat) -> Real: ...
NP = size(0)
NK = size(1)
NT = size(2)
ND = size(3)
NI = size(4)

def cf(e: Nat, x: Real) -> Real:
    return x if e == 0 else abs(x)

def gi(y: Nat) -> Nat:
    return y if y < 2 else y + 4

# Piecewise Taylor polynomials of 32 functions that solve P y' + Q y = M g. The proof only uses their defects.
@table(NP, 32 * (NK + 1) * NT)
def taylor(p: Nat, m: Nat) -> Real:
    def at(k: Nat) -> Real:
        return taylor(p, k) if k < m else 0
    f = m // ((NK + 1) * NT)
    j = m // NT % (NK + 1)
    i = m % NT
    x = mesh(p, j)
    h = mesh(p, j + 1) - x
    a = al(p)
    c = (f - 8) % 3
    g = 0 if f <= 2 or f == 4 else 2 if f == 3 else 1 if f == 5 or f == 7 else 5 if f == 6 else gi((f - 8) // 3) if f < 20 else f - 12
    p0 = (1 if f < 2 else x - 1 if f == 2 or f == 5 else x + 1 if f < 8 else x * (x - 1) if f < 20 else x * x - 1) / h
    p1 = 0 if f < 2 else 1 if f < 8 else 2 * x - 1 if f < 20 else 2 * x
    p2 = 0 if f < 8 else h
    q0 = (f + 1) * a if f < 2 else 1 if f == 2 else 0 if f < 5 else 1 + a * (x - 1) if f == 5 else a * (x + 1) if f < 8 else x if f < 20 else x + 1
    q1 = 0 if f < 5 else a * h if f < 8 else h
    def source(k: Nat, back: Nat) -> Real:
        return 0 if k < back else at((g * (NK + 1) + j) * NT + k - back)
    def rhs(k: Nat) -> Real:
        return 0 if f < 2 else a * source(k, 0) if f == 2 or f == 5 else source(k, 0) if f >= 20 or c == 0 else x * source(k, 0) + h * source(k, 1) if c == 1 else x * x * source(k, 0) + 2 * x * h * source(k, 1) + h * h * source(k, 2)
    return ((rhs(i) - (0 if i == 0 else (p2 * (i - 1) + q1) * at(m - 1))) / (p1 * i + q0) if j == 0 and (f == 2 or f == 5 or f >= 8)
        else (rhs(i - 1) - (p1 * (i - 1) + q0) * at(m - 1) - (0 if i == 1 else (p2 * (i - 2) + q1) * at(m - 2))) / (p0 * i) if i > 0
        else exp(-q0 * (x - 1)) if f < 2 else 0 if j == 0
        else exp(-a * (x - 1)) * at(m - 3 * (NK + 1) * NT) if f >= 5 and f < 8
        else sum(at(m - NT + k) for k in range(NT)))

def tc(p: Nat, f: Nat, j: Nat, i: Nat) -> Real:
    return taylor(p, (f * (NK + 1) + j) * NT + i) if i < NT else 0

def dterm(p: Nat, f: Nat, g: Nat, j: Nat, P: Real, Q: Real, M: Real, i: Nat) -> Real:
    return P / (mesh(p, j + 1) - mesh(p, j)) * ((i + 1) * tc(p, f, j, i + 1)) + Q * tc(p, f, j, i) - M * tc(p, g, j, i)

def defect(p: Nat, f: Nat, g: Nat, j: Nat, P0: Real, P1: Real, P2: Real, Q0: Real, Q1: Real, M0: Real, M1: Real, M2: Real) -> Real:
    x = mesh(p, j)
    h = mesh(p, j + 1) - mesh(p, j)
    @table(NT + 2)
    def d2(i: Nat) -> Real:
        return dterm(p, f, g, j, P2, 0, M2, i)
    @table(NT + 2)
    def d1(i: Nat) -> Real:
        return dterm(p, f, g, j, P1, Q1, M1, i) + x * d2(i) + h * (0 if i == 0 else d2(i - 1))
    return sum(abs(dterm(p, f, g, j, P0, Q0, M0, i) + x * d1(i) + h * (0 if i == 0 else d1(i - 1))) for i in range(NT + 2))

def odeErr(p: Nat, f: Nat, g: Nat, eg: Real, y0: Real, P0: Real, P1: Real, P2: Real, Q0: Real, Q1: Real, M0: Real, M1: Real, M2: Real) -> Real:
    return abs(y0 - tc(p, f, 0, 0)) + sum(defect(p, f, g, j, P0, P1, P2, Q0, Q1, M0, M1, M2)
        + (abs(M0) + abs(M1) * mesh(p, j + 1) + abs(M2) * mesh(p, j + 1) ** 2) * abs(eg)
        + abs(sum(tc(p, f, j, i) for i in range(NT)) - tc(p, f, j + 1, 0)) for j in range(NK))

@table(NP, 2)
def errE(p: Nat, y: Nat) -> Real:
    return odeErr(p, y, 0, 0, 1, 1 / ((y + 1) * al(p)), 0, 0, 1, 0, 0, 0, 0)

@table(NP, 4)
def errG(p: Nat, y: Nat) -> Real:
    return (errE(p, y) if y < 2
        else odeErr(p, 6, 5, odeErr(p, 5, 1, errE(p, 1), al(p), -1, 1, 0, 1 - al(p), al(p), al(p), 0, 0), 0, 1 / al(p), 1 / al(p), 0, 1, 1, 1 / al(p), 0, 0) if y == 2
        else odeErr(p, 7, 1, errE(p, 1), 0, 1 / al(p), 1 / al(p), 0, 1, 1, 1 / al(p), 0, 0))

@table(NP, 4, 3)
def errA(p: Nat, y: Nat, c: Nat) -> Real:
    return odeErr(p, 8 + 3 * y + c, gi(y), errG(p, y), real(1) if y < 2 else 0, 0, -1, 1, 0, 1, real(1) if c == 0 else 0, real(1) if c == 1 else 0, real(1) if c == 2 else 0)

@table(NP, 4, 3)
def errB(p: Nat, y: Nat, c: Nat) -> Real:
    return odeErr(p, 20 + 3 * y + c, 8 + 3 * y + c, errA(p, y, c), 1 / 2 if y < 2 else 0, -1, 0, 1, 1, 1, 1, 0, 0)

def master0(p: Nat, y: Nat, c: Nat, e: Nat) -> Real:
    return (cf(e, mesh(p, NK) - 1) * (tc(p, 8 + 3 * y + c, NK, 0) if e == 0 else errA(p, y, c))
        + (0 if e == 0 else (1 + al(p)) * (1 + 4 / al(p)) ** 2 * exp(-(al(p) / 2) * (mesh(p, NK) - 1)) / (al(p) / 2)))

def master1(p: Nat, y: Nat, c: Nat, e: Nat) -> Real:
    return (cf(e, mesh(p, NK) - 1) * (tc(p, 20 + 3 * y + c, NK, 0) if e == 0 else errB(p, y, c))
        + cf(e, (log(mesh(p, NK) + 1) - log(mesh(p, NK) - 1)) / 2) * master0(p, y, c, e))

def rate(p: Nat, y: Nat) -> Real:
    return 2 * al(p) if y == 1 else al(p)

# The integrals over x > 1 of x^(c-1) G_y(x) Q_0(x)^j.
@table(NP, 3 * ND + 8, 2, 4, 2)
def mG(p: Nat, c: Nat, j: Nat, y: Nat, e: Nat) -> Real:
    return ((master0(p, y, c, e) if j == 0 else master1(p, y, c, e)) if c < 3
        else mG(p, c - 2, j, y, e) + cf(e, 1 / rate(p, y)) * (cf(e, c - 1) * mG(p, c - 1, j, y, e) + cf(e, -(c - 3)) * mG(p, c - 3, j, y, e)
        + (0 if y < 2 else (mG(p, c - 2, j, 0, e) if y == 2 else mG(p, c - 1, j, 1, e)) + cf(e, -1) * mG(p, c - 2, j, 1, e))
        + (0 if j == 0 else cf(e, -1) * mG(p, c - 2, 0, y, e))))

@table(NP, ND + 1)
def total(p: Nat, a: Nat) -> Real:
    return 1 / al(p) * (1 + (0 if a == 0 else a * total(p, a - 1)))

@table(NP, ND + 1, 2 * ND + 1, 2, 2)
def mB(p: Nat, a: Nat, c: Nat, j: Nat, e: Nat) -> Real:
    return cf(e, 1 / al(p)) * (mG(p, c + a, j, 1, e) + (0 if a == 0 else cf(e, a) * mB(p, a - 1, c, j, e)))

@table(NP, ND + 1, 2 * ND + 1, 2, 2)
def mU(p: Nat, a: Nat, c: Nat, j: Nat, e: Nat) -> Real:
    return ((mG(p, a + 1, 1, 0, 0) * mG(p, c, j, 0, 0) if e == 0
        else abs(mG(p, a + 1, 1, 0, 0)) * mG(p, c, j, 0, 1) + mG(p, a + 1, 1, 0, 1) * (abs(mG(p, c, j, 0, 0)) + mG(p, c, j, 0, 1)))
        + cf(e, -total(p, a)) * mG(p, c, j, 2, e) + cf(e, a / al(p)) * mG(p, c, j, 3, e) if a < 2
        else mU(p, a - 2, c, j, e) + cf(e, 1 / al(p)) * (cf(e, a) * mU(p, a - 1, c, j, e) + cf(e, -(a - 2)) * mU(p, a - 3, c, j, e) + cf(e, -1) * mB(p, a - 2, c, j, e)))

# The coefficients of Legendre's P_l (w = 0), and of the polynomial P_l Q_0 - Q_l (w = 1).
@table(2, ND + 1, ND + 1)
def leg(w: Nat, l: Nat, i: Nat) -> Real:
    return ((real(1) if i + w == l else 0) if l < 2
        else (2 * real(l) - 1) / l * (0 if i == 0 else leg(w, l - 1, i - 1)) - (real(l) - 1) / l * leg(w, l - 2, i))

# The coefficient of P_l in a power.
@table(ND + 1, ND + 2)
def unleg(b: Nat, l: Nat) -> Real:
    return 0 if b < l else 1 if b == 0 else l / (2 * real(l) - 1) * unleg(b - 1, l - 1) + (real(l) + 1) / (2 * real(l) + 3) * unleg(b - 1, l + 1)

@table(NP - 2, ND + 1, ND + 1, 2 * ND + 1, 2, 2, 2)
def mZ(p: Nat, l: Nat, a: Nat, c: Nat, w: Nat, j: Nat, e: Nat) -> Real:
    return ((sum(cf(e, leg(0, l, i)) * mU(p, a + i, c, j, e) + cf(e, -leg(1, l, i)) * mB(p, a + i, c, j, e) for i in range(l + 1)) if w == 0
        else sum(0 if leg(0, l, i) == 0 else cf(e, leg(0, l, i)) * (mB(p, a + i, c, j, e) + cf(e, -total(p, a + i)) * mG(p, c, j, 0, e)) for i in range(l + 1)))
        if a + l <= deg(p) and a + c <= deg(p) + l else 0)

@table(NP - 2, ND + 1, ND + 1, ND + 1, 2, 2)
def mX(p: Nat, l: Nat, a: Nat, c: Nat, j: Nat, e: Nat) -> Real:
    return (sum(0 if leg(w, l, i) == 0 else cf(e, leg(w, l, i)) * mZ(p, l, a, c + i, w, j, e) for w in range(2) for i in range(l + 1))
        if a + l <= deg(p) and a + c <= deg(p) else 0)

# The integral of eta^d / (x² - eta²) is twice the sum of gam(d, i) x^(i-1), with a factor Q_0(x) for even i.
def gam(d: Nat, i: Nat) -> Real:
    return 0 if d % 2 == 1 or d < i else 1 if i == d else 1 / (real(i) - d) if i % 2 == 1 else 0

@table(ND + 1, ND + 1, ND + 1)
def gaml(l: Nat, d: Nat, i: Nat) -> Real:
    return sum(leg(0, l, k) * gam(d + k, i) for k in range(l + 1))

def ex(i: Nat, v: Nat) -> Nat: ...
def base(g: Nat, k: Nat, b: Nat, d: Nat) -> Nat: ...
def tlen(p: Nat) -> Nat: ...

def enc(a: Nat, b: Nat, c: Nat, d: Nat, k: Nat) -> Nat:
    return base((2 if a + b == 0 else a + b) + c + d + k, k, b, d // 2) - a

def ok(n: Nat, a: Nat, b: Nat, c: Nat, d: Nat, k: Nat) -> Nat:
    i = enc(a, b, c, d, k)
    return 1 if i < n and ex(i, 0) == a and ex(i, 1) == b and ex(i, 2) == c and ex(i, 3) == d and ex(i, 4) == k else 0

@table(NP - 2, NI, 2)
def neumann(p: Nat, m: Nat, e: Nat) -> Real:
    return (sum(0 if unleg(ex(m, 1), l) == 0 else cf(e, unleg(ex(m, 1), l))
        * sum(cf(e, gaml(l, ex(m, 3), i)) * mX(p, l, ex(m, 0), ex(m, 2) + i, (i + 1) % 2, e) for i in range(ex(m, 3) + l + 1)) for l in range(ex(m, 1) + 1))
        if m < tlen(p) and ex(m, 4) == 0 else 0)

# The integral of xi^c eta^d exp(-al (xi - 1)) / D² over space, divided by 4 pi, where D = xi² - eta².
@table(NP, ND + 1, ND + 1, 2)
def one(p: Nat, c: Nat, d: Nat, e: Nat) -> Real:
    return sum(cf(e, gam(d, i)) * mG(p, c + i, (i + 1) % 2, 0, e) for i in range(d + 1))

# The integral of xi1^a eta1^b xi2^c eta2^d r^(k-1) exp(-al (xi1 + xi2 - 2)) / (D1 D2²), divided by 16 pi².
@table(NP - 2, NI, 2)
def two(p: Nat, m: Nat, e: Nat) -> Real:
    def g(A: Nat, B: Nat, C: Nat, D: Nat, K: Nat) -> Real:
        return two(p, enc(A, B, C, D, K), e) if enc(A, B, C, D, K) < m else 0
    a = ex(m, 0)
    b = ex(m, 1)
    c = ex(m, 2)
    d = ex(m, 3)
    k = ex(m, 4)
    def u(A: Nat) -> Real:
        return g(A + 3, 0, c, d, k - 2) + cf(e, -1) * (g(A + 1, 2, c, d, k - 2) + g(A + 1, 0, c + 2, d, k - 2) + g(A + 1, 0, c, d + 2, k - 2)) + cf(e, 2) * g(A, 1, c + 1, d + 1, k - 2)
    return (0 if tlen(p) <= m else neumann(p, m, e) if k == 0
        else cf(e, total(p, a) * (1 / (real(b) + 1) if b % 2 == 0 else 0)) * one(p, c, d, e) if k == 1
        else cf(e, 1 / (2 * b + 1 + k)) * ((0 if b == 1 else cf(e, 2 * (b - 1)) * g(a, b - 2, c, d, k))
            + cf(e, k - 1) * (g(a + 2, b, c, d, k - 2) + g(a, b, c + 2, d, k - 2) + g(a, b, c, d + 2, k - 2)
            + cf(e, -1) * g(a, b + 2, c, d, k - 2) + cf(e, -2) * g(a + 1, b - 1, c + 1, d + 1, k - 2))) if b != 0
        else g(2, 0, c, d, k) + cf(e, -1 / (2 * al(p))) * (cf(e, k + 3) * g(1, 0, c, d, k) + cf(e, k - 1) * u(0)) if a == 0
        else cf(e, -1) * u(a - 1) + cf(e, 1 / al(p)) * ((0 if a == 1 else cf(e, a - 1) * (g(a - 1, 0, c, d, k) + u(a - 2)))
            + cf(e, 2 * k) * (g(a + 1, 0, c, d, k - 2) + cf(e, -1) * g(a - 1, 2, c, d, k - 2))))

def okU(m: Nat, A: Nat, c: Nat, d: Nat, k: Nat) -> Nat:
    return 1 if ok(m, A + 3, 0, c, d, k) == 1 and ok(m, A + 1, 2, c, d, k) == 1 and ok(m, A + 1, 0, c + 2, d, k) == 1 and ok(m, A + 1, 0, c, d + 2, k) == 1 and ok(m, A, 1, c + 1, d + 1, k) == 1 else 0

def okStep(m: Nat, a: Nat, b: Nat, c: Nat, d: Nat, k: Nat) -> Nat:
    return (1 if k < 2
        else (1 if (b == 1 or ok(m, a, b - 2, c, d, k) == 1) and ok(m, a + 2, b, c, d, k - 2) == 1 and ok(m, a, b, c + 2, d, k - 2) == 1 and ok(m, a, b, c, d + 2, k - 2) == 1
            and ok(m, a, b + 2, c, d, k - 2) == 1 and ok(m, a + 1, b - 1, c + 1, d + 1, k - 2) == 1 else 0) if b != 0
        else (1 if ok(m, 2, 0, c, d, k) == 1 and ok(m, 1, 0, c, d, k) == 1 and okU(m, 0, c, d, k - 2) == 1 else 0) if a == 0
        else (1 if okU(m, a - 1, c, d, k - 2) == 1 and (a == 1 or ok(m, a - 1, 0, c, d, k) == 1 and okU(m, a - 2, c, d, k - 2) == 1)
            and ok(m, a + 1, 0, c, d, k - 2) == 1 and ok(m, a - 1, 2, c, d, k - 2) == 1 else 0))

assert all(0 < al(p) and mesh(p, 0) == 1 and 1 < mesh(p, NK) and all(mesh(p, j) < mesh(p, j + 1) for j in range(NK))
    and all(ex(m, 0) + ex(m, 1) + ex(m, 2) + ex(m, 3) <= deg(p) and okStep(m, ex(m, 0), ex(m, 1), ex(m, 2), ex(m, 3), ex(m, 4)) == 1 for m in range(tlen(p))) for p in range(NP))

# PART 2: the bounds. RB, FR and CO are the bond, the frequency and the coupling, and TH scales the electrons' repulsion.
RB = 1.4
FR = 0.5
CO = 0.2
TH = 1.0
EL = -1.1566704675065073681
EU = -1.1566704675065014813
Om = RB ** 2 / 4 * FR
gg = CO * RB / 2 / sqrt(FR)
mu = sqrt(sqrt(Om / (Om + 2 * gg ** 2)))
eps = RB ** 2 / 2 * (EL - 1 / RB)
NC = size(5)
NJ = size(6)
NS = size(7)
NO = size(8)

# Half of r D (H - E) turns a monomial into 30 terms. These digits are the changes of its exponents, plus an offset.
def shift(t: Nat) -> Nat:
    return (4221 if t == 0 else 2421 if t == 1 else 3221 if t == 2 else 2221 if t == 3 else 1221 if t == 4 else 221 if t == 5 else 2021 if t == 6
        else 4211 if t == 7 else 2411 if t == 8 else 4201 if t == 9 else 2401 if t == 10 else 5201 if t == 11 else 3401 if t == 12
        else 202201 if t == 13 else 22201 if t == 14 else 203201 if t == 15 else 23201 if t == 16 else 111301 if t == 17 else 112301 if t == 18 else 113101 if t == 19
        else 3320 if t == 20 else 1320 if t == 21 else 4320 if t == 22 else 2320 if t == 23 else 3120 if t == 24
        else 3322 if t == 25 else 1322 if t == 26 else 4322 if t == 27 else 2322 if t == 28 else 3122)

def weight(t: Nat, a: Real, c: Real, d: Real, k: Real, n: Real, R: Real, J: Real, C: Real, G: Real) -> Real:
    return (C - a * a if t == 0 else -C if t == 1 else a * (2 * c + 2 + k) - 2 * R if t == 2 else a * a + (d - c) * (c + d + k + 1) if t == 3
        else -2 * a * c if t == 4 else c * (c - 1) if t == 5 else -d * (d - 1) if t == 6 else J / 2 if t == 7 else -J / 2 if t == 8
        else k * (-(k + 1 + c + d) if t == 9 else k + 1 + c + d if t == 10 else a if t == 11 else -a if t == 12 else c - d if t < 15
            else -a if t < 17 else -2 * c if t == 17 else 2 * a if t == 18 else 2 * d) if t < 20
        else (2 * n * G if t < 25 else -G) * (c - d if t % 5 == 0 else -c if t % 5 == 1 else -a if t % 5 == 2 else a if t % 5 == 3 else d))

# The even (s = 0) and odd (s = 1) orbitals of the molecular ion, which give the spectral gap.
def oc(s: Nat, j: Nat) -> Real: ...
def oe(s: Nat, j: Nat, v: Nat) -> Nat: ...
def gp(s: Nat, v: Nat) -> Real: ...

@table(2, NO, 7)
def fc(s: Nat, j: Nat, t: Nat) -> Real:
    return oc(s, j) * weight(t, al(NP - 2 + s) / 2, oe(s, j, 0), oe(s, j, 1), 0, 0, RB, 0, (RB / 2) ** 2, 0)

def fsum(s: Nat, c: Nat, d: Nat, e: Nat) -> Real:
    return sum(cf(e, fc(s, j, t)) * one(NP - 2 + s, oe(s, j, 0) + shift(t) // 1000 - 2 + c, oe(s, j, 1) + shift(t) // 100 % 10 - 2 + d, e) for j in range(NO) for t in range(7))

@table(2, 3, 3, 2)
def ff(s: Nat, c: Nat, d: Nat, e: Nat) -> Real:
    return sum(cf(e, fc(s, j, t)) * fsum(s, oe(s, j, 0) + shift(t) // 1000 - 2 + c, oe(s, j, 1) + shift(t) // 100 % 10 - 2 + d, e) for j in range(NO) for t in range(7))

def fg(s: Nat, e: Nat) -> Real:
    return sum(cf(e, oc(s, j)) * (fsum(s, oe(s, j, 0) + 2, oe(s, j, 1), e) + cf(e, -1) * fsum(s, oe(s, j, 0), oe(s, j, 1) + 2, e)) for j in range(NO))

assert 2 <= NP and all(all(oe(s, j, 1) % 2 == s for j in range(NO)) and 0 <= gp(s, 0) and 0 <= gp(s, 1) and 0 <= gp(s, 2)
    and ff(s, 0, 0, 1) < ff(s, 0, 0, 0) and ff(s, 0, 0, 0) + ff(s, 0, 0, 1) + gp(s, 0) * (fg(s, 0) + fg(s, 1)) <= 0
    and ff(s, 2, 2, 0) + ff(s, 2, 2, 1) <= gp(s, 1) * (ff(s, 0, 0, 0) - ff(s, 0, 0, 1))
    and ff(s, 2, 0, 0) + ff(s, 2, 0, 1) + ff(s, 0, 2, 0) + ff(s, 0, 2, 1) <= (gp(s, 2) + 1) * (ff(s, 0, 0, 0) - ff(s, 0, 0, 1)) for s in range(2))

assert (0 <= gp(1, 0) and 2 * gp(1, 0) <= gp(0, 0) and 0 < gp(0, 1) and 0 < gp(1, 1) and 0 < gp(0, 3) and 0 < gp(1, 3)
    and 2 * gp(0, 2) <= gp(0, 3) ** 2 and 2 * (gp(0, 2) + gp(1, 2)) <= gp(1, 3) ** 2 and 0 <= gp(0, 4) and 0 <= gp(1, 4) and 0 <= gp(0, 5)
    and max(0, gp(0, 0) - 4 * Om * (gp(0, 4) / (1 + gp(0, 4))) - gp(0, 5) / gp(0, 3)) <= -RB ** 2 / 2 - gp(0, 0) - eps - Om * gg ** 2 * gp(1, 4) * (3 * gp(0, 1) + gp(1, 1))
    and max(0, gp(1, 0) - 2 * Om * (gp(1, 4) / (1 + gp(1, 4))) - gp(0, 5) / gp(1, 3)) <= -RB ** 2 / 2 - gp(0, 0) - eps - Om * gg ** 2 * gp(0, 4) * (2 * gp(0, 1)))

# The monomials of the trial function (l = 0) and of its residual (l = 1), for each photon number n: five exponents and a sector.
def count(l: Nat, n: Nat) -> Nat: ...
def mm(l: Nat, n: Nat, j: Nat, v: Nat) -> Nat: ...
def amp(n: Nat, j: Nat, v: Nat) -> Real: ...
def zeta(s: Nat) -> Real: ...
def sdeg(s: Nat) -> Nat: ...
def pair(s: Nat, t: Nat) -> Nat: ...
tol = 1 / real(2) ** size(9)
big = real(2) ** size(10)
bigger = real(2) ** size(11)

def code(s: Nat, a: Nat, b: Nat, c: Nat, d: Nat, k: Nat) -> Nat:
    return ((((s * 64 + a + c + k) * 64 + b) * 64 + d) * 64 + k) * 64 + c

@table(2, NC, NJ)
def codes(l: Nat, n: Nat, j: Nat) -> Nat:
    return code(mm(l, n, j, 5), mm(l, n, j, 0), mm(l, n, j, 1), mm(l, n, j, 2), mm(l, n, j, 3), mm(l, n, j, 4))

def search(l: Nat, n: Nat, key: Nat, lo: Nat, step: Nat) -> Nat:
    return lo if step == 0 else search(l, n, key, lo + step if lo + step < count(l, n) and codes(l, n, lo + step) <= key else lo, step // 2)

# The exponents of a trial monomial (x = 0), or of its image under exchange of the electrons (x = 1).
def bm(x: Nat, n: Nat, i: Nat, v: Nat) -> Nat:
    return mm(0, n, i, (v + 2 * x) % 4)

def target(x: Nat, h: Nat, n: Nat, i: Nat) -> Nat:
    return search(1, n + h % 10 - 1, code(mm(0, n, i, 5), bm(x, n, i, 0) + h // 100000, bm(x, n, i, 1) + h // 10000 % 10,
        bm(x, n, i, 2) + h // 1000 % 10 - 2, bm(x, n, i, 3) + h // 100 % 10 - 2, mm(0, n, i, 4) + h // 10 % 10 - 1), 0, 131072)

def origin(x: Nat, h: Nat, n: Nat, j: Nat) -> Nat:
    a = mm(1, n, j, 0) - h // 100000
    b = mm(1, n, j, 1) - h // 10000 % 10
    c = mm(1, n, j, 2) + 2 - h // 1000 % 10
    d = mm(1, n, j, 3) + 2 - h // 100 % 10
    k = mm(1, n, j, 4) + 1 - h // 10 % 10
    return search(0, n + 1 - h % 10, code(mm(1, n, j, 5), a, b, c, d, k) if x == 0 else code(mm(1, n, j, 5), c, d, a, b, k), 0, 131072)

def coef(n: Nat, i: Nat) -> Real:
    return sum(amp(n, i, v) for v in range(3))

def factor(x: Nat, t: Nat, n: Nat, i: Nat) -> Real:
    return weight(t, zeta(mm(0, n, i, 5)), bm(x, n, i, 2), bm(x, n, i, 3), mm(0, n, i, 4), n, RB, TH * RB, (Om / mu ** 2 * (2 * real(n) + 1) - Om - eps) / 2, mu * gg)

def gather(x: Nat, t: Nat, n: Nat, j: Nat) -> Real:
    m = n + 1 - shift(t) % 10
    i = origin(x, shift(t), n, j)
    return coef(m, i) * factor(x, t, m, i) if m < NC and i < count(0, m) and m + shift(t) % 10 - 1 == n and target(x, shift(t), m, i) == j else 0

@table(2, NC, NJ)
def co(l: Nat, n: Nat, j: Nat) -> Real:
    return (coef(n, j) if l == 0 else sum(gather(x, t, n, j) for x in range(2) for t in range(30))) if j < count(l, n) else 0

def lands(x: Nat, h: Nat, n: Nat, i: Nat, m: Nat, j: Nat) -> Nat:
    return (1 if m < NC and j < count(1, m) and m + 1 - h % 10 == n and origin(x, h, m, j) == i and mm(1, m, j, 5) == mm(0, n, i, 5)
        and mm(1, m, j, 0) == bm(x, n, i, 0) + h // 100000 and mm(1, m, j, 1) == bm(x, n, i, 1) + h // 10000 % 10
        and mm(1, m, j, 2) + 2 == bm(x, n, i, 2) + h // 1000 % 10 and mm(1, m, j, 3) + 2 == bm(x, n, i, 3) + h // 100 % 10
        and mm(1, m, j, 4) + 1 == mm(0, n, i, 4) + h // 10 % 10 else 0)

assert all(lands(x, shift(t), n, i, n + shift(t) % 10 - 1, target(x, shift(t), n, i)) == 1 or factor(x, t, n, i) == 0
    for x in range(2) for t in range(30) for n in range(NC) for i in range(count(0, n)))

assert all(mm(l, n, j, 5) < NS and (mm(l, n, j, 1) + mm(l, n, j, 3) + n) % 2 == 0
    and mm(l, n, j, 0) + mm(l, n, j, 1) + mm(l, n, j, 2) + mm(l, n, j, 3) + mm(l, n, j, 4) <= sdeg(mm(l, n, j, 5)) + 4 * l
    for l in range(2) for n in range(NC) for j in range(count(l, n)))

assert all(0 < zeta(s) and pair(s, t) < NP - 2 and al(pair(s, t)) == zeta(s) + zeta(t) and sdeg(s) + sdeg(t) + 12 <= deg(pair(s, t)) for s in range(NS) for t in range(NS))

assert all((b + d) % 2 == 1 or ok(tlen(p), a, b, c, d, k) == 1 and two(p, enc(a, b, c, d, k), 1) <= tol
    for p in range(NP) for a in range(deg(p) - 1) for b in range(deg(p) - 1 - a) for c in range(deg(p) - 1 - a - b)
    for d in range(deg(p) - 1 - a - b - c) for k in range(deg(p) - 1 - a - b - c - d))

def timesD1(p: Nat, a: Nat, b: Nat, c: Nat, d: Nat, k: Nat) -> Real:
    return two(p, enc(a + 2, b, c, d, k), 0) - two(p, enc(a, b + 2, c, d, k), 0)

def timesDD(p: Nat, a: Nat, b: Nat, c: Nat, d: Nat, k: Nat) -> Real:
    return timesD1(p, a, b, c + 2, d, k) - timesD1(p, a, b, c, d + 2, k)

# The integrals with a further factor D1, D2, D1 D2 or D1 D2² r.
def weighted(w: Nat, p: Nat, a: Nat, b: Nat, c: Nat, d: Nat, k: Nat) -> Real:
    return (timesD1(p, a, b, c, d, k) if w == 0 else two(p, enc(a, b, c + 2, d, k), 0) - two(p, enc(a, b, c, d + 2, k), 0) if w == 1
        else timesDD(p, a, b, c, d, k) if w == 2 else timesDD(p, a, b, c + 2, d, k + 1) - timesDD(p, a, b, c, d + 2, k + 1))

# Products of homogeneous polynomials in xi1, xi2 and r are integrated exactly from their values on a triangular grid.
def node(u: Nat) -> Real:
    return real((u + 1) // 2) if u % 2 == 1 else -(u // 2)

@table(ND + 1, ND + 1)
def diff(i: Nat, u: Nat) -> Real:
    return factorial(i) / prod(1 if l == u else node(u) - node(l) for l in range(i + 1))

@table(ND + 1, ND + 1)
def newton(i: Nat, a: Nat) -> Real:
    return 0 if i < a else 1 if i == 0 else (0 if a == 0 else 32 * newton(i - 1, a - 1)) - node(i - 1) * newton(i - 1, a)

@table(ND + 1)
def fact(i: Nat) -> Real:
    return factorial(i)

@table(ND + 1, ND + 1)
def divided(a: Nat, i: Nat) -> Real:
    return sum(diff(i, u) * (node(u) / 32) ** a for u in range(i + 1)) / fact(i)

def point(q: Nat, v: Nat) -> Nat: ...

def tri(r: Nat, u: Nat) -> Nat:
    return r * (r + 1) // 2 + u

assert all((i <= a or divided(a, i) == 0) and sum(divided(a, i + k) * newton(i + k, i) for k in range(a + 1 - i)) == (real(1) if i == a else 0)
    and (a < i or point(tri(a, i), 0) == i and point(tri(a, i), 1) == a - i) for a in range(ND + 1) for i in range(ND + 1))

# A group of monomials has a + c + k, b, d, a sector, a list, a photon number, a start and a length.
def gr(G: Nat, v: Nat) -> Nat: ...
def gfirst(l: Nat, n: Nat) -> Nat: ...
def gcount(l: Nat, n: Nat) -> Nat: ...
TM = size(12)

def groupOk(l: Nat, n: Nat, G: Nat, j: Nat) -> Nat:
    return (1 if j < count(l, n) and mm(l, n, j, 0) + mm(l, n, j, 2) + mm(l, n, j, 4) == gr(G, 0)
        and mm(l, n, j, 1) == gr(G, 1) and mm(l, n, j, 3) == gr(G, 2) and mm(l, n, j, 5) == gr(G, 3) else 0)

assert 2 * TM <= ND and all(count(l, n) == sum(gr(gfirst(l, n) + h, 7) for h in range(gcount(l, n)))
    and all(gr(gfirst(l, n) + i, 6) == sum(gr(gfirst(l, n) + h, 7) for h in range(i))
        and gr(gfirst(l, n) + i, 0) <= TM and gr(gfirst(l, n) + i, 4) == l and gr(gfirst(l, n) + i, 5) == n
        and all(groupOk(l, n, gfirst(l, n) + i, gr(gfirst(l, n) + i, 6) + j) == 1 for j in range(gr(gfirst(l, n) + i, 7))) for i in range(gcount(l, n)))
    for l in range(2) for n in range(NC))

@table(tri(2 * TM + 1, 0), TM + 1, TM + 1)
def powers(q: Nat, a: Nat, c: Nat) -> Real:
    return (node(point(q, 0)) / 32) ** a * (node(point(q, 1)) / 32) ** c

# Adding and subtracting a big number only shortens a ball's midpoint, which makes the long sums faster.
@table(size(13), tri(2 * TM + 1, 0))
def value(G: Nat, q: Nat) -> Real:
    return (sum(co(gr(G, 4), gr(G, 5), gr(G, 6) + j) * powers(q, mm(gr(G, 4), gr(G, 5), gr(G, 6) + j, 0), mm(gr(G, 4), gr(G, 5), gr(G, 6) + j, 2)) for j in range(gr(G, 7)))
        + big - big if point(q, 0) + point(q, 1) <= gr(G, 0) + TM else 0)

def move(i: Nat, u: Nat, v: Nat) -> Nat:
    return enc(u, ex(i, 1), v, ex(i, 3), ex(i, 0) + ex(i, 2) + ex(i, 4) - (u + v))

# The part of a quadratic form that comes from the pair of sectors p.
def portion(w: Nat, l: Nat, m: Nat, p: Nat) -> Real:
    def live(i: Nat) -> Nat:
        return 1 if ex(i, 0) + ex(i, 1) + ex(i, 2) + ex(i, 3) + ex(i, 4) + 4 * max(w, 1) <= deg(p) else 0
    @table(2 - min(w, 1), tlen(p))
    def w0(x: Nat, i: Nat) -> Real:
        return weighted(w + x, p, ex(i, 0), ex(i, 1), ex(i, 2), ex(i, 3), ex(i, 4)) + big - big if live(i) == 1 else 0
    @table(2 - min(w, 1), tlen(p))
    def w1(x: Nat, i: Nat) -> Real:
        return sum(newton(ex(i, 0), a) * w0(x, move(i, a, ex(i, 2))) for a in range(ex(i, 0) + 1)) / fact(ex(i, 0)) + big - big if live(i) == 1 else 0
    @table(2 - min(w, 1), tlen(p))
    def w2(x: Nat, i: Nat) -> Real:
        return sum(newton(ex(i, 2), c) * w1(x, move(i, ex(i, 0), c)) for c in range(ex(i, 2) + 1)) / fact(ex(i, 2)) + big - big if live(i) == 1 else 0
    @table(2 - min(w, 1), tlen(p))
    def w3(x: Nat, i: Nat) -> Real:
        return sum(diff(ex(i, 2) + k, ex(i, 2)) * w2(x, move(i, ex(i, 0), ex(i, 2) + k)) for k in range(ex(i, 4) + 1)) if live(i) == 1 else 0
    @table(2 - min(w, 1), tlen(p))
    def w4(x: Nat, i: Nat) -> Real:
        return sum(diff(ex(i, 0) + k, ex(i, 0)) * w3(x, move(i, ex(i, 0) + k, ex(i, 2))) for k in range(ex(i, 4) + 1)) + bigger - bigger if live(i) == 1 else 0
    def entry(G: Nat, H: Nat) -> Real:
        t = gr(G, 0) + gr(H, 0)
        b = gr(G, 1) + gr(H, 1)
        d = gr(G, 2) + gr(H, 2)
        B = gr(G, 2) + gr(H, 1)
        D = gr(G, 1) + gr(H, 2)
        n = gr(G, 5)
        def direct(i: Nat, j: Nat) -> Real:
            return (w0(0, enc(mm(l, n, i, 0) + mm(m, n, j, 0), b, mm(l, n, i, 2) + mm(m, n, j, 2), d, mm(l, n, i, 4) + mm(m, n, j, 4)))
                + w0(1 - w, enc(mm(l, n, i, 2) + mm(m, n, j, 0), B, mm(l, n, i, 0) + mm(m, n, j, 2), D, mm(l, n, i, 4) + mm(m, n, j, 4))))
        return ((sum(co(l, n, gr(G, 6) + i) * sum(co(m, n, gr(H, 6) + j) * direct(gr(G, 6) + i, gr(H, 6) + j) for j in range(gr(H, 7))) for i in range(gr(G, 7)))
            if gr(G, 7) * (gr(H, 7) + 1) * 6 < (t + 1) * (t + 2) * 5 else sum((w4(0, enc(u, b, r - u, d, t - r)) * value(G, tri(r, u)) + w4(1 - w, enc(u, B, r - u, D, t - r)) * value(G, tri(r, r - u))) * value(H, tri(r, u))
            for r in range(t + 1) for u in range(r + 1))) if pair(gr(G, 3), gr(H, 3)) == p else 0)
    @table(NC, size(14))
    def row(n: Nat, i: Nat) -> Real:
        return ((entry(gfirst(l, n) + i, gfirst(m, n) + i) + 2 * sum(entry(gfirst(l, n) + i, gfirst(m, n) + j) for j in range(i)) if l == m
            else sum(entry(gfirst(l, n) + i, gfirst(m, n) + j) for j in range(gcount(m, n)))) if i < gcount(l, n) else 0)
    return sum(real(2) ** n * factorial(n) * sum(row(n, i) for i in range(gcount(l, n))) for n in range(NC))

def form(w: Nat, l: Nat, m: Nat) -> Real:
    return sum(portion(w, l, m, p) for p in range(NP - 2))

def slack(l: Nat, m: Nat) -> Real:
    return sum(real(2) ** n * factorial(n) * (16 * tol * (sum(abs(co(l, n, i)) for i in range(count(l, n))) * sum(abs(co(m, n, j)) for j in range(count(m, n))))) for n in range(NC))

norm2 = show(form(3, 0, 0))
energy = show(form(2, 0, 1))
spread = show(form(0, 1, 1))

assert 0 < RB and 0 < FR and gp(0, 5) < TH * RB
# Temple's inequality, and the variational principle.
assert spread + show(slack(1, 1)) < (TH * RB - gp(0, 5)) * (energy - slack(0, 1))
assert EL <= EU and energy + slack(0, 1) < RB ** 2 / 2 * (EU - EL) * (norm2 - slack(0, 0))
```

The certificate's arrays, by value or by size: gr: 33505 × 8; gfirst: 2 × 15; gcount: 2 × 15; count: 2 × 16; mm: 2 × 15 × 125075 × 6; amp: 15 × 35941 × 3; zeta = [1.5625, 13.0625]; sdeg = [23, 24]; pair = [[0, 1], [1, 2]]; size = [5, 40, 554, 60, 4133261, 15, 125075, 2, 28, 192, 719, 888, 27, 33505, 2846]; al = [3.125, 14.625, 26.125, 2.25, 1.53125]; deg = [58, 59, 60, 0, 0]; mesh: 5 × 42; ex: 4133261 × 5; base: 61 × 61 × 61 × 31; tlen = [3517381, 3815386, 4133261, 0, 0]; oc: 2 × 28; oe: 2 × 28 × 2; gp: 2 × 6; point: 1891 × 2.

The calls to `show` printed:

```text
[0.7753860536084546847017553 +/- 2.95e-26]
[4.471006526647291900613002e-15 +/- 3.01e-36]
[6.256267061709312022701707e-15 +/- 5.20e-33]
[1.026901387632261724490570e-22 +/- 4.18e-47]
```

## Proof

Comments that start with `-->` or `/->` are Lean's own output: what is new in the first goal and its hypotheses before the next tactic, apart from very long entries. In them, … is a subterm that hasn't changed since that goal or hypothesis was last shown.

```lean
noncomputable section
namespace H2
open Filter Topology Set Real

/-! Integrals with known values, and classes of functions with controlled growth. -/
section
variable {X : Type*} [MeasurableSpace X] {μ : Measure X} {f g : X → ℝ} {a b : ℝ}
def HasInt (f : X → ℝ) (a : ℝ) (μ : Measure X := by volume_tac) : Prop := Integrable f μ ∧ ∫ x, f x ∂μ = a
lemma hasInt (h : Integrable f μ) : HasInt f (∫ x, f x ∂μ) μ := ⟨h, rfl⟩
lemma HasInt.add (h : HasInt f a μ) (k : HasInt g b μ) : HasInt (fun x => f x + g x) (a + b) μ :=
  ⟨h.1.add k.1, by rw [integral_add h.1 k.1, h.2, k.2]⟩
lemma HasInt.sub (h : HasInt f a μ) (k : HasInt g b μ) : HasInt (fun x => f x - g x) (a - b) μ :=
  ⟨h.1.sub k.1, by rw [integral_sub h.1 k.1, h.2, k.2]⟩
lemma HasInt.mul (h : HasInt f a μ) (c : ℝ) : HasInt (fun x => c * f x) (c * a) μ :=
  ⟨h.1.const_mul c, by rw [integral_const_mul, h.2]⟩
lemma HasInt.sum {ι} (s : Finset ι) {f : ι → X → ℝ} {a : ι → ℝ} (h : ∀ i ∈ s, HasInt (f i) (a i) μ) :
    HasInt (fun x => ∑ i ∈ s, f i x) (∑ i ∈ s, a i) μ :=
  ⟨integrable_finsetSum _ fun i hi => (h i hi).1, by
    --> ⊢ ∫ (x : X), (fun x => ∑ i ∈ s, f i x) x ∂μ = ∑ i ∈ s, a i
    rw [integral_finsetSum _ fun i hi => (h i hi).1]; /-> ⊢ ∑ i ∈ s, ∫ (a : X), f i a ∂μ = ∑ i ∈ s, a i -/ exact Finset.sum_congr rfl fun i hi => (h i hi).2⟩
lemma HasInt.ae (h : HasInt f a μ) (e : ∀ᵐ x ∂μ, f x = g x) (e' : a = b) : HasInt g b μ :=
  ⟨h.1.congr e, by rw [← integral_congr_ae e, h.2, e']⟩
lemma HasInt.congr (h : HasInt f a μ) (e : ∀ x, f x = g x) (e' : a = b) : HasInt g b μ := h.ae (.of_forall e) e'
lemma HasInt.le (h : HasInt f a μ) (k : HasInt g b μ) (e : ∀ᵐ x ∂μ, f x ≤ g x) : a ≤ b :=
  h.2 ▸ k.2 ▸ integral_mono_ae h.1 k.1 e
lemma HasInt.eq (h : HasInt f a μ) (k : HasInt g b μ) (e : ∀ᵐ x ∂μ, f x = g x) : a = b :=
  h.2 ▸ k.2 ▸ integral_congr_ae e
lemma HasInt.nonneg (h : HasInt f a μ) (e : ∀ᵐ x ∂μ, 0 ≤ f x) : 0 ≤ a := h.2 ▸ integral_nonneg_of_ae e
end

lemma HasInt.prod {X Y : Type*} [MeasureSpace X] [MeasureSpace Y] [SigmaFinite (volume : Measure X)]
    [SigmaFinite (volume : Measure Y)] {f : X → ℝ} {g : Y → ℝ} {a b : ℝ} (h : HasInt f a) (k : HasInt g b) :
    HasInt (fun p : X × Y => f p.1 * g p.2) (a * b) :=
  ⟨h.1.mul_prod k.1, by rw [← h.2, ← k.2]; /-> ⊢ ∫ (x : X × Y), (fun p => f p.1 * g p.2) x ∂volume = (∫ (x : X), f x) * ∫ (x : Y), g x -/ exact integral_prod_mul f g⟩

section
variable {X Y : Type*} [NormedAddCommGroup X] [NormedAddCommGroup Y] {f g : X → ℝ} {c d : ℝ}
def Gr (c : ℝ) (f : X → ℝ) : Prop := ∃ C, 0 ≤ C ∧ ∀ x, |f x| ≤ C * exp (c * ‖x‖)
lemma Gr.mono (h : Gr c f) (l : c ≤ d) : Gr d f := by
  obtain ⟨C, h0, h⟩ := h
  --> C : ℝ;  h0 : 0 ≤ C;  h : ∀ (x : X), |f x| ≤ C * rexp (c * ‖x‖)
  exact ⟨C, h0, fun x => (h x).trans (by gcongr)⟩
lemma Gr.add (h : Gr c f) (k : Gr c g) : Gr c fun x => f x + g x := by
  obtain ⟨C, h0, h⟩ := h; obtain ⟨D, k0, k⟩ := k
  --> C : ℝ;  h0 : 0 ≤ C;  h : ∀ (x : X), |f x| ≤ C * rexp (c * ‖x‖);  D : ℝ;  k0 : 0 ≤ D
  --> k : ∀ (x : X), |g x| ≤ D * rexp (c * ‖x‖)
  exact ⟨C + D, by positivity, fun x => by linarith [abs_add_le (f x) (g x), h x, k x]⟩
lemma Gr.mul (h : Gr c f) (k : Gr d g) : Gr (c + d) fun x => f x * g x := by
  obtain ⟨C, h0, h⟩ := h; obtain ⟨D, k0, k⟩ := k
  --> C : ℝ;  h0 : 0 ≤ C;  h : ∀ (x : X), |f x| ≤ C * rexp (c * ‖x‖);  D : ℝ;  k0 : 0 ≤ D
  --> k : ∀ (x : X), |g x| ≤ D * rexp (d * ‖x‖)
  refine ⟨C * D, by positivity, fun x => ?_⟩
  --> x : X  ⊢ |(fun x => f x * g x) x| ≤ C * D * rexp ((c + d) * ‖x‖)
  rw [abs_mul, add_mul, exp_add]
  --> ⊢ |f x| * |g x| ≤ C * D * (rexp (c * ‖x‖) * rexp (d * ‖x‖))
  exact (mul_le_mul (h x) (k x) (abs_nonneg _) (by positivity)).trans_eq (by ring)
structure Slow (f : X → ℝ) : Prop where
  cont : Continuous f
  gr : ∀ c > 0, Gr c f
structure Dec (f : X → ℝ) : Prop where
  cont : Continuous f
  gr : ∃ c > 0, Gr (-c) f
lemma Slow.lin (h : Continuous f) (A B : ℝ) (k : ∀ x, |f x| ≤ A + B * ‖x‖) : Slow f := by
  refine ⟨h, fun c hc => ⟨|A| + |B| / c, by positivity, fun x => (k x).trans ?_⟩⟩
  --> c : ℝ;  hc : c > 0;  x : X  ⊢ A + B * ‖x‖ ≤ (|A| + |B| / c) * rexp (c * ‖x‖)
  have h1 : 1 ≤ exp (c * ‖x‖) := one_le_exp (by positivity)
  have h2 : c * ‖x‖ ≤ exp (c * ‖x‖) := by linarith [add_one_le_exp (c * ‖x‖)]
  calc A + B * ‖x‖ ≤ |A| + |B| * ‖x‖ := by gcongr <;> exact le_abs_self _
    _ = |A| * 1 + |B| / c * (c * ‖x‖) := by field_simp
    _ ≤ _ := by rw [add_mul]; /-> ⊢ |A| * 1 + |B| / c * (c * ‖x‖) ≤ |A| * rexp (c * ‖x‖) + |B| / c * rexp (c * ‖x‖) -/ gcongr
lemma Slow.const (a : ℝ) : Slow fun _ : X => a := .lin continuous_const |a| 0 (by simp)
lemma Slow.add (h : Slow f) (k : Slow g) : Slow fun x => f x + g x :=
  ⟨h.1.add k.1, fun c hc => (h.2 c hc).add (k.2 c hc)⟩
lemma Slow.mul (h : Slow f) (k : Slow g) : Slow fun x => f x * g x :=
  ⟨h.1.mul k.1, fun c hc => ((h.2 _ (half_pos hc)).mul (k.2 _ (half_pos hc))).mono (by linarith)⟩
lemma Slow.neg (h : Slow f) : Slow fun x => -f x := by simpa using (Slow.const (-1)).mul h
lemma Slow.sub (h : Slow f) (k : Slow g) : Slow fun x => f x - g x := h.add k.neg
lemma Slow.div (h : Slow f) (a : ℝ) : Slow fun x => f x / a := h.mul (.const _)
lemma Slow.pow (h : Slow f) (n : ℕ) : Slow fun x => f x ^ n := …  -- left out, as it's much like another proof
lemma Slow.norm : Slow fun x : X => ‖x‖ := .lin continuous_norm 0 1 (by simp)
lemma Slow.abs : Slow fun x : ℝ => |x| := Slow.norm
lemma Slow.id : Slow fun x : ℝ => x := .lin continuous_id 0 1 (by simp)
lemma Slow.comp (h : Slow f) {p : Y → X} (hp : Continuous p) (l : ∀ y, ‖p y‖ ≤ ‖y‖) : Slow fun y => f (p y) := by
  refine ⟨h.1.comp hp, fun c hc => ?_⟩
  --> c : ℝ;  hc : c > 0  ⊢ Gr c fun y => f (p y)
  obtain ⟨C, h0, h⟩ := h.2 c hc
  --> C : ℝ;  h0 : 0 ≤ C;  h : ∀ (x : X), |f x| ≤ C * rexp (c * ‖x‖)
  exact ⟨C, h0, fun y => (h _).trans (by gcongr; /-> y : Y  ⊢ ‖p y‖ ≤ ‖y‖ -/ exact l y)⟩
lemma Slow.fst (h : Slow f) : Slow fun p : X × Y => f p.1 := h.comp continuous_fst norm_fst_le
lemma Slow.snd (h : Slow f) : Slow fun p : Y × X => f p.2 := h.comp continuous_snd norm_snd_le
lemma Dec.slow (h : Dec f) : Slow f := by
  obtain ⟨c, hc, k⟩ := h.2
  --> c : ℝ;  hc : c > 0;  k : Gr (-c) f
  exact ⟨h.1, fun d hd => k.mono (by linarith)⟩
lemma Slow.dec (h : Slow f) (k : Dec g) : Dec fun x => f x * g x := by
  obtain ⟨c, hc, l⟩ := k.2
  --> c : ℝ;  hc : c > 0;  l : Gr (-c) g
  exact ⟨h.1.mul k.1, c / 2, half_pos hc, ((h.2 _ (half_pos hc)).mul l).mono (by linarith)⟩
lemma Dec.congr (h : Dec f) (e : ∀ x, f x = g x) : Dec g := funext e ▸ h
lemma Dec.mul (k : Dec g) (h : Slow f) : Dec fun x => g x * f x := (h.dec k).congr fun _ => mul_comm _ _
lemma Dec.add (h : Dec f) (k : Dec g) : Dec fun x => f x + g x := by
  obtain ⟨c, hc, l⟩ := h.2; obtain ⟨d, hd, m⟩ := k.2
  --> c : ℝ;  hc : c > 0;  l : Gr (-c) f;  d : ℝ;  hd : d > 0;  m : Gr (-d) g
  exact ⟨h.1.add k.1, min c d, lt_min hc hd, (l.mono (by simp)).add (m.mono (by simp))⟩
lemma Dec.of_exp (h : Continuous f) (hc : 0 < c) (A : ℝ) (k : ∀ x, f x ≤ A - c * ‖x‖) : Dec fun x => exp (f x) :=
  ⟨by fun_prop, c, hc, exp A, by positivity, fun x => by
    --> ⊢ |(fun x => rexp (f x)) x| ≤ rexp A * rexp (-c * ‖x‖)
    rw [abs_exp, ← exp_add]; gcongr; /-> ⊢ f x ≤ A + -c * ‖x‖ -/ linarith [k x]⟩
lemma dec_exp (hc : 0 < c) : Dec fun x : X => exp (-c * ‖x‖) := .of_exp (by fun_prop) hc 0 (by simp)
lemma Dec.bound (h : Dec f) : ∃ C, ∀ x, |f x| ≤ C := by
  obtain ⟨c, hc, l⟩ := h.2
  --> c : ℝ;  hc : c > 0;  l : Gr (-c) f
  obtain ⟨C, -, k⟩ := l.mono (d := 0) (by linarith)
  --> C : ℝ;  k : ∀ (x : X), |f x| ≤ C * rexp (0 * ‖x‖)
  exact ⟨C, by simpa using k⟩
lemma Dec.of_compact (h : Continuous f) (k : HasCompactSupport f) : Dec f := by
  obtain ⟨C, l⟩ := (h.mul (by fun_prop : Continuous fun x : X => exp ‖x‖)).bounded_above_of_compact_support k.mul_right
  --> C : ℝ;  l : ∀ (x : X), ‖(f * fun x => rexp ‖x‖) x‖ ≤ C
  refine ⟨h, 1, one_pos, C, (norm_nonneg _).trans (l 0), fun x => ?_⟩
  --> x : X  ⊢ |f x| ≤ C * rexp (-1 * ‖x‖)
  rw [neg_one_mul, exp_neg, le_mul_inv_iff₀ (exp_pos _)]
  --> ⊢ |f x| * rexp ‖x‖ ≤ C
  simpa using l x
lemma Dec.prod {g : Y → ℝ} (h : Dec f) (k : Dec g) : Dec fun p : X × Y => f p.1 * g p.2 := by
  obtain ⟨c, hc, C, h0, l⟩ := h.2; obtain ⟨d, hd, D, k0, m⟩ := k.2
  --> c : ℝ;  hc : c > 0;  C : ℝ;  h0 : 0 ≤ C;  l : ∀ (x : X), |f x| ≤ C * rexp (-c * ‖x‖);  d : ℝ
  --> hd : d > 0;  D : ℝ;  k0 : 0 ≤ D;  m : ∀ (x : Y), |g x| ≤ D * rexp (-d * ‖x‖)
  refine ⟨h.1.fst'.mul k.1.snd', min c d, lt_min hc hd, C * D, by positivity, fun p => ?_⟩
  --> p : X × Y  ⊢ |(fun p => f p.1 * g p.2) p| ≤ C * D * rexp (-min c d * ‖p‖)
  rw [abs_mul]
  --> ⊢ |f p.1| * |g p.2| ≤ C * D * rexp (-min c d * ‖p‖)
  refine (mul_le_mul (l _) (m _) (abs_nonneg _) (by positivity)).trans ?_
  --> ⊢ C * rexp (-c * ‖p.1‖) * (D * rexp (-d * ‖p.2‖)) ≤ C * D * rexp (-min c d * ‖p‖)
  rw [mul_mul_mul_comm, ← exp_add]; gcongr
  --> ⊢ -c * ‖p.1‖ + -d * ‖p.2‖ ≤ -min c d * ‖p‖
  have : ‖p‖ ≤ ‖p.1‖ + ‖p.2‖ := max_le_add_of_nonneg (norm_nonneg _) (norm_nonneg _)
  nlinarith [min_le_left c d, min_le_right c d, lt_min hc hd, norm_nonneg p.1, norm_nonneg p.2]
end

syntax "slow_step" : tactic
macro_rules | `(tactic| slow_step) => `(tactic| with_reducible first
  | assumption | exact Slow.const _ | apply Slow.add | apply Slow.sub | apply Slow.mul | apply Slow.neg | apply Slow.pow
  | apply Slow.div | exact Slow.abs | exact Slow.id | exact Slow.norm)
macro "slow" : tactic => `(tactic| ((try beta_reduce); repeat' slow_step))

section
variable {X Y : Type*} [NormedAddCommGroup X] [NormedSpace ℝ X] [MeasureSpace X] [FiniteDimensional ℝ X] [BorelSpace X]
  [(volume : Measure X).IsAddHaarMeasure] [NormedAddCommGroup Y] [NormedSpace ℝ Y] [MeasureSpace Y]
  [FiniteDimensional ℝ Y] [BorelSpace Y] [(volume : Measure Y).IsAddHaarMeasure] {f g V W : X → ℝ} {c : ℝ}
instance prodHaar : (volume : Measure (X × Y)).IsAddHaarMeasure := Measure.prod.instIsAddHaarMeasure _ _
lemma Dec.int (h : Dec f) : Integrable f := by
  obtain ⟨C, k⟩ := (h.mul (f := fun x => (1 + ‖x‖) ^ (Module.finrank ℝ X + 1)) (by slow)).bound
  --> C : ℝ;  k : ∀ (x : X), |f x * (1 + ‖x‖) ^ (Module.finrank ℝ X + 1)| ≤ C
  refine ((integrable_one_add_norm (r := (Module.finrank ℝ X + 1 : ℕ)) (by simp)).const_mul C).mono'
    h.1.aestronglyMeasurable (.of_forall fun x => ?_)
  --> x : X  ⊢ ‖f x‖ ≤ C * (1 + ‖x‖) ^ (-↑(Module.finrank ℝ X + 1))
  rw [rpow_neg (by positivity), rpow_natCast, le_mul_inv_iff₀ (by positivity)]
  --> ⊢ ‖f x‖ * (1 + ‖x‖) ^ (Module.finrank ℝ X + 1) ≤ C
  simpa [abs_of_nonneg (by positivity : 0 ≤ 1 + ‖x‖)] using k x
/-- A weight against which every exponentially decaying function is integrable. -/
structure Pot (V : X → ℝ) : Prop where
  meas : Measurable V
  int : ∀ {f}, Dec f → Integrable fun x => V x * f x
lemma Pot.of (m : Measurable V) (h : ∀ c > 0, ∃ g, Integrable g ∧ ∀ x, |V x| * exp (-c * ‖x‖) ≤ |g x|) : Pot V := by
  refine ⟨m, fun {f} k => ?_⟩
  --> f : X → ℝ;  k : Dec f  ⊢ Integrable (fun x => V x * f x) volume
  obtain ⟨c, hc, C, h0, l⟩ := k.2
  --> c : ℝ;  hc : c > 0;  C : ℝ;  h0 : 0 ≤ C;  l : ∀ (x : X), |f x| ≤ C * rexp (-c * ‖x‖)
  obtain ⟨g, hg, b⟩ := h c hc
  --> g : X → ℝ;  hg : Integrable g volume;  b : ∀ (x : X), |V x| * rexp (-c * ‖x‖) ≤ |g x|
  refine (hg.abs.const_mul C).mono' (m.mul k.1.measurable).aestronglyMeasurable (.of_forall fun x => ?_)
  --> x : X  ⊢ ‖V x * f x‖ ≤ C * |g x|
  rw [norm_eq_abs, abs_mul]
  --> ⊢ |V x| * |f x| ≤ C * |g x|
  nlinarith [l x, b x, abs_nonneg (V x)]
lemma Slow.pot (h : Slow V) : Pot V := ⟨h.1.measurable, fun k => (h.dec k).int⟩
lemma Pot.add (h : Pot V) (k : Pot W) : Pot fun x => V x + W x :=
  ⟨h.1.add k.1, fun l => by simp only [add_mul]; /-> ⊢ Integrable (fun x => V x * f✝ x + W x * f✝ x) volume -/ exact (h.2 l).add (k.2 l)⟩
lemma Pot.congr (h : Pot f) (e : ∀ x, f x = g x) : Pot g := funext e ▸ h
lemma Pot.mul (h : Pot V) (k : Slow W) : Pot fun x => W x * V x :=
  ⟨k.1.measurable.mul h.1, fun l => (h.2 (k.dec l)).congr (.of_forall fun x => by ring)⟩
lemma Pot.cmul (h : Pot V) (c : ℝ) : Pot fun x => c * V x := h.mul (.const c)
lemma Pot.sub (h : Pot V) (k : Pot W) : Pot fun x => V x - W x := (h.add (k.cmul (-1))).congr fun x => by ring
lemma Pot.mono (h : Pot V) (m : Measurable W) (l : ∀ x, |W x| ≤ V x) : Pot W :=
  ⟨m, fun k => (h.2 k).mono (m.mul k.1.measurable).aestronglyMeasurable (.of_forall fun x => by
    --> ⊢ ‖W x * f✝ x‖ ≤ ‖V x * f✝ x‖
    simp only [norm_mul, norm_eq_abs]; gcongr ?_ * _; /-> ⊢ |W x| ≤ |V x| -/ exact (l x).trans (le_abs_self _))⟩
lemma Pot.prod {W : Y → ℝ} (h : Pot V) (k : Pot W) : Pot fun p : X × Y => V p.1 * W p.2 := by
  refine .of ((h.1.comp measurable_fst).mul (k.1.comp measurable_snd)) fun c hc =>
    ⟨_, (h.2 (dec_exp (half_pos hc))).mul_prod (k.2 (dec_exp (half_pos hc))), fun p => ?_⟩
  --> c : ℝ;  hc : c > 0;  p : X × Y
  --> ⊢ |V p.1 * W p.2| * rexp (-c * ‖p‖) ≤ |V p.1 * rexp (-(c / 2) * ‖p.1‖) * (W p.2 * rexp (-(c / 2) * ‖p.2‖))|
  rw [mul_mul_mul_comm, ← exp_add, abs_mul _ (exp _), abs_exp]; gcongr
  --> ⊢ -c * ‖p‖ ≤ -(c / 2) * ‖p.1‖ + -(c / 2) * ‖p.2‖
  nlinarith [norm_fst_le p, norm_snd_le p]
lemma Pot.fst (h : Pot V) : Pot fun p : X × Y => V p.1 := (h.prod (Slow.const 1).pot).congr fun _ => mul_one _
lemma Pot.snd (h : Pot V) : Pot fun p : Y × X => V p.2 := ((Slow.const 1).pot.prod h).congr fun _ => one_mul _
lemma Pot.shear (h : Pot V) (k : Pot W) : Pot fun p : X × X => V (p.1 - p.2) * W p.2 := by
  refine .of ((h.1.comp (by fun_prop)).mul (k.1.comp measurable_snd)) fun c hc =>
    ⟨_, (measurePreserving_sub_prod (volume : Measure X) volume).integrable_comp_of_integrable
      ((h.prod k).2 (dec_exp (half_pos hc))), fun p => ?_⟩
  --> c : ℝ;  hc : c > 0;  p : X × X
  --> ⊢ |V (p.1 - p.2) * W p.2| * rexp (-c * ‖p‖) ≤ |((fun x => V x.1 * W x.2 * rexp (-(c / 2) * ‖x‖)) ∘ fun z => (z.1 - z.2, z.2)) p|
  simp only [Function.comp]
  --> ⊢ |V (p.1 - p.2) * W p.2| * rexp (-c * ‖p‖) ≤ |V (p.1 - p.2) * W p.2 * rexp (-(c / 2) * ‖(p.1 - p.2, p.2)‖)|
  rw [abs_mul _ (exp _), abs_exp]; gcongr _ * exp ?_
  --> ⊢ -c * ‖p‖ ≤ -(c / 2) * ‖(p.1 - p.2, p.2)‖
  have : ‖(p.1 - p.2, p.2)‖ ≤ 2 * ‖p‖ := max_le (by linarith [norm_sub_le p.1 p.2, norm_fst_le p, norm_snd_le p])
    (by linarith [norm_nonneg p, norm_snd_le p])
  nlinarith
lemma Pot.shift (h : Pot V) (a : X) : Pot fun x => V (x - a) := by
  refine .of (h.1.comp (by fun_prop)) fun c hc => ⟨_, ((h.2 (dec_exp hc)).comp_sub_right a).mul_const (exp (c * ‖a‖)), fun x => ?_⟩
  --> c : ℝ;  hc : c > 0;  x : X
  --> ⊢ |V (x - a)| * rexp (-c * ‖x‖) ≤ |V (x - a) * rexp (-c * ‖x - a‖) * rexp (c * ‖a‖)|
  rw [mul_assoc, ← exp_add, abs_mul, abs_exp]; gcongr
  --> ⊢ -c * ‖x‖ ≤ -c * ‖x - a‖ + c * ‖a‖
  nlinarith [norm_sub_le x a]
lemma int_odd (h : ∀ x, f (-x) = -f x) : ∫ x, f x = 0 := by
  have := integral_neg_eq_self f volume
  --> this : ∫ (x : X), f (-x) = ∫ (x : X), f x
  simp only [h, integral_neg] at this; /-> this : -∫ (a : X), f a = ∫ (a : X), f a -/ linarith
end

/-! Schrödinger forms, approximation by test functions, symmetrisation and Temple's inequality. -/
section
variable {X ι : Type*} [NormedAddCommGroup X] [NormedSpace ℝ X] [MeasureSpace X] [FiniteDimensional ℝ X] [BorelSpace X]
  [(volume : Measure X).IsAddHaarMeasure] [Fintype ι] {f g u v V W : X → ℝ} {c d σ : ℝ} {F G : ℕ → X → ℝ} {e : ι → X}
structure Test (u : X → ℝ) : Prop where
  smooth : ContDiff ℝ (⊤ : ℕ∞) u
  supp : HasCompactSupport u
lemma Test.diff (h : Test u) : Differentiable ℝ u := h.1.differentiable (by simp)
lemma Test.cont (h : Test u) : Continuous u := h.1.continuous
lemma Test.dec (h : Test u) : Dec u := .of_compact h.cont h.2
lemma Test.mul (h : Test u) (k : ContDiff ℝ (⊤ : ℕ∞) f) : Test fun x => f x * u x := ⟨k.mul h.1, h.2.mul_left⟩
lemma Test.add (h : Test u) (k : Test v) : Test fun x => u x + v x := ⟨h.1.add k.1, h.2.add k.2⟩
lemma Test.lin (h : Test u) (k : Test v) (s t : ℝ) : Test fun x => s * u x + t * v x :=
  (h.mul contDiff_const).add (k.mul contDiff_const)
lemma Test.refl (h : Test u) : Test fun x => u (-x) := ⟨h.1.comp contDiff_neg, h.2.comp_homeomorph (Homeomorph.neg X)⟩
lemma Test.D (h : Test u) (a : X) : Test fun x => fderiv ℝ u x a :=
  ⟨(h.1.fderiv_right (by simp)).clm_apply contDiff_const, h.2.fderiv_apply ℝ a⟩
lemma fderiv_refl (h : Differentiable ℝ u) (x : X) : fderiv ℝ (fun x => u (-x)) x = -fderiv ℝ u (-x) := by
  have : HasFDerivAt (fun x => u (-x)) _ x := (h (-x)).hasFDerivAt.comp x (hasFDerivAt_id x).neg
  --> this : HasFDerivAt (fun x => u (-x)) (fderiv ℝ u (-x) ∘SL (-ContinuousLinearMap.id ℝ X)) x
  rw [this.fderiv]; ext; /-> ⊢ (fderiv ℝ u (-x) ∘SL (-ContinuousLinearMap.id ℝ X)) x✝ = (-fderiv ℝ u (-x)) x✝ -/ simp

/-- Smooth functions, bounded by `exp (c ‖x‖)` with their gradients, that eventually agree with `f` near almost every point. -/
structure Conv (c : ℝ) (F : ℕ → X → ℝ) (f : X → ℝ) : Prop where
  smooth : ∀ n, ContDiff ℝ (⊤ : ℕ∞) (F n)
  bound : ∃ C, 0 ≤ C ∧ ∀ n x, |F n x| ≤ C * exp (c * ‖x‖) ∧ ‖fderiv ℝ (F n) x‖ ≤ C * exp (c * ‖x‖)
  lim : ∀ᵐ x, ∀ᶠ n in atTop, F n =ᶠ[𝓝 x] f
lemma Conv.diff (h : Conv c F f) (n) : Differentiable ℝ (F n) := (h.1 n).differentiable (by simp)
lemma Conv.mono (h : Conv c F f) (l : c ≤ d) : Conv d F f := by
  obtain ⟨C, h0, k⟩ := h.2
  --> C : ℝ;  h0 : 0 ≤ C
  --> k : ∀ (n : ℕ) (x : X), |F n x| ≤ C * rexp (c * ‖x‖) ∧ ‖fderiv ℝ (F n) x‖ ≤ C * rexp (c * ‖x‖)
  exact ⟨h.1, ⟨C, h0, fun n x => ⟨(k n x).1.trans (by gcongr), (k n x).2.trans (by gcongr)⟩⟩, h.3⟩
lemma Conv.const (a : ℝ) : Conv 0 (fun _ (_ : X) => a) fun _ => a :=
  ⟨fun _ => contDiff_const, ⟨|a|, by simp⟩, by simp⟩
lemma Conv.add (h : Conv c F f) (k : Conv c G g) : Conv c (fun n x => F n x + G n x) fun x => f x + g x := by
  obtain ⟨C, h0, a⟩ := h.2; obtain ⟨D, k0, b⟩ := k.2
  --> C : ℝ;  h0 : 0 ≤ C
  --> a : ∀ (n : ℕ) (x : X), |F n x| ≤ C * rexp (c * ‖x‖) ∧ ‖fderiv ℝ (F n) x‖ ≤ C * rexp (c * ‖x‖);  D : ℝ
  --> k0 : 0 ≤ D
  --> b : ∀ (n : ℕ) (x : X), |G n x| ≤ D * rexp (c * ‖x‖) ∧ ‖fderiv ℝ (G n) x‖ ≤ D * rexp (c * ‖x‖)
  refine ⟨fun n => (h.1 n).add (k.1 n), ⟨C + D, by positivity, fun n x => ⟨?_, ?_⟩⟩, ?_⟩
  --> n : ℕ;  x : X  ⊢ |F n x + G n x| ≤ (C + D) * rexp (c * ‖x‖)
  · linarith [abs_add_le (F n x) (G n x), a n x, b n x]
  --> n : ℕ;  x : X  ⊢ ‖fderiv ℝ (fun x => F n x + G n x) x‖ ≤ (C + D) * rexp (c * ‖x‖)
  · rw [fderiv_fun_add (h.diff n x) (k.diff n x)]
    --> ⊢ ‖fderiv ℝ (F n) x + fderiv ℝ (G n) x‖ ≤ (C + D) * rexp (c * ‖x‖)
    exact (norm_add_le _ _).trans (by linarith [a n x, b n x])
  --> ⊢ ∀ᵐ (x : X), ∀ᶠ (n : ℕ) in atTop, (fun x => F n x + G n x) =ᶠ[𝓝 x] fun x => f x + g x
  · filter_upwards [h.3, k.3] with x p q
    --> x : X;  p : ∀ᶠ (n : ℕ) in atTop, F n =ᶠ[𝓝 x] f;  q : ∀ᶠ (n : ℕ) in atTop, G n =ᶠ[𝓝 x] g
    filter_upwards [p, q] with n p q using p.add q
lemma Conv.mul (h : Conv c F f) (k : Conv d G g) : Conv (c + d) (fun n x => F n x * G n x) fun x => f x * g x := by
  obtain ⟨C, h0, a⟩ := h.2; obtain ⟨D, k0, b⟩ := k.2
  --> C : ℝ;  h0 : 0 ≤ C
  --> a : ∀ (n : ℕ) (x : X), |F n x| ≤ C * rexp (c * ‖x‖) ∧ ‖fderiv ℝ (F n) x‖ ≤ C * rexp (c * ‖x‖);  D : ℝ
  --> k0 : 0 ≤ D
  --> b : ∀ (n : ℕ) (x : X), |G n x| ≤ D * rexp (d * ‖x‖) ∧ ‖fderiv ℝ (G n) x‖ ≤ D * rexp (d * ‖x‖)
  refine ⟨fun n => (h.1 n).mul (k.1 n), ⟨2 * C * D, by positivity, fun n x => ?_⟩, ?_⟩
  --> n : ℕ;  x : X
  --> ⊢ |F n x * G n x| ≤ 2 * C * D * rexp ((c + d) * ‖x‖) ∧ ‖fderiv ℝ (fun x => F n x * G n x) x‖ ≤ 2 * C * D * rexp ((c + d) * ‖x‖)
  · have p := mul_le_mul (a n x).1 (b n x).1 (by positivity) (by positivity)
    --> p : |F n x| * |G n x| ≤ C * rexp (c * ‖x‖) * (D * rexp (d * ‖x‖))
    have q := mul_le_mul (a n x).1 (b n x).2 (by positivity) (by positivity)
    --> q : |F n x| * ‖fderiv ℝ (G n) x‖ ≤ C * rexp (c * ‖x‖) * (D * rexp (d * ‖x‖))
    have r := mul_le_mul (a n x).2 (b n x).1 (by positivity) (by positivity)
    --> r : ‖fderiv ℝ (F n) x‖ * |G n x| ≤ C * rexp (c * ‖x‖) * (D * rexp (d * ‖x‖))
    rw [fderiv_fun_mul (h.diff n x) (k.diff n x), add_mul, exp_add, abs_mul]
    --> ⊢ |F n x| * |G n x| ≤ 2 * C * D * (rexp (c * ‖x‖) * rexp (d * ‖x‖)) ∧ ‖F n x • fderiv ℝ (G n) x + G n x • fderiv ℝ (F n) x‖ ≤ 2 * C * D * (rexp (c * ‖x‖) * rexp (d * ‖x‖))
    refine ⟨by linarith [mul_nonneg (abs_nonneg (F n x)) (abs_nonneg (G n x))], (norm_add_le _ _).trans ?_⟩
    --> ⊢ ‖F n x • fderiv ℝ (G n) x‖ + ‖G n x • fderiv ℝ (F n) x‖ ≤ 2 * C * D * (rexp (c * ‖x‖) * rexp (d * ‖x‖))
    simp only [norm_smul, norm_eq_abs]; /-> ⊢ |F n x| * ‖fderiv ℝ (G n) x‖ + |G n x| * ‖fderiv ℝ (F n) x‖ ≤ 2 * C * D * (rexp (c * ‖x‖) * rexp (d * ‖x‖)) -/ linarith
  --> ⊢ ∀ᵐ (x : X), ∀ᶠ (n : ℕ) in atTop, (fun x => F n x * G n x) =ᶠ[𝓝 x] fun x => f x * g x
  · filter_upwards [h.3, k.3] with x p q
    --> x : X;  p : ∀ᶠ (n : ℕ) in atTop, F n =ᶠ[𝓝 x] f;  q : ∀ᶠ (n : ℕ) in atTop, G n =ᶠ[𝓝 x] g
    filter_upwards [p, q] with n p q using p.mul q
lemma Conv.cmul (h : Conv c F f) (a : ℝ) : Conv c (fun n x => a * F n x) fun x => a * f x := by
  simpa using (Conv.const a).mul h
lemma Conv.refl (h : Conv c F f) : Conv c (fun n x => F n (-x)) fun x => f (-x) := by
  obtain ⟨C, h0, a⟩ := h.2
  --> C : ℝ;  h0 : 0 ≤ C
  --> a : ∀ (n : ℕ) (x : X), |F n x| ≤ C * rexp (c * ‖x‖) ∧ ‖fderiv ℝ (F n) x‖ ≤ C * rexp (c * ‖x‖)
  refine ⟨fun n => (h.1 n).comp contDiff_neg, ⟨C, h0, fun n x => ?_⟩, ?_⟩
  --> n : ℕ;  x : X
  --> ⊢ |F n (-x)| ≤ C * rexp (c * ‖x‖) ∧ ‖fderiv ℝ (fun x => F n (-x)) x‖ ≤ C * rexp (c * ‖x‖)
  · simpa [fderiv_refl (h.diff n)] using a n (-x)
  --> ⊢ ∀ᵐ (x : X), ∀ᶠ (n : ℕ) in atTop, (fun x => F n (-x)) =ᶠ[𝓝 x] fun x => f (-x)
  · filter_upwards [(Measure.measurePreserving_neg (volume : Measure X)).quasiMeasurePreserving.ae h.3] with x p
    --> x : X;  p : ∀ᶠ (n : ℕ) in atTop, F n =ᶠ[𝓝 (-x)] f
    filter_upwards [p] with n p using p.comp_tendsto (continuous_neg.tendsto x)
lemma Test.conv (h : Test u) : ∃ c > 0, Conv (-c) (fun _ => u) u := by
  obtain ⟨c, hc, C, h0, k⟩ := ((Dec.of_compact h.cont.abs h.2.abs).add
    (Dec.of_compact (h.1.continuous_fderiv (by simp)).norm (h.2.fderiv ℝ).norm)).2
  --> c : ℝ;  hc : c > 0;  C : ℝ;  h0 : 0 ≤ C
  --> k : ∀ (x : X), |(fun x => |u x| + ‖fderiv ℝ u x‖) x| ≤ C * rexp (-c * ‖x‖)
  refine ⟨c, hc, fun _ => h.1, ⟨C, h0, fun _ x => ?_⟩, by simp⟩
  --> x✝ : ℕ;  x : X  ⊢ |u x| ≤ C * rexp (-c * ‖x‖) ∧ ‖fderiv ℝ u x‖ ≤ C * rexp (-c * ‖x‖)
  have := (le_abs_self _).trans (k x)
  --> this : (fun x => |u x| + ‖fderiv ℝ u x‖) x ≤ C * rexp (-c * ‖x‖)
  constructor <;> linarith [abs_nonneg (u x), norm_nonneg (fderiv ℝ u x)]
def Adm (f : X → ℝ) : Prop := ∃ c > 0, ∃ F, Conv (-c) F f
def Mild (f : X → ℝ) : Prop := ∀ c > 0, ∃ F, Conv c F f
lemma Test.adm (h : Test u) : Adm u := let ⟨c, hc, k⟩ := h.conv; ⟨c, hc, _, k⟩
lemma Mild.const (a : ℝ) : Mild fun _ : X => a := fun _ hc => ⟨_, (Conv.const a).mono hc.le⟩
lemma Mild.add (h : Mild f) (k : Mild g) : Mild fun x => f x + g x := fun c hc =>
  let ⟨_, p⟩ := h c hc; let ⟨_, q⟩ := k c hc; ⟨_, p.add q⟩
lemma Mild.mul (h : Mild f) (k : Mild g) : Mild fun x => f x * g x := fun c hc =>
  let ⟨_, p⟩ := h _ (half_pos hc); let ⟨_, q⟩ := k _ (half_pos hc); ⟨_, (p.mul q).mono (by linarith)⟩
lemma Mild.congr (h : Mild f) (e : ∀ x, f x = g x) : Mild g := funext e ▸ h
lemma Adm.congr (h : Adm f) (e : ∀ x, f x = g x) : Adm g := funext e ▸ h
lemma Mild.pow (h : Mild f) (n : ℕ) : Mild fun x => f x ^ n := by
  induction n with
  --> ⊢ Mild fun x => f x ^ 0
  | zero => simpa using Mild.const 1
  --> ih : Mild fun x => f x ^ n  ⊢ Mild fun x => f x ^ (n + 1)
  | succ n ih => simpa [pow_succ] using ih.mul h
lemma Mild.adm (h : Mild f) (k : Adm g) : Adm fun x => f x * g x := by
  obtain ⟨c, hc, _, q⟩ := k; obtain ⟨_, p⟩ := h _ (half_pos hc)
  --> c : ℝ;  hc : c > 0;  w✝¹ : ℕ → X → ℝ;  q : Conv (-c) w✝¹ g;  w✝ : ℕ → X → ℝ;  p : Conv (c / 2) w✝ f
  exact ⟨_, half_pos hc, _, (p.mul q).mono (by linarith)⟩
lemma Adm.add (h : Adm f) (k : Adm g) : Adm fun x => f x + g x := by
  obtain ⟨c, hc, _, p⟩ := h; obtain ⟨d, hd, _, q⟩ := k
  --> c : ℝ;  hc : c > 0;  w✝¹ : ℕ → X → ℝ;  p : Conv (-c) w✝¹ f;  d : ℝ;  hd : d > 0;  w✝ : ℕ → X → ℝ
  --> q : Conv (-d) w✝ g
  exact ⟨min c d, lt_min hc hd, _, (p.mono (by simp)).add (q.mono (by simp))⟩
lemma Adm.sum {κ} (s : Finset κ) {f : κ → X → ℝ} (h : ∀ i ∈ s, Adm (f i)) : Adm fun x => ∑ i ∈ s, f i x := by
  rw [← Finset.sum_fn]
  --> ⊢ Adm (∑ c ∈ s, f c)
  exact Finset.sum_induction _ Adm (fun _ _ => Adm.add) (Test.adm ⟨contDiff_const, .zero⟩) h

lemma exists_cutoff : ∃ F : ℕ → X → ℝ, (∀ n, HasCompactSupport (F n)) ∧ Conv 0 F fun _ => 1 := by
  let b : ContDiffBump (0 : X) := ⟨1, 2, one_pos, one_lt_two⟩
  have hb : Test b := ⟨b.contDiff, b.hasCompactSupport⟩
  obtain ⟨C, k⟩ := (hb.1.continuous_fderiv (by simp)).bounded_above_of_compact_support (hb.2.fderiv ℝ)
  --> C : ℝ;  k : ∀ (x : X), ‖fderiv ℝ (↑b) x‖ ≤ C
  have h0 := (norm_nonneg _).trans (k 0)
  --> h0 : 0 ≤ C
  refine ⟨fun n x => b (((n : ℝ) + 1)⁻¹ • x), fun n => hb.2.comp_smul (by positivity),
    fun n => hb.1.comp (by fun_prop), ⟨C + 1, by positivity, fun n x => ?_⟩, .of_forall fun x => ?_⟩
  --> n : ℕ;  x : X
  --> ⊢ |↑b ((↑n + 1)⁻¹ • x)| ≤ (C + 1) * rexp (0 * ‖x‖) ∧ ‖fderiv ℝ (fun x => ↑b ((↑n + 1)⁻¹ • x)) x‖ ≤ (C + 1) * rexp (0 * ‖x‖)
  · simp only [zero_mul, exp_zero, mul_one, abs_of_nonneg b.nonneg]
    --> ⊢ ↑b ((↑n + 1)⁻¹ • x) ≤ C + 1 ∧ ‖fderiv ℝ (fun x => ↑b ((↑n + 1)⁻¹ • x)) x‖ ≤ C + 1
    refine ⟨b.le_one.trans (by linarith), ?_⟩
    --> ⊢ ‖fderiv ℝ (fun x => ↑b ((↑n + 1)⁻¹ • x)) x‖ ≤ C + 1
    rw [fderiv_comp_smul, norm_smul, norm_of_nonneg (by positivity)]
    --> ⊢ (↑n + 1)⁻¹ * ‖fderiv ℝ (↑b) ((↑n + 1)⁻¹ • x)‖ ≤ C + 1
    exact (mul_le_of_le_one_left (norm_nonneg _) (inv_le_one_of_one_le₀ (by simp))).trans ((k _).trans (by simp))
  --> x : X  ⊢ ∀ᶠ (n : ℕ) in atTop, (fun x => ↑b ((↑n + 1)⁻¹ • x)) =ᶠ[𝓝 x] fun x => 1
  · filter_upwards [tendsto_natCast_atTop_atTop.eventually_gt_atTop ‖x‖] with n hn
    --> n : ℕ;  hn : ‖x‖ < ↑n
    filter_upwards [(continuous_norm.tendsto x).eventually_lt_const hn] with y hy
    --> y : X;  hy : ‖y‖ < ↑n  ⊢ ↑b ((↑n + 1)⁻¹ • y) = 1
    apply b.one_of_mem_closedBall
    --> ⊢ (↑n + 1)⁻¹ • y ∈ Metric.closedBall 0 b.rIn
    rw [mem_closedBall_zero_iff, norm_smul, norm_of_nonneg (by positivity), inv_mul_le_iff₀ (by positivity)]
    --> ⊢ ‖y‖ ≤ (↑n + 1) * b.rIn
    change _ ≤ _ * 1; /-> ⊢ ‖y‖ ≤ (↑n + 1) * 1 -/ linarith
lemma Adm.test (h : Adm f) : ∃ c > 0, ∃ F, (∀ n, Test (F n)) ∧ Conv (-c) F f := by
  obtain ⟨c, hc, F, p⟩ := h; obtain ⟨G, s, q⟩ := exists_cutoff (X := X)
  --> c : ℝ;  hc : c > 0;  F : ℕ → X → ℝ;  p : Conv (-c) F f;  G : ℕ → X → ℝ
  --> s : ∀ (n : ℕ), HasCompactSupport (G n);  q : Conv 0 G fun x => 1
  exact ⟨c, hc, fun n x => F n x * G n x, fun n => Test.mul ⟨q.1 n, s n⟩ (p.1 n), by simpa using p.mul q⟩

def dens (e : ι → X) (V u v : X → ℝ) (x : X) : ℝ := ∑ i, fderiv ℝ u x (e i) * fderiv ℝ v x (e i) + V x * (u x * v x)
def Bf (e : ι → X) (V u v : X → ℝ) : ℝ := ∫ x, dens e V u v x

lemma dom_lim (m : ∀ n, AEStronglyMeasurable (F n) volume) (hg : Integrable g) (b : ∀ n x, |F n x| ≤ g x)
    (l : ∀ᵐ x, ∀ᶠ n in atTop, F n x = f x) : Integrable f ∧ Tendsto (fun n => ∫ x, F n x) atTop (𝓝 (∫ x, f x)) := by
  have t : ∀ᵐ x, Tendsto (fun n => F n x) atTop (𝓝 (f x)) := l.mono fun x p => tendsto_nhds_of_eventually_eq p
  refine ⟨hg.mono' (aestronglyMeasurable_of_tendsto_ae _ m t) (l.mono fun x p => ?_),
    tendsto_integral_of_dominated_convergence g m hg (fun n => .of_forall (b n)) t⟩
  --> x : X;  p : ∀ᶠ (n : ℕ) in atTop, F n x = f x  ⊢ ‖f x‖ ≤ g x
  obtain ⟨n, hn⟩ := p.exists; /-> n : ℕ;  hn : F n x = f x -/ exact hn ▸ b n x
lemma Conv.form (h : Conv (-c) F f) (k : Conv (-d) G g) (hc : 0 < c) (hd : 0 < d) (e : ι → X) (hV : Pot V) :
    Integrable (dens e V f g) ∧ Tendsto (fun n => Bf e V (F n) (G n)) atTop (𝓝 (Bf e V f g)) := by
  obtain ⟨C, h0, a⟩ := h.2; obtain ⟨D, k0, b⟩ := (k.mono (d := 0) (by linarith)).2
  --> C : ℝ;  h0 : 0 ≤ C
  --> a : ∀ (n : ℕ) (x : X), |F n x| ≤ C * rexp (-c * ‖x‖) ∧ ‖fderiv ℝ (F n) x‖ ≤ C * rexp (-c * ‖x‖)
  --> D : ℝ;  k0 : 0 ≤ D
  --> b : ∀ (n : ℕ) (x : X), |G n x| ≤ D * rexp (0 * ‖x‖) ∧ ‖fderiv ℝ (G n) x‖ ≤ D * rexp (0 * ‖x‖)
  simp only [zero_mul, exp_zero, mul_one] at b
  --> b : ∀ (n : ℕ) (x : X), |G n x| ≤ D ∧ ‖fderiv ℝ (G n) x‖ ≤ D
  have w : Dec fun x : X => C * exp (-c * ‖x‖) := (Slow.const C).dec (dec_exp hc)
  refine dom_lim (g := fun x => ∑ i, (C * exp (-c * ‖x‖) * ‖e i‖) * (D * ‖e i‖) + |V x| * (C * exp (-c * ‖x‖) * D))
    (fun n => ?_) ((integrable_finsetSum _ fun i _ => (w.int.mul_const _).mul_const _).add
      (((hV.2 (w.mul (.const D))).abs).congr (.of_forall fun x => by simp [abs_of_nonneg h0, abs_of_nonneg k0]))) (fun n x => ?_) ?_
  --> n : ℕ  ⊢ AEStronglyMeasurable (dens e V (F n) (G n)) volume
  · have := hV.1; have := (h.1 n).continuous; have := (k.1 n).continuous
    --> this✝¹ : Measurable V
    --> this✝ : Continuous[PseudoMetricSpace.toUniformSpace.toTopologicalSpace, _] (F n)
    --> this : Continuous[PseudoMetricSpace.toUniformSpace.toTopologicalSpace, _] (G n)
    apply Measurable.aestronglyMeasurable; unfold dens; /-> ⊢ Measurable fun x => ∑ i, (fderiv ℝ (F n) x) (e i) * (fderiv ℝ (G n) x) (e i) + V x * (F n x * G n x) -/ fun_prop
  --> n : ℕ;  x : X
  --> ⊢ |dens e V (F n) (G n) x| ≤ ∑ i, C * rexp (-c * ‖x‖) * ‖e i‖ * (D * ‖e i‖) + |V x| * (C * rexp (-c * ‖x‖) * D)
  · refine (abs_add_le _ _).trans (add_le_add ((Finset.abs_sum_le_sum_abs _ _).trans (Finset.sum_le_sum fun i _ => ?_)) ?_)
    --> i : ι;  x✝ : i ∈ Finset.univ
    --> ⊢ |(fderiv ℝ (F n) x) (e i) * (fderiv ℝ (G n) x) (e i)| ≤ C * rexp (-c * ‖x‖) * ‖e i‖ * (D * ‖e i‖)
    · rw [abs_mul]
      --> ⊢ |(fderiv ℝ (F n) x) (e i)| * |(fderiv ℝ (G n) x) (e i)| ≤ C * rexp (-c * ‖x‖) * ‖e i‖ * (D * ‖e i‖)
      exact mul_le_mul (ContinuousLinearMap.le_of_opNorm_le _ (a n x).2 _) (ContinuousLinearMap.le_of_opNorm_le _ (b n x).2 _)
        (by positivity) (by positivity)
    --> ⊢ |V x * (F n x * G n x)| ≤ |V x| * (C * rexp (-c * ‖x‖) * D)
    · rw [abs_mul, abs_mul]; gcongr; /-> ⊢ |F n x| ≤ C * rexp (-c * ‖x‖) -/ exacts [(a n x).1, (b n x).1]
  --> ⊢ ∀ᵐ (x : X), ∀ᶠ (n : ℕ) in atTop, dens e V (F n) (G n) x = dens e V f g x
  · filter_upwards [h.3, k.3] with x p q
    --> x : X;  p : ∀ᶠ (n : ℕ) in atTop, F n =ᶠ[𝓝 x] f;  q : ∀ᶠ (n : ℕ) in atTop, G n =ᶠ[𝓝 x] g
    filter_upwards [p, q] with n p q
    --> n : ℕ;  p : F n =ᶠ[𝓝 x] f;  q : G n =ᶠ[𝓝 x] g
    simp only [dens, p.fderiv_eq, q.fderiv_eq, p.eq_of_nhds, q.eq_of_nhds]
lemma Adm.form (h : Adm f) (k : Adm g) (e : ι → X) (hV : Pot V) : HasInt (dens e V f g) (Bf e V f g) := by
  obtain ⟨c, hc, _, p⟩ := h; obtain ⟨d, hd, _, q⟩ := k
  --> c : ℝ;  hc : c > 0;  w✝¹ : ℕ → X → ℝ;  p : Conv (-c) w✝¹ f;  d : ℝ;  hd : d > 0;  w✝ : ℕ → X → ℝ
  --> q : Conv (-d) w✝ g
  exact hasInt (p.form q hc hd e hV).1
lemma Adm.pot (h : Adm f) (k : Adm g) (e : ι → X) (hV : Pot V) (hW : Pot W) :
    HasInt (fun x => (V x - W x) * (f x * g x)) (Bf e V f g - Bf e W f g) :=
  ((h.form k e hV).sub (h.form k e hW)).congr (fun x => by unfold dens; ring) rfl
lemma Adm.self (h : Adm f) (hV : Pot V) {R : X → ℝ} (hR : Integrable R) (k : ∀ u, Test u → Bf e V f u = ∫ x, R x * u x) :
    HasInt (fun x => R x * f x) (Bf e V f f) := by
  obtain ⟨c, hc, F, t, p⟩ := h.test
  --> c : ℝ;  hc : c > 0;  F : ℕ → X → ℝ;  t : ∀ (n : ℕ), Test (F n);  p : Conv (-c) F f
  obtain ⟨C, h0, a⟩ := (p.mono (d := 0) (by linarith)).2
  --> C : ℝ;  h0 : 0 ≤ C
  --> a : ∀ (n : ℕ) (x : X), |F n x| ≤ C * rexp (0 * ‖x‖) ∧ ‖fderiv ℝ (F n) x‖ ≤ C * rexp (0 * ‖x‖)
  have l := dom_lim (F := fun n x => R x * F n x) (f := fun x => R x * f x)
    (fun n => hR.1.mul (t n).cont.aestronglyMeasurable) (hR.abs.mul_const C)
    (fun n x => by rw [abs_mul]; gcongr; simpa using (a n x).1) (p.3.mono fun x q => q.mono fun n q => by simp [q.eq_of_nhds])
  --> l : Integrable (fun x => R x * f x) volume ∧ Tendsto (fun n => ∫ (x : X), R x * F n x) atTop (𝓝 (∫ (x : X), R x * f x))
  refine ⟨l.1, tendsto_nhds_unique l.2 ?_⟩
  --> ⊢ Tendsto (fun n => ∫ (x : X), R x * F n x) atTop (𝓝 (Bf e V f f))
  obtain ⟨D, k0, b⟩ := p.2
  --> D : ℝ;  k0 : 0 ≤ D
  --> b : ∀ (n : ℕ) (x : X), |F n x| ≤ D * rexp (-c * ‖x‖) ∧ ‖fderiv ℝ (F n) x‖ ≤ D * rexp (-c * ‖x‖)
  have w : Dec fun x : X => D * exp (-c * ‖x‖) := (Slow.const D).dec (dec_exp hc)
  simp only [← k _ (t _), zero_mul, exp_zero, mul_one] at a ⊢
  --> a : ∀ (n : ℕ) (x : X), |F n x| ≤ C ∧ ‖fderiv ℝ (F n) x‖ ≤ C
  --> ⊢ Tendsto (fun n => Bf e V f (F n)) atTop (𝓝 (Bf e V f f))
  refine tendsto_integral_of_dominated_convergence
    (fun x => ∑ i, (C * ‖e i‖) * (D * exp (-c * ‖x‖) * ‖e i‖) + |V x| * (C * (D * exp (-c * ‖x‖))))
    (fun n => (h.form (t n).adm e hV).1.1) ((integrable_finsetSum _ fun i _ => (w.int.mul_const _).const_mul _).add
      (((hV.2 ((Slow.const C).dec w)).abs).congr (.of_forall fun x => by simp [abs_of_nonneg h0, abs_of_nonneg k0])))
    (fun n => p.3.mono fun x q => ?_) (p.3.mono fun x q => tendsto_nhds_of_eventually_eq (q.mono fun n q => by
      --> x : X;  q✝ : ∀ᶠ (n : ℕ) in atTop, F n =ᶠ[𝓝 x] f;  n : ℕ;  q : F n =ᶠ[𝓝 x] f
      --> ⊢ dens e V f (F n) x = dens e V f f x
      simp only [dens, q.fderiv_eq, q.eq_of_nhds]))
  --> n : ℕ;  x : X;  q : ∀ᶠ (n : ℕ) in atTop, F n =ᶠ[𝓝 x] f
  --> ⊢ ‖dens e V f (F n) x‖ ≤ ∑ i, C * ‖e i‖ * (D * rexp (-c * ‖x‖) * ‖e i‖) + |V x| * (C * (D * rexp (-c * ‖x‖)))
  obtain ⟨m, q⟩ := q.exists
  --> m : ℕ;  q : F m =ᶠ[𝓝 x] f
  simp only [dens, ← q.fderiv_eq, ← q.eq_of_nhds]
  --> ⊢ ‖∑ x_1, (fderiv ℝ (F m) x) (e x_1) * (fderiv ℝ (F n) x) (e x_1) + V x * (F m x * F n x)‖ ≤ …
  refine (abs_add_le _ _).trans (add_le_add ((Finset.abs_sum_le_sum_abs _ _).trans (Finset.sum_le_sum fun i _ => ?_)) ?_)
  --> i : ι;  x✝ : i ∈ Finset.univ
  --> ⊢ |(fderiv ℝ (F m) x) (e i) * (fderiv ℝ (F n) x) (e i)| ≤ C * ‖e i‖ * (D * rexp (-c * ‖x‖) * ‖e i‖)
  · rw [abs_mul]
    --> ⊢ |(fderiv ℝ (F m) x) (e i)| * |(fderiv ℝ (F n) x) (e i)| ≤ C * ‖e i‖ * (D * rexp (-c * ‖x‖) * ‖e i‖)
    exact mul_le_mul (ContinuousLinearMap.le_of_opNorm_le _ (a m x).2 _) (ContinuousLinearMap.le_of_opNorm_le _ (b n x).2 _)
      (by positivity) (by positivity)
  --> ⊢ |V x * (F m x * F n x)| ≤ |V x| * (C * (D * rexp (-c * ‖x‖)))
  · rw [abs_mul, abs_mul]; gcongr; /-> ⊢ |F m x| ≤ C -/ exacts [(a m x).1, (b n x).1]
lemma Test.pair (h : Test u) (k : Integrable f) : HasInt (fun x => f x * u x) (∫ x, f x * u x) :=
  let ⟨_, b⟩ := h.dec.bound; hasInt (k.mul_bdd h.cont.aestronglyMeasurable (.of_forall b))
lemma Bf_lin (hu : Test u) (hv : Test v) (hV : Pot V) (s t : ℝ) :
    Bf e V (fun x => s * u x + t * v x) (fun x => s * u x + t * v x) = s ^ 2 * Bf e V u u + 2 * s * t * Bf e V u v + t ^ 2 * Bf e V v v := by
  refine (((((hu.adm.form hu.adm e hV).mul _).add ((hu.adm.form hv.adm e hV).mul _)).add
    ((hv.adm.form hv.adm e hV).mul _)).congr (fun x => ?_) rfl).2
  --> x : X
  --> ⊢ s ^ 2 * dens e V u u x + 2 * s * t * dens e V u v x + t ^ 2 * dens e V v v x = dens e V (fun x => s * u x + t * v x) (fun x => s * u x + t * v x) x
  have := (((hu.diff x).hasFDerivAt.const_mul s).fun_add ((hv.diff x).hasFDerivAt.const_mul t)).fderiv
  --> this : fderiv ℝ (fun i => s * u i + t * v i) x = s • fderiv ℝ u x + t • fderiv ℝ v x
  have q : ∀ a b : ℝ, (s * a + t * b) * (s * a + t * b) = s ^ 2 * (a * a) + 2 * s * t * (a * b) + t ^ 2 * (b * b) := fun _ _ => by ring
  simp only [dens, this, ContinuousLinearMap.add_apply, ContinuousLinearMap.smul_apply, smul_eq_mul, q,
    Finset.sum_add_distrib, ← Finset.mul_sum]
  ring
lemma Bf_refl (hu : Test u) (h : ∀ x, V (-x) = W x) : Bf e W (fun x => u (-x)) (fun x => u (-x)) = Bf e V u u := by
  rw [Bf, Bf, ← integral_neg_eq_self (dens e V u u)]
  --> ⊢ ∫ (x : X), dens e W (fun x => u (-x)) (fun x => u (-x)) x = ∫ (x : X), dens e V u u (-x)
  simp [dens, fderiv_refl hu.diff, h]

def Par (σ : ℝ) (u : X → ℝ) : Prop := ∀ x, u (-x) = σ * u x
/-- On test functions of parity `σ`, the form is nonnegative on the kernel of one linear functional. -/
def Index (e : ι → X) (V : X → ℝ) (σ : ℝ) : Prop := ∃ l : (X → ℝ) → ℝ,
  (∀ u v, Test u → Test v → ∀ s t, l (fun x => s * u x + t * v x) = s * l u + t * l v) ∧
  ∀ u, Test u → Par σ u → l u = 0 → 0 ≤ Bf e V u u
lemma Index.test (h : Index e V σ) (hV : Pot V) (hv : Test v) (pv : Par σ v) (hu : Test u) (pu : Par σ u) (n : Bf e V v v < 0) :
    Bf e V v v * Bf e V u u ≤ Bf e V v u ^ 2 := by
  obtain ⟨l, a, b⟩ := h
  --> l : (X → ℝ) → ℝ
  --> a : ∀ (u v : X → ℝ), Test u → Test v → ∀ (s t : ℝ), (l fun x => s * u x + t * v x) = s * l u + t * l v
  --> b : ∀ (u : X → ℝ), Test u → Par σ u → l u = 0 → 0 ≤ Bf e V u u
  have z : l v ≠ 0 := fun z => n.not_ge (b v hv pv z)
  have := b _ (hv.lin hu (-l u / l v) 1) (fun x => by simp only [pv x, pu x]; ring) (by rw [a v u hv hu]; field_simp; /-> ⊢ l u * (-1 + 1) = 0 -/ ring)
  --> this : 0 ≤ Bf e V (fun x => -l u / l v * v x + 1 * u x) fun x => -l u / l v * v x + 1 * u x
  rw [Bf_lin hv hu hV] at this
  --> this : 0 ≤ (-l u / l v) ^ 2 * Bf e V v v + 2 * (-l u / l v) * 1 * Bf e V v u + 1 ^ 2 * Bf e V u u
  generalize -l u / l v = s at this
  --> s : ℝ;  this : 0 ≤ s ^ 2 * Bf e V v v + 2 * s * 1 * Bf e V v u + 1 ^ 2 * Bf e V u u
  nlinarith [sq_nonneg (s * Bf e V v v + Bf e V v u)]
lemma Index.adm (h : Index e V σ) (hσ : σ ^ 2 = 1) (hV : Pot V) (hf : Adm f) (pf : Par σ f) (hu : Test u) (pu : Par σ u)
    (n : Bf e V f f < 0) : Bf e V f f * Bf e V u u ≤ Bf e V f u ^ 2 := by
  obtain ⟨c, hc, F, t, p⟩ := hf.test; obtain ⟨d, hd, q⟩ := hu.conv
  --> c : ℝ;  hc : c > 0;  F : ℕ → X → ℝ;  t : ∀ (n : ℕ), Test (F n);  p : Conv (-c) F f;  d : ℝ
  --> hd : d > 0;  q : Conv (-d) (fun x => u) u
  replace p := (p.cmul (1 / 2)).add (p.refl.cmul (σ / 2))
  --> p : Conv (-c) (fun n x => 1 / 2 * F n x + σ / 2 * F n (-x)) fun x => 1 / 2 * f x + σ / 2 * f (-x)
  rw [show (fun x => 1 / 2 * f x + σ / 2 * f (-x)) = f from funext fun x => by rw [pf]; linear_combination f x / 2 * hσ] at p
  --> p : Conv (-c) (fun n x => 1 / 2 * F n x + σ / 2 * F n (-x)) f
  have a := (p.form p hc hc e hV).2
  --> a : Tendsto (fun n => Bf e V (fun x => 1 / 2 * F n x + σ / 2 * F n (-x)) fun x => 1 / 2 * F n x + σ / 2 * F n (-x)) atTop (𝓝 (Bf e V f f))
  refine le_of_tendsto_of_tendsto (a.mul_const _) ((p.form q hc hd e hV).2.pow 2) ?_
  --> ⊢ (fun x => (Bf e V (fun x_1 => 1 / 2 * F x x_1 + σ / 2 * F x (-x_1)) fun x_1 => 1 / 2 * F x x_1 + σ / 2 * F x (-x_1)) * Bf e V u u) ≤ᶠ[atTop] fun x => Bf e V (fun x_1 => 1 / 2 * F x x_1 + σ / 2 * F x (-x_1)) u ^ 2
  filter_upwards [a.eventually_lt_const n] with k hk
  --> k : ℕ
  --> hk : (Bf e V (fun x => 1 / 2 * F k x + σ / 2 * F k (-x)) fun x => 1 / 2 * F k x + σ / 2 * F k (-x)) < 0
  --> ⊢ (Bf e V (fun x => 1 / 2 * F k x + σ / 2 * F k (-x)) fun x => 1 / 2 * F k x + σ / 2 * F k (-x)) * Bf e V u u ≤ Bf e V (fun x => 1 / 2 * F k x + σ / 2 * F k (-x)) u ^ 2
  exact h.test hV ((t k).lin (t k).refl _ _) (fun x => by simp only [neg_neg]; linear_combination -F k (-x) / 2 * hσ) hu pu hk

/-- Temple's inequality, with the residual measured against the potential `V - V₀`. -/
theorem temple {V₀ R : X → ℝ} {ρ : ℝ} (h : Index e V₀ 1) (h0 : Pot V₀) (hV : Pot V) (hf : Adm f) (pf : Par 1 f)
    (hR : Integrable R) (k : ∀ u, Test u → Bf e V f u = ∫ x, R x * u x) (pos : ∀ᵐ x, 0 < V x - V₀ x)
    (var : HasInt (fun x => R x ^ 2 / (V x - V₀ x)) ρ) (lt : ρ < Bf e V f f) (hu : Test u) (pu : Par 1 u) : 0 ≤ Bf e V u u := by
  by_contra! neg
  --> neg : Bf e V u u < 0  ⊢ False
  have key : ∀ s t : ℝ, s ^ 2 * Bf e V₀ u u - 2 * s * t * Bf e V₀ f u + t ^ 2 * Bf e V₀ f f ≤ s ^ 2 * Bf e V u u - t ^ 2 * (Bf e V f f - ρ) := by
    intro s t
    --> s t : ℝ
    have := (((((((hu.adm.pot hu.adm e hV h0).mul (s ^ 2)).sub ((hf.pot hu.adm e hV h0).mul (2 * s * t))).add
      ((hf.pot hf e hV h0).mul (t ^ 2))).add ((hu.pair hR).mul (2 * s * t))).sub ((hf.self hV hR k).mul (2 * t ^ 2))).add
      (var.mul (t ^ 2))).nonneg (pos.mono fun x p => by
        --> x : X;  p : 0 < V x - V₀ x
        --> ⊢ 0 ≤ s ^ 2 * ((V x - V₀ x) * (u x * u x)) - 2 * s * t * ((V x - V₀ x) * (f x * u x)) + t ^ 2 * ((V x - V₀ x) * (f x * f x)) + 2 * s * t * (R x * u x) - 2 * t ^ 2 * (R x * f x) + t ^ 2 * (R x ^ 2 / (V x - V₀ x))
        generalize V x - V₀ x = w at p
        --> w : ℝ;  p : 0 < w
        --> ⊢ 0 ≤ s ^ 2 * (w * (u x * u x)) - 2 * s * t * (w * (f x * u x)) + t ^ 2 * (w * (f x * f x)) + 2 * s * t * (R x * u x) - 2 * t ^ 2 * (R x * f x) + t ^ 2 * (R x ^ 2 / w)
        exact (by positivity : 0 ≤ (w * (s * u x - t * f x) + t * R x) ^ 2 / w).trans_eq (by field_simp; /-> ⊢ (w * (s * u x - t * f x) + t * R x) ^ 2 = w * (w * (s * u x * (s * u x - t * f x * 2) + t ^ 2 * f x ^ 2) + s * u x * t * R x * 2 - t ^ 2 * f x * R x * 2) + t ^ 2 * R x ^ 2 -/ ring))
    --> this : 0 ≤ (s ^ 2 * (Bf e V u u - Bf e V₀ u u) - 2 * s * t * (Bf e V f u - Bf e V₀ f u) + t ^ 2 * (Bf e V f f - Bf e V₀ f f) + 2 * s * t * ∫ (x : X), R x * u x) - 2 * t ^ 2 * Bf e V f f + t ^ 2 * ρ
    rw [← k u hu] at this; /-> this : 0 ≤ … + 2 * s * t * Bf e V f u - 2 * t ^ 2 * Bf e V f f + t ^ 2 * ρ -/ linarith
  have n : Bf e V₀ f f < 0 := by linarith [key 0 1]
  have a := h.adm (by simp) h0 hf pf hu pu n
  --> a : Bf e V₀ f f * Bf e V₀ u u ≤ Bf e V₀ f u ^ 2
  nlinarith [key (Bf e V₀ f f) (Bf e V₀ f u), mul_nonneg (sq_nonneg (Bf e V₀ f u)) (sub_pos.2 lt).le,
    mul_neg_of_pos_of_neg (sq_pos_of_neg n) neg, mul_nonneg (neg_pos.2 n).le (sub_nonneg.2 a)]

/-- The ground state is even. -/
theorem symmetrise (hV : Pot V) (ev : ∀ x, V (-x) = V x) (h : ∀ u, Test u → Par 1 u → 0 ≤ Bf e V u u) (hu : Test u) :
    0 ≤ Bf e V u u := by
  have hv := hu.refl
  --> hv : Test fun x => u (-x)
  let S := fun x => u x ^ 2 + u (-x) ^ 2
  have S0 : ∀ x, 0 ≤ S x := fun x => by positivity
  have tS : Test S := by simpa only [← sq] using (hu.mul hu.1).add (hv.mul hv.1)
  let w := fun (a : ℝ) x => √(S x + a ^ 2) - |a|
  let J := fun a => ∫ x, V x * (w a x ^ 2 - S x)
  have cJ : Continuous J := by
    refine continuous_of_dominated (fun a => ?_) (fun a => .of_forall fun x => ?_) (hV.2 tS.dec).norm (.of_forall fun x => by fun_prop)
    --> a : ℝ  ⊢ AEStronglyMeasurable (fun x => V x * (w a x ^ 2 - S x)) volume
    · have := hV.1; have := tS.cont; apply Measurable.aestronglyMeasurable; /-> this✝ : Measurable V;  this : Continuous[PseudoMetricSpace.toUniformSpace.toTopologicalSpace, _] S  ⊢ Measurable fun x => V x * (w a x ^ 2 - S x) -/ fun_prop
    --> a : ℝ;  x : X  ⊢ ‖V x * (w a x ^ 2 - S x)‖ ≤ ‖V x * S x‖
    · have p : |a| ≤ √(S x + a ^ 2) := abs_le_sqrt (by linarith [S0 x])
      have q := sq_sqrt (add_nonneg (S0 x) (sq_nonneg a))
      --> q : √(S x + a ^ 2) ^ 2 = S x + a ^ 2
      rw [norm_mul, norm_mul, norm_of_nonneg (S0 x)]; gcongr
      --> ⊢ ‖w a x ^ 2 - S x‖ ≤ S x
      refine abs_le.2 ⟨by linarith [sq_nonneg (w a x)], ?_⟩
      --> ⊢ w a x ^ 2 - S x ≤ S x
      simp only [w]; /-> ⊢ (√(S x + a ^ 2) - |a|) ^ 2 - S x ≤ S x -/ nlinarith [S0 x, abs_nonneg a, sq_abs a]
  have key : ∀ a > 0, -(2 * Bf e V u u) ≤ J a := by
    intro a ha
    --> a : ℝ;  ha : a > 0
    have p : ∀ x, 0 < S x + a ^ 2 := fun x => by positivity
    have tw : Test (w a) := ⟨((tS.1.add contDiff_const).sqrt fun x => (p x).ne').sub contDiff_const,
      tS.2.comp_left (g := fun s => √(s + a ^ 2) - |a|) (by simp [sqrt_sq_eq_abs])⟩
    have i : HasInt (fun x => V x * (w a x ^ 2 - S x)) (J a) :=
      hasInt (hV.2 (((tw.mul tw.1).lin tS 1 (-1)).dec.congr fun x => by ring))
    have := (tw.adm.form tw.adm e hV).le (((hu.adm.form hu.adm e hV).add (hv.adm.form hv.adm e hV)).add i) (.of_forall fun x => by
      --> x : X
      --> ⊢ dens e V (w a) (w a) x ≤ dens e V u u x + dens e V (fun x => u (-x)) (fun x => u (-x)) x + V x * (w a x ^ 2 - S x)
      have D : HasFDerivAt (w a) _ x := (((((hu.diff x).hasFDerivAt.pow 2).fun_add ((hv.diff x).hasFDerivAt.pow 2)).add_const (a ^ 2)).sqrt (p x).ne').sub_const |a|
      --> D : HasFDerivAt (w a) ((1 / (2 * √(u x ^ 2 + u (-x) ^ 2 + a ^ 2))) • ((2 • u x ^ (2 - 1)) • fderiv ℝ u x + (2 • u (-x) ^ (2 - 1)) • fderiv ℝ (fun x => u (-x)) x)) x
      have : ∑ i, fderiv ℝ (w a) x (e i) * fderiv ℝ (w a) x (e i) ≤ ∑ i, (fderiv ℝ u x (e i) * fderiv ℝ u x (e i) +
          fderiv ℝ (fun x => u (-x)) x (e i) * fderiv ℝ (fun x => u (-x)) x (e i)) := Finset.sum_le_sum fun i _ => by
        --> i : ι;  x✝ : i ∈ Finset.univ
        --> ⊢ (fderiv ℝ (w a) x) (e i) * (fderiv ℝ (w a) x) (e i) ≤ (fderiv ℝ u x) (e i) * (fderiv ℝ u x) (e i) + (fderiv ℝ (fun x => u (-x)) x) (e i) * (fderiv ℝ (fun x => u (-x)) x) (e i)
        have : fderiv ℝ (w a) x (e i) = (u x * fderiv ℝ u x (e i) + u (-x) * fderiv ℝ (fun x => u (-x)) x (e i)) / √(S x + a ^ 2) := by
          rw [D.fderiv]; simp [S]; /-> ⊢ (√(u x ^ 2 + u (-x) ^ 2 + a ^ 2))⁻¹ * 2⁻¹ * (2 * u x * (fderiv ℝ u x) (e i)) + (√(u x ^ 2 + u (-x) ^ 2 + a ^ 2))⁻¹ * 2⁻¹ * (2 * u (-x) * …) = (u x * (fderiv ℝ u x) (e i) + u (-x) * (fderiv ℝ (fun x => u (-x)) x) (e i)) / √(u x ^ 2 + u (-x) ^ 2 + a ^ 2) -/ ring
        rw [this, div_mul_div_comm, mul_self_sqrt (p x).le, div_le_iff₀ (p x)]
        --> ⊢ (u x * (fderiv ℝ u x) (e i) + u (-x) * …) * (u x * (fderiv ℝ u x) (e i) + u (-x) * …) ≤ ((fderiv ℝ u x) (e i) * (fderiv ℝ u x) (e i) + (fderiv ℝ (fun x => u (-x)) x) (e i) * (fderiv ℝ (fun x => u (-x)) x) (e i)) * (S x + a ^ 2)
        generalize fderiv ℝ u x (e i) = A, fderiv ℝ (fun x => u (-x)) x (e i) = B
        --> A B : ℝ  ⊢ (u x * A + u (-x) * B) * (u x * A + u (-x) * B) ≤ (A * A + B * B) * (S x + a ^ 2)
        simp only [S]; /-> ⊢ (u x * A + u (-x) * B) * (u x * A + u (-x) * B) ≤ (A * A + B * B) * (u x ^ 2 + u (-x) ^ 2 + a ^ 2) -/ linarith [sq_nonneg (u x * B - u (-x) * A), sq_nonneg (a * A), sq_nonneg (a * B)]
      rw [Finset.sum_add_distrib] at this
      --> this : … ≤ ∑ x_1, (fderiv ℝ u x) (e x_1) * (fderiv ℝ u x) (e x_1) + ∑ x_1, (fderiv ℝ (fun x => u (-x)) x) (e x_1) * (fderiv ℝ (fun x => u (-x)) x) (e x_1)
      simp only [dens, S]; /-> ⊢ ∑ i, (fderiv ℝ (w a) x) (e i) * (fderiv ℝ (w a) x) (e i) + V x * (w a x * w a x) ≤ ∑ i, (fderiv ℝ u x) (e i) * (fderiv ℝ u x) (e i) + V x * (u x * u x) + (∑ i, (fderiv ℝ (fun x => u (-x)) x) (e i) * (fderiv ℝ (fun x => u (-x)) x) (e i) + V x * (u (-x) * u (-x))) + V x * (w a x ^ 2 - (u x ^ 2 + u (-x) ^ 2)) -/ linarith)
    --> this : Bf e V (w a) (w a) ≤ (Bf e V u u + Bf e V (fun x => u (-x)) fun x => u (-x)) + J a
    rw [Bf_refl hu ev] at this
    --> this : Bf e V (w a) (w a) ≤ Bf e V u u + Bf e V u u + J a
    linarith [h _ tw fun x => by simp [w, S, add_comm (u x ^ 2)]]
  have := ge_of_tendsto (cJ.tendsto 0 |>.mono_left (nhdsWithin_le_nhds (s := Ioi 0))) (eventually_nhdsWithin_of_forall key)
  --> this : -(2 * Bf e V u u) ≤ J 0
  have z : J 0 = 0 := by simp [J, w, sq_sqrt (S0 _)]
  linarith
end

/-! Prolate spheroidal coordinates, and integration by parts along rays. -/
def ax (k : Fin 3) : Space := EuclideanSpace.single k 1
def rr (a x : Space) : ℝ := ‖x - a‖
def xi (x : Space) : ℝ := (rr (-ax 2) x + rr (ax 2) x) / 2
def eta (x : Space) : ℝ := (rr (-ax 2) x - rr (ax 2) x) / 2
def DD (x : Space) : ℝ := xi x ^ 2 - eta x ^ 2
lemma rA_eq (x) : rr (-ax 2) x = xi x + eta x := by unfold xi eta; /-> ⊢ rr (-ax 2) x = (rr (-ax 2) x + rr (ax 2) x) / 2 + (rr (-ax 2) x - rr (ax 2) x) / 2 -/ ring
lemma rB_eq (x) : rr (ax 2) x = xi x - eta x := by unfold xi eta; /-> ⊢ rr (ax 2) x = (rr (-ax 2) x + rr (ax 2) x) / 2 - (rr (-ax 2) x - rr (ax 2) x) / 2 -/ ring
lemma DD_eq (x) : DD x = rr (-ax 2) x * rr (ax 2) x := by unfold DD xi eta; /-> ⊢ ((rr (-ax 2) x + rr (ax 2) x) / 2) ^ 2 - ((rr (-ax 2) x - rr (ax 2) x) / 2) ^ 2 = rr (-ax 2) x * rr (ax 2) x -/ ring
lemma rr_nonneg (a x) : 0 ≤ rr a x := norm_nonneg _
lemma rr_comm (a x) : rr a x = rr x a := norm_sub_rev _ _
lemma rr_self (a) : rr a a = 0 := by simp [rr]
lemma rr_tri (a b x) : rr a b ≤ rr a x + rr b x := by
  rw [rr_comm b x, add_comm]; /-> ⊢ rr a b ≤ rr x b + rr a x -/ exact norm_sub_le_norm_sub_add_norm_sub _ _ _
lemma DD_nonneg (x) : 0 ≤ DD x := DD_eq x ▸ mul_nonneg (rr_nonneg _ _) (rr_nonneg _ _)
lemma nsq (x : Space) : ‖x‖ ^ 2 = x 0 ^ 2 + x 1 ^ 2 + x 2 ^ 2 := by simp [EuclideanSpace.norm_sq_eq, Fin.sum_univ_three]
lemma rr_sq (a x : Space) : rr a x ^ 2 = (x 0 - a 0) ^ 2 + (x 1 - a 1) ^ 2 + (x 2 - a 2) ^ 2 := nsq _
lemma norm_ax (k) : ‖ax k‖ = 1 := by simp [ax]
lemma rAB : rr (-ax 2) (ax 2) = 2 := by rw [rr, sub_neg_eq_add, ← two_smul ℝ, norm_smul, norm_ax]; /-> ⊢ ‖2‖ * 1 = 2 -/ simp
lemma z_eq (x : Space) : x 2 = xi x * eta x := by
  have : xi x * eta x = (rr (-ax 2) x ^ 2 - rr (ax 2) x ^ 2) / 4 := by unfold xi eta; /-> ⊢ (rr (-ax 2) x + rr (ax 2) x) / 2 * ((rr (-ax 2) x - rr (ax 2) x) / 2) = … -/ ring
  rw [this, rr_sq, rr_sq]; simp [ax]; /-> ⊢ x.ofLp 2 = ((x.ofLp 2 + 1) ^ 2 - (x.ofLp 2 - 1) ^ 2) / 4 -/ ring
lemma nsq_eq (x : Space) : ‖x‖ ^ 2 = xi x ^ 2 + eta x ^ 2 - 1 := by
  have : xi x ^ 2 + eta x ^ 2 = (rr (-ax 2) x ^ 2 + rr (ax 2) x ^ 2) / 2 := by unfold xi eta; /-> ⊢ ((rr (-ax 2) x + rr (ax 2) x) / 2) ^ 2 + ((rr (-ax 2) x - rr (ax 2) x) / 2) ^ 2 = … -/ ring
  rw [this, rr_sq, rr_sq, nsq]; simp [ax]; /-> ⊢ x.ofLp 0 ^ 2 + x.ofLp 1 ^ 2 + x.ofLp 2 ^ 2 = (x.ofLp 0 ^ 2 + x.ofLp 1 ^ 2 + (x.ofLp 2 + 1) ^ 2 + (x.ofLp 0 ^ 2 + x.ofLp 1 ^ 2 + (x.ofLp 2 - 1) ^ 2)) / 2 - 1 -/ ring
lemma one_le_xi (x) : 1 ≤ xi x := by unfold xi; /-> ⊢ 1 ≤ (rr (-ax 2) x + rr (ax 2) x) / 2 -/ linarith [rr_tri (-ax 2) (ax 2) x, rAB]
lemma xi_pos (x) : 0 < xi x := one_pos.trans_le (one_le_xi x)
lemma abs_eta (x) : |eta x| ≤ 1 := by
  unfold eta; rw [abs_le]
  --> ⊢ -1 ≤ (rr (-ax 2) x - rr (ax 2) x) / 2 ∧ (rr (-ax 2) x - rr (ax 2) x) / 2 ≤ 1
  constructor <;> linarith [rr_tri (-ax 2) x (ax 2), rr_tri (ax 2) x (-ax 2), rAB, rr_comm x (ax 2), rr_comm x (-ax 2), rr_comm (ax 2) (-ax 2)]
lemma norm_le_xi (x) : ‖x‖ ≤ xi x := by
  apply abs_le_of_sq_le_sq' _ (xi_pos x).le |>.2
  --> ⊢ ‖x‖ ^ 2 ≤ xi x ^ 2
  rw [nsq_eq]; /-> ⊢ xi x ^ 2 + eta x ^ 2 - 1 ≤ xi x ^ 2 -/ linarith [(sq_le_one_iff_abs_le_one _).2 (abs_eta x)]
@[fun_prop] lemma cont_rr {X} [TopologicalSpace X] {f g : X → Space} (h : Continuous f) (k : Continuous g) :
    Continuous fun x => rr (f x) (g x) := (k.sub h).norm
@[fun_prop] lemma meas_rr {X} [MeasurableSpace X] {f g : X → Space} (h : Measurable f) (k : Measurable g) :
    Measurable fun x => rr (f x) (g x) := (k.sub h).norm
@[fun_prop] lemma cont_xi : Continuous xi := by unfold xi; fun_prop
@[fun_prop] lemma cont_eta : Continuous eta := by unfold eta; fun_prop
@[fun_prop] lemma cont_DD : Continuous DD := by unfold DD; fun_prop
lemma rr_neg (a x) : rr a (-x) = rr (-a) x := by rw [rr, rr, ← norm_neg]; congr 1; /-> ⊢ -(-x - a) = x - -a -/ abel
lemma xi_neg (x) : xi (-x) = xi x := by simp [xi, rr_neg, add_comm]
lemma eta_neg (x) : eta (-x) = -eta x := by simp [eta, rr_neg]; /-> ⊢ (rr (ax 2) x - rr (-ax 2) x) / 2 = -((rr (-ax 2) x - rr (ax 2) x) / 2) -/ ring
lemma DD_neg (x) : DD (-x) = DD x := by simp [DD, xi_neg, eta_neg]
lemma slow_rr (a) : Slow fun x => rr a x := .lin (by fun_prop) ‖a‖ 1 fun x => by
  --> ⊢ |rr a x| ≤ ‖a‖ + 1 * ‖x‖
  simpa [rr, add_comm] using norm_sub_le x a
lemma slow_xi : Slow fun x => xi x := ((slow_rr _).add (slow_rr _)).div 2
lemma slow_eta : Slow fun x => eta x := ((slow_rr _).sub (slow_rr _)).div 2
lemma slow_DD : Slow fun x => DD x := (slow_xi.pow 2).sub (slow_eta.pow 2)
lemma slow_r12 : Slow fun p : Space × Space => rr p.2 p.1 := .lin (by fun_prop) 0 2 fun p => by
  --> ⊢ |rr p.2 p.1| ≤ 0 + 2 * ‖p‖
  rw [rr, abs_norm]; /-> ⊢ ‖p.1 - p.2‖ ≤ 0 + 2 * ‖p‖ -/ linarith [norm_sub_le p.1 p.2, norm_fst_le p, norm_snd_le p]
macro_rules | `(tactic| slow_step) => `(tactic| with_reducible first
  | exact slow_rr _ | exact slow_xi | exact slow_eta | exact slow_DD | exact slow_r12
  | exact slow_xi.fst | exact slow_eta.fst | exact slow_DD.fst | exact slow_xi.snd | exact slow_eta.snd | exact slow_DD.snd)
def ee (α x : ℝ) : ℝ := exp (-α * (x - 1))
@[fun_prop] lemma cont_ee (α) : Continuous (ee α) := by unfold ee; fun_prop
lemma ee_add (α β x) : ee (α + β) x = ee α x * ee β x := by rw [ee, ee, ee, ← exp_add]; ring_nf
lemma ee_deriv (α x) : HasDerivAt (ee α) (-α * ee α x) x :=
  (((hasDerivAt_id' x).sub_const 1).const_mul (-α)).exp.congr_deriv (by rw [ee]; ring)
lemma dec_ee {α} (h : 0 < α) : Dec fun x => ee α (xi x) := .of_exp (by fun_prop) h α fun x => by nlinarith [norm_le_xi x]

lemma pot_sq0 : Pot fun x : Space => (‖x‖⁻¹) ^ 2 := by
  refine .of (by fun_prop) fun c hc => ⟨fun x => ‖x‖⁻¹ ^ 2 * exp (-c * ‖x‖), ?_, fun x => by simp⟩
  --> c : ℝ;  hc : c > 0  ⊢ Integrable (fun x => ‖x‖⁻¹ ^ 2 * rexp (-c * ‖x‖)) volume
  rw [integrable_fun_norm_addHaar (volume : Measure Space) (f := fun r => r⁻¹ ^ 2 * exp (-c * r))]
  --> ⊢ IntegrableOn (fun y => y ^ (Module.finrank ℝ Space - 1) • (y⁻¹ ^ 2 * rexp (-c * y))) (Ioi 0) volume
  refine (exp_neg_integrableOn_Ioi 0 hc).congr_fun (fun r (hr : 0 < r) => ?_) measurableSet_Ioi
  --> r : ℝ;  hr : 0 < r
  --> ⊢ (fun x => rexp (-c * x)) r = r ^ (Module.finrank ℝ Space - 1) • (r⁻¹ ^ 2 * rexp (-c * r))
  simp; /-> ⊢ rexp (-(c * r)) = r ^ 2 * ((r ^ 2)⁻¹ * rexp (-(c * r))) -/ field_simp
lemma pot_sq (a) : Pot fun x => (rr a x)⁻¹ ^ 2 := pot_sq0.shift a
lemma pot_rr (a b) : Pot fun x => (rr a x)⁻¹ * (rr b x)⁻¹ := ((pot_sq a).add (pot_sq b)).mono (by fun_prop) fun x => by
  --> ⊢ |(rr a x)⁻¹ * (rr b x)⁻¹| ≤ (rr a x)⁻¹ ^ 2 + (rr b x)⁻¹ ^ 2
  rw [abs_le]; /-> ⊢ -((rr a x)⁻¹ ^ 2 + (rr b x)⁻¹ ^ 2) ≤ (rr a x)⁻¹ * (rr b x)⁻¹ ∧ (rr a x)⁻¹ * (rr b x)⁻¹ ≤ (rr a x)⁻¹ ^ 2 + (rr b x)⁻¹ ^ 2 -/ constructor <;> nlinarith [sq_nonneg ((rr a x)⁻¹ + (rr b x)⁻¹), sq_nonneg ((rr a x)⁻¹ - (rr b x)⁻¹)]
lemma abs_le_sq_add (t : ℝ) : |t| ≤ t ^ 2 + 1 := by nlinarith [sq_abs t, sq_nonneg (|t| - 1)]
lemma pot_r (a) : Pot fun x => (rr a x)⁻¹ := ((pot_sq a).add (Slow.const 1).pot).mono (by fun_prop) fun x => abs_le_sq_add _
lemma pot_D : Pot fun x => (DD x)⁻¹ := (pot_rr _ _).congr fun x => by rw [DD_eq, mul_inv]
lemma pot_D2 : Pot fun x => (DD x)⁻¹ ^ 2 := ((pot_sq (-ax 2)).add (pot_sq (ax 2))).mono (by fun_prop) fun x => by
  --> ⊢ |(DD x)⁻¹ ^ 2| ≤ (rr (-ax 2) x)⁻¹ ^ 2 + (rr (ax 2) x)⁻¹ ^ 2
  rw [abs_of_nonneg (sq_nonneg _), DD_eq]
  --> ⊢ (rr (-ax 2) x * rr (ax 2) x)⁻¹ ^ 2 ≤ (rr (-ax 2) x)⁻¹ ^ 2 + (rr (ax 2) x)⁻¹ ^ 2
  have h := one_le_xi x; unfold xi at h
  --> h : 1 ≤ (rr (-ax 2) x + rr (ax 2) x) / 2
  generalize rr (-ax 2) x = a, rr (ax 2) x = b at h
  --> a b : ℝ;  h : 1 ≤ (a + b) / 2  ⊢ (a * b)⁻¹ ^ 2 ≤ a⁻¹ ^ 2 + b⁻¹ ^ 2
  by_cases ha : a = 0; /-> ha : a = 0 -/ · simp [ha, sq_nonneg]
  --> ha : ¬a = 0
  by_cases hb : b = 0; /-> hb : b = 0 -/ · simp [hb, sq_nonneg]
  --> hb : ¬b = 0
  calc (a * b)⁻¹ ^ 2 = (a * b)⁻¹ ^ 2 * 1 := by ring
    _ ≤ (a * b)⁻¹ ^ 2 * (a ^ 2 + b ^ 2) := by gcongr; /-> ⊢ 1 ≤ a ^ 2 + b ^ 2 -/ nlinarith [sq_nonneg (a - b)]
    _ = _ := by field_simp; /-> ⊢ a ^ 2 + b ^ 2 = b ^ 2 + a ^ 2 -/ ring

lemma ray {h g : Space → ℝ} {S : Space → Prop} (hi : Integrable h) (hS : ∀ᵐ x, S x) (cone : ∀ (t : ℝ) x, S (t • x) → S x)
    (k : ∀ x, S x → ‖x‖ = 1 → (∀ t > 0, HasDerivAt (fun t : ℝ => g (t • x)) (t ^ 2 * h (t • x)) t) ∧ Tendsto (fun t : ℝ => g (t • x)) atTop (𝓝 0))
    (c : ContinuousAt g 0) : ∫ x, h x = -(4 * π) * g 0 := by
  have mp := (volume : Measure Space).measurePreserving_homeomorphUnitSphereProd
  --> mp : MeasurePreserving (⇑(homeomorphUnitSphereProd Space)) (Measure.comap Subtype.val volume) (volume.toSphere.prod (Measure.volumeIoiPow (Module.finrank ℝ Space - 1)))
  have sub : MeasurePreserving (Subtype.val : ({0}ᶜ : Set Space) → Space) (Measure.comap Subtype.val volume) volume := by
    simpa using measurePreserving_subtype_coe (μa := (volume : Measure Space)) (measurableSet_singleton 0).compl
  have m : MeasurePreserving (fun p : Metric.sphere (0 : Space) 1 × Ioi (0 : ℝ) => p.2.1 • p.1.1)
      ((volume : Measure Space).toSphere.prod (.volumeIoiPow 2)) volume := by
    have := sub.comp (MeasurePreserving.symm (homeomorphUnitSphereProd Space).toMeasurableEquiv mp)
    --> this : MeasurePreserving (Subtype.val ∘ ⇑(homeomorphUnitSphereProd Space).toMeasurableEquiv.symm) (volume.toSphere.prod (Measure.volumeIoiPow (Module.finrank ℝ Space - 1))) volume
    simpa [Function.comp_def] using this
  have i := m.integrable_comp_of_integrable hi
  --> i : Integrable (h ∘ fun p => ↑p.2 • ↑p.1) (volume.toSphere.prod (Measure.volumeIoiPow 2))
  rw [← m.map_eq, integral_map m.measurable.aemeasurable (m.map_eq.symm ▸ hi.1)]
  --> ⊢ ∫ (x : ↑(Metric.sphere 0 1) × ↑(Ioi 0)), h (↑x.2 • ↑x.1) ∂volume.toSphere.prod (Measure.volumeIoiPow 2) = -(4 * π) * g 0
  refine (integral_prod _ i).trans ((integral_congr_ae (g := fun _ => -g 0) ?_).trans ?_)
  --> ⊢ (fun x => ∫ (y : ↑(Ioi 0)), (h ∘ fun p => ↑p.2 • ↑p.1) (x, y) ∂Measure.volumeIoiPow 2) =ᵐ[volume.toSphere] fun x => -g 0
  · filter_upwards [i.prod_right_ae, Measure.ae_ae_of_ae_prod (m.quasiMeasurePreserving.ae hS)] with w i s
    --> w : ↑(Metric.sphere 0 1)
    --> i : Integrable (fun y => (h ∘ fun p => ↑p.2 • ↑p.1) (w, y)) (Measure.volumeIoiPow 2)
    --> s : ∀ᵐ (y : ↑(Ioi 0)) ∂Measure.volumeIoiPow 2, S (↑y • ↑w)
    --> ⊢ ∫ (y : ↑(Ioi 0)), (h ∘ fun p => ↑p.2 • ↑p.1) (w, y) ∂Measure.volumeIoiPow 2 = -g 0
    have : NeZero (Measure.volumeIoiPow 2) := ⟨fun z => by
      --> z : Measure.volumeIoiPow 2 = 0  ⊢ False
      have := Measure.volumeIoiPow_apply_Iio 2 ⟨1, by simp⟩
      --> this : (Measure.volumeIoiPow 2) (Iio ⟨1, ⋯⟩) = ENNReal.ofReal (↑⟨1, ⋯⟩ ^ (2 + 1) / (↑2 + 1))
      rw [z] at this; /-> this : 0 (Iio ⟨1, ⋯⟩) = ENNReal.ofReal (↑⟨1, ⋯⟩ ^ (2 + 1) / (↑2 + 1)) -/ norm_num at this⟩
    obtain ⟨t, s⟩ := s.exists
    --> t : ↑(Ioi 0);  s : S (↑t • ↑w)
    obtain ⟨d, l⟩ := k w (cone _ _ s) (by simp)
    --> d : ∀ t > 0, HasDerivAt (fun t => g (t • ↑w)) (t ^ 2 * h (t • ↑w)) t
    --> l : Tendsto (fun t => g (t • ↑w)) atTop (𝓝 0)
    simp only [Measure.volumeIoiPow, Function.comp] at i ⊢
    --> i : Integrable (fun y => h (↑y • ↑w)) ((Measure.comap Subtype.val volume).withDensity fun r => ENNReal.ofReal (↑r ^ 2))
    --> ⊢ (∫ (y : ↑(Ioi 0)), h (↑y • ↑w) ∂(Measure.comap Subtype.val volume).withDensity fun r => ENNReal.ofReal (↑r ^ 2)) = -g 0
    rw [integrable_withDensity_iff_integrable_smul' (by fun_prop) (.of_forall fun _ => ENNReal.ofReal_lt_top)] at i
    --> i : Integrable (fun x => (ENNReal.ofReal (↑x ^ 2)).toReal • h (↑x • ↑w)) (Measure.comap Subtype.val volume)
    rw [integral_withDensity_eq_integral_toReal_smul (by fun_prop) (.of_forall fun _ => ENNReal.ofReal_lt_top)]
    --> ⊢ ∫ (x : ↑(Ioi 0)), (ENNReal.ofReal (↑x ^ 2)).toReal • h (↑x • ↑w) ∂Measure.comap Subtype.val volume = -g 0
    simp only [ENNReal.toReal_ofReal (sq_nonneg _), smul_eq_mul] at i ⊢
    --> i : Integrable (fun x => ↑x ^ 2 * h (↑x • ↑w)) (Measure.comap Subtype.val volume)
    --> ⊢ ∫ (x : ↑(Ioi 0)), ↑x ^ 2 * h (↑x • ↑w) ∂Measure.comap Subtype.val volume = -g 0
    rw [integral_subtype_comap measurableSet_Ioi fun t : ℝ => t ^ 2 * h (t • w.1),
      integral_Ioi_of_hasDerivAt_of_tendsto (c.comp_of_eq (f := fun t : ℝ => t • w.1) (by fun_prop) (by simp)).continuousWithinAt d
        ((integrableOn_iff_comap_subtypeVal measurableSet_Ioi).2 i) l]
    --> ⊢ 0 - (g ∘ fun t => t • ↑w) 0 = -g 0
    simp
  --> ⊢ ∫ (a : ↑(Metric.sphere 0 1)), -g 0 ∂volume.toSphere = -(4 * π) * g 0
  · rw [integral_const, Measure.toSphere_real_apply_univ, Measure.real, EuclideanSpace.volume_ball_fin_three]
    --> ⊢ (↑(Module.finrank ℝ Space) * (ENNReal.ofReal 1 ^ 3 * ENNReal.ofReal (π * 4 / 3)).toReal) • -g 0 = -(4 * π) * g 0
    simp; rw [ENNReal.toReal_ofReal (by positivity)]; left; /-> ⊢ 3 * (π * 4 / 3) = 4 * π -/ ring

/-- Off the plane through the nuclei and `y`. -/
def Good (y x : Space) : Prop := x 0 * y 1 - x 1 * y 0 ≠ 0
lemma ae_lin (l : Space →L[ℝ] ℝ) (v) (h : l v ≠ 0) : ∀ᵐ x, l x ≠ 0 :=
  measure_eq_zero_iff_ae_notMem.1 (Measure.addHaar_submodule volume (LinearMap.ker l.toLinearMap)
    fun t => h (show v ∈ LinearMap.ker l.toLinearMap from t ▸ trivial))
lemma ae_off : ∀ᵐ y : Space, y 1 ≠ 0 := ae_lin (EuclideanSpace.proj 1) (ax 1) (by simp [ax])
section
variable {y x a : Space} {f g h : Space → ℝ}
lemma ae_good (hy : y 1 ≠ 0) : ∀ᵐ x, Good y x := by
  filter_upwards [ae_lin (y 1 • EuclideanSpace.proj 0 - y 0 • EuclideanSpace.proj 1) (ax 0) (by simpa [ax])] with x h k
  --> x : Space;  h : (y.ofLp 1 • EuclideanSpace.proj 0 - y.ofLp 0 • EuclideanSpace.proj 1) x ≠ 0
  --> k : x.ofLp 0 * y.ofLp 1 - x.ofLp 1 * y.ofLp 0 = 0  ⊢ False
  apply h; simp; /-> ⊢ y.ofLp 1 * x.ofLp 0 - y.ofLp 0 * x.ofLp 1 = 0 -/ linarith
lemma Good.pos (h : Good y x) (k : ¬Good y a) : 0 < rr a x := norm_sub_pos_iff.2 fun e => k (e ▸ h)
lemma badA : ¬Good y (-ax 2) := by simp [Good, ax]
lemma badB : ¬Good y (ax 2) := by simp [Good, ax]
lemma bady : ¬Good y y := by simp [Good, mul_comm]
lemma Good.r (h : Good y x) : 0 < rr y x := h.pos bady
lemma Good.A (h : Good y x) : 0 < xi x + eta x := rA_eq x ▸ h.pos badA
lemma Good.B (h : Good y x) : 0 < xi x - eta x := rB_eq x ▸ h.pos badB
lemma Good.D (h : Good y x) : 0 < DD x := DD_eq x ▸ mul_pos (h.pos badA) (h.pos badB)
lemma ae_D : ∀ᵐ x, 0 < DD x := (ae_good (y := ax 1) (by simp [ax])).mono fun _ => Good.D

lemma delta (hy : y 1 ≠ 0) (ha : ¬Good y a) (hi : Integrable h) (c : ContinuousAt g a) (l : Tendsto g (cocompact _) (𝓝 0))
    (d : ∀ x, Good y x → ∃ L : Space →L[ℝ] ℝ, HasFDerivAt g L x ∧ L (x - a) = rr a x ^ 3 * h x) : HasInt h (-(4 * π) * g a) := by
  refine ⟨hi, ?_⟩
  --> ⊢ ∫ (x : Space), h x ∂volume = -(4 * π) * g a
  rw [← integral_add_left_eq_self h a, ray (g := fun x => g (a + x)) (hi.comp_add_left a) (ae_good hy), add_zero]
  --> ⊢ ∀ (t : ℝ) (x : Space), Good y (t • x) → Good y x
  · intro t x p q; apply p; simp only [PiLp.smul_apply, smul_eq_mul]; /-> t : ℝ;  x : Space;  p : Good y (t • x);  q : x.ofLp 0 * y.ofLp 1 - x.ofLp 1 * y.ofLp 0 = 0  ⊢ t * x.ofLp 0 * y.ofLp 1 - t * x.ofLp 1 * y.ofLp 0 = 0 -/ linear_combination t * q
  --> ⊢ ∀ (x : Space), Good y x → ‖x‖ = 1 → (∀ t > 0, HasDerivAt (fun t => g (a + t • x)) (t ^ 2 * h (a + t • x)) t) ∧ Tendsto (fun t => g (a + t • x)) atTop (𝓝 0)
  · refine fun x p n => ⟨fun t ht => ?_, l.comp ?_⟩
    --> x : Space;  p : Good y x;  n : ‖x‖ = 1;  t : ℝ;  ht : t > 0
    --> ⊢ HasDerivAt (fun t => g (a + t • x)) (t ^ 2 * h (a + t • x)) t
    · obtain ⟨L, d, e⟩ := d (a + t • x) fun q => mul_ne_zero ht.ne' p (by
        --> q : (a + t • x).ofLp 0 * y.ofLp 1 - (a + t • x).ofLp 1 * y.ofLp 0 = 0
        --> ⊢ t * (x.ofLp 0 * y.ofLp 1 - x.ofLp 1 * y.ofLp 0) = 0
        simp only [PiLp.add_apply, PiLp.smul_apply, smul_eq_mul] at q; /-> q : (a.ofLp 0 + t * x.ofLp 0) * y.ofLp 1 - (a.ofLp 1 + t * x.ofLp 1) * y.ofLp 0 = 0 -/ linear_combination q - not_not.1 ha)
      --> L : Space →L[ℝ] ℝ;  d : HasFDerivAt g L (a + t • x)
      --> e : L (a + t • x - a) = rr a (a + t • x) ^ 3 * h (a + t • x)
      refine (d.comp_hasDerivAt t (((hasDerivAt_id' t).smul_const x).const_add a)).congr_deriv (mul_left_cancel₀ ht.ne' ?_)
      --> ⊢ t * L (1 • x) = t * (t ^ 2 * h (a + t • x))
      simp [rr, norm_smul, n, abs_of_pos ht] at e
      --> e : t * L x = t ^ 3 * h (a + t • x)
      rw [one_smul, e]; /-> ⊢ t ^ 3 * h (a + t • x) = t * (t ^ 2 * h (a + t • x)) -/ ring
    --> x : Space;  p : Good y x;  n : ‖x‖ = 1  ⊢ Tendsto (fun t => a + t • x) atTop (cocompact Space)
    · refine tendsto_cocompact_of_tendsto_dist_comp_atTop a ?_
      --> ⊢ Tendsto (fun y => dist (a + y • x) a) atTop atTop
      simpa [norm_smul, n] using tendsto_abs_atTop_atTop
  --> ⊢ ContinuousAt (fun x => g (a + x)) 0
  · exact c.comp_of_eq (f := fun x => a + x) (by fun_prop) (by simp)

def dr (a x : Space) : Space →L[ℝ] ℝ := (rr a x)⁻¹ • innerSL ℝ (x - a)
lemma dr_apply (a x v : Space) : dr a x v = ((x 0 - a 0) * v 0 + (x 1 - a 1) * v 1 + (x 2 - a 2) * v 2) / rr a x := by
  simp [dr, PiLp.inner_apply, Fin.sum_univ_three]; /-> ⊢ (rr a x)⁻¹ * (v.ofLp 0 * x.ofLp 0 + v.ofLp 1 * x.ofLp 1 + v.ofLp 2 * x.ofLp 2 - (v.ofLp 0 * a.ofLp 0 + v.ofLp 1 * a.ofLp 1 + v.ofLp 2 * a.ofLp 2)) = … -/ ring
lemma dr_sub (a b x) : dr a x (x - b) = (rr a x ^ 2 + rr b x ^ 2 - rr b a ^ 2) / (2 * rr a x) := by
  simp only [dr_apply, rr_sq, PiLp.sub_apply]; ring
lemma rr_deriv (h : 0 < rr a x) : HasFDerivAt (rr a) (dr a x) x := by
  have := (((hasFDerivAt_id (𝕜 := ℝ) x).sub_const a).norm_sq).sqrt (pow_pos h 2).ne'
  --> this : HasFDerivAt (fun y => √(‖id y - a‖ ^ 2)) ((1 / (2 * √(‖id x - a‖ ^ 2))) • 2 • (innerSL ℝ) (id x - a) ∘SL ContinuousLinearMap.id ℝ Space) x
  simp only [sqrt_sq (norm_nonneg _)] at this
  --> this : HasFDerivAt (fun y => ‖id y - a‖) ((1 / (2 * ‖id x - a‖)) • …) x
  refine this.congr_fderiv ?_
  --> ⊢ (1 / (2 * ‖id x - a‖)) • 2 • (innerSL ℝ) (id x - a) ∘SL ContinuousLinearMap.id ℝ Space = dr a x
  ext v; simp [dr, rr]; /-> v : Space  ⊢ ‖x - a‖⁻¹ * 2⁻¹ * (2 * (inner ℝ x v - inner ℝ a v)) = ‖x - a‖⁻¹ * (inner ℝ x v - inner ℝ a v) -/ ring
def dd (y x : Space) (p q r : ℝ) : Space →L[ℝ] ℝ := ((p + q) / 2) • dr (-ax 2) x + ((p - q) / 2) • dr (ax 2) x + r • dr y x
/-- `p`, `q` and `r` are the derivatives of `f` by `xi`, `eta` and the distance from `y`. -/
def HasD (y x : Space) (f : Space → ℝ) (p q r : ℝ) : Prop := HasFDerivAt f (dd y x p q r) x
variable {p q r p' q' r' : ℝ}
lemma HasD.const (c : ℝ) : HasD y x (fun _ => c) 0 0 0 := (hasFDerivAt_const c x).congr_fderiv (by simp [dd])
lemma Good.dxi (h : Good y x) : HasD y x xi 1 0 0 :=
  (((rr_deriv (h.pos badA)).add (rr_deriv (h.pos badB))).mul_const 2⁻¹).congr_fderiv (by unfold dd; /-> ⊢ 2⁻¹ • (dr (-ax 2) x + dr (ax 2) x) = ((1 + 0) / 2) • dr (-ax 2) x + ((1 - 0) / 2) • dr (ax 2) x + 0 • dr y x -/ module)
lemma Good.deta (h : Good y x) : HasD y x eta 0 1 0 :=
  (((rr_deriv (h.pos badA)).sub (rr_deriv (h.pos badB))).mul_const 2⁻¹).congr_fderiv (by unfold dd; /-> ⊢ 2⁻¹ • (dr (-ax 2) x - dr (ax 2) x) = ((0 + 1) / 2) • dr (-ax 2) x + ((0 - 1) / 2) • dr (ax 2) x + 0 • dr y x -/ module)
lemma Good.dr (h : Good y x) : HasD y x (rr y) 0 0 1 := (rr_deriv h.r).congr_fderiv (by simp [dd])
lemma HasD.add (h : HasD y x f p q r) (k : HasD y x g p' q' r') : HasD y x (fun x => f x + g x) (p + p') (q + q') (r + r') :=
  (HasFDerivAt.add h k).congr_fderiv (by unfold dd; /-> ⊢ ((p + q) / 2) • dr (-ax 2) x + ((p - q) / 2) • dr (ax 2) x + r • dr y x + (((p' + q') / 2) • dr (-ax 2) x + ((p' - q') / 2) • dr (ax 2) x + r' • dr y x) = ((p + p' + (q + q')) / 2) • dr (-ax 2) x + ((p + p' - (q + q')) / 2) • dr (ax 2) x + (r + r') • dr y x -/ module)
lemma HasD.mul (h : HasD y x f p q r) (k : HasD y x g p' q' r') :
    HasD y x (fun x => f x * g x) (p * g x + f x * p') (q * g x + f x * q') (r * g x + f x * r') :=
  (HasFDerivAt.mul h k).congr_fderiv (by unfold dd; /-> ⊢ f x • (((p' + q') / 2) • dr (-ax 2) x + ((p' - q') / 2) • dr (ax 2) x + r' • dr y x) + g x • (((p + q) / 2) • dr (-ax 2) x + ((p - q) / 2) • dr (ax 2) x + r • dr y x) = ((p * g x + f x * p' + (q * g x + f x * q')) / 2) • dr (-ax 2) x + ((p * g x + f x * p' - (q * g x + f x * q')) / 2) • dr (ax 2) x + (r * g x + f x * r') • dr y x -/ module)
lemma HasD.comp (h : HasD y x f p q r) {φ : ℝ → ℝ} {s : ℝ} (k : HasDerivAt φ s (f x)) :
    HasD y x (fun x => φ (f x)) (s * p) (s * q) (s * r) := (k.comp_hasFDerivAt x h).congr_fderiv (by unfold dd; /-> ⊢ s • (((p + q) / 2) • dr (-ax 2) x + ((p - q) / 2) • dr (ax 2) x + r • dr y x) = ((s * p + s * q) / 2) • dr (-ax 2) x + ((s * p - s * q) / 2) • dr (ax 2) x + (s * r) • dr y x -/ module)
lemma HasD.congr (h : HasD y x f p q r) (a : p = p') (b : q = q') (c : r = r') : HasD y x f p' q' r' := a ▸ b ▸ c ▸ h
def Gx (y x : Space) : ℝ := xi x * (xi x ^ 2 - eta x ^ 2 - xi y ^ 2 - eta y ^ 2 + rr y x ^ 2) + 2 * eta x * xi y * eta y
def Ge (y x : Space) : ℝ := eta x * (xi x ^ 2 - eta x ^ 2 + xi y ^ 2 + eta y ^ 2 - rr y x ^ 2) - 2 * xi x * xi y * eta y
lemma DD_fac (x) : DD x = (xi x + eta x) * (xi x - eta x) := by unfold DD; /-> ⊢ xi x ^ 2 - eta x ^ 2 = (xi x + eta x) * (xi x - eta x) -/ ring
lemma dd_apply (v) : dd y x p q r v = (p + q) / 2 * dr (-ax 2) x v + (p - q) / 2 * dr (ax 2) x v + r * dr y x v := rfl
lemma Good.ddA (h : Good y x) : dd y x p q r (x - -ax 2) =
    rr (-ax 2) x * ((p * (xi x ^ 2 - 1) + q * (1 - eta x ^ 2) + r * (Gx y x + Ge y x) / (2 * rr y x)) / DD x) := by
  have := h.A; have := h.B; have := h.r
  --> this✝¹ : 0 < xi x + eta x;  this✝ : 0 < xi x - eta x;  this : 0 < rr y x
  rw [dd_apply, dr_sub, dr_sub, dr_sub, rr_self, rAB]; simp only [rA_eq, rB_eq, DD_fac, Gx, Ge]; field_simp; ring
lemma Good.ddB (h : Good y x) : dd y x p q r (x - ax 2) =
    rr (ax 2) x * ((p * (xi x ^ 2 - 1) - q * (1 - eta x ^ 2) + r * (Gx y x - Ge y x) / (2 * rr y x)) / DD x) := by
  have := h.A; have := h.B; have := h.r
  --> this✝¹ : 0 < xi x + eta x;  this✝ : 0 < xi x - eta x;  this : 0 < rr y x
  rw [dd_apply, dr_sub, dr_sub, dr_sub, rr_self, rr_comm (ax 2) (-ax 2), rAB]; simp only [rA_eq, rB_eq, DD_fac, Gx, Ge]; field_simp; ring
lemma Good.ddy (h : Good y x) : dd y x p q r (x - y) = (p * Gx y x + q * Ge y x) / (2 * DD x) + r * rr y x := by
  have := h.A; have := h.B; have := h.r
  --> this✝¹ : 0 < xi x + eta x;  this✝ : 0 < xi x - eta x;  this : 0 < rr y x
  rw [dd_apply, dr_sub, dr_sub, dr_sub, rr_self, rr_comm y (-ax 2), rr_comm y (ax 2)]; simp only [rA_eq, rB_eq, DD_fac, Gx, Ge]; field_simp; ring
lemma abs_dr (a x v) : |dr a x v| ≤ ‖v‖ := by
  simp only [dr, ContinuousLinearMap.smul_apply, innerSL_apply_apply, smul_eq_mul, abs_mul, rr, abs_inv, abs_norm]
  --> ⊢ ‖x - a‖⁻¹ * |inner ℝ (x - a) v| ≤ ‖v‖
  exact inv_mul_le_of_le_mul₀ (norm_nonneg _) (norm_nonneg _) (abs_real_inner_le_norm _ _)

structure Bd (f : Space → ℝ) : Prop where
  meas : Measurable f
  bound : ∃ C, ∀ x, |f x| ≤ C
lemma Bd.congr (h : Bd f) (e : ∀ x, f x = g x) : Bd g := funext e ▸ h
lemma Bd.const (c : ℝ) : Bd fun _ => c := ⟨measurable_const, _, fun _ => le_rfl⟩
lemma Bd.add (h : Bd f) (k : Bd g) : Bd fun x => f x + g x :=
  let ⟨_, a⟩ := h.2; let ⟨_, b⟩ := k.2; ⟨h.1.add k.1, _, fun x => (abs_add_le _ _).trans (add_le_add (a x) (b x))⟩
lemma Bd.mul (h : Bd f) (k : Bd g) : Bd fun x => f x * g x :=
  let ⟨_, a⟩ := h.2; let ⟨_, b⟩ := k.2; ⟨h.1.mul k.1, _, fun x => norm_mul_le_of_le (a₁ := f x) (a₂ := g x) (a x) (b x)⟩
lemma Bd.int (h : Bd f) (k : Integrable g) : Integrable fun x => f x * g x :=
  let ⟨_, a⟩ := h.2; k.bdd_mul h.1.aestronglyMeasurable (.of_forall a)
lemma Dec.bd (h : Dec f) : Bd f := ⟨h.1.measurable, h.bound⟩
lemma bd_inv : Bd fun x => (xi x)⁻¹ := ⟨by fun_prop, 1, fun x => by
  --> ⊢ |(xi x)⁻¹| ≤ 1
  rw [abs_of_pos (inv_pos.2 (xi_pos x))]; /-> ⊢ (xi x)⁻¹ ≤ 1 -/ exact inv_le_one_of_one_le₀ (one_le_xi x)⟩
lemma bd_eta {φ : ℝ → ℝ} (h : Continuous φ) : Bd fun x => φ (eta x) :=
  let ⟨C, k⟩ := (isCompact_Icc (a := (-1 : ℝ)) (b := 1)).exists_bound_of_continuousOn h.continuousOn
  ⟨by fun_prop, C, fun x => k _ (abs_le.1 (abs_eta x))⟩
def cs (a b x : Space) : ℝ := dr a x (x - b) / rr b x
lemma bd_cs (a b) : Bd (cs a b) := ⟨by unfold cs; simp only [dr_sub]; fun_prop, 1, fun x => by
  --> ⊢ |cs a b x| ≤ 1
  rw [cs, abs_div]; /-> ⊢ |(dr a x) (x - b)| / |rr b x| ≤ 1 -/ exact div_le_one_of_le₀ ((abs_dr _ _ _).trans (le_abs_self _)) (abs_nonneg _)⟩
lemma bd_ratio (a) : Bd fun x => xi x - rr a x := ⟨by fun_prop, xi a, fun x => by
  --> ⊢ |xi x - rr a x| ≤ xi a
  unfold xi; rw [abs_le]
  --> ⊢ -((rr (-ax 2) a + rr (ax 2) a) / 2) ≤ (rr (-ax 2) x + rr (ax 2) x) / 2 - rr a x ∧ (rr (-ax 2) x + rr (ax 2) x) / 2 - rr a x ≤ (rr (-ax 2) a + rr (ax 2) a) / 2
  constructor <;> linarith [rr_tri (-ax 2) x a, rr_tri (ax 2) x a, rr_tri a x (-ax 2), rr_tri a x (ax 2), rr_comm x a,
    rr_comm x (ax 2), rr_comm x (-ax 2), rr_comm a (ax 2), rr_comm a (-ax 2)]⟩
lemma Bd.lim (h : Bd f) (k : Tendsto g (cocompact _) (𝓝 0)) : Tendsto (fun x => f x * g x) (cocompact _) (𝓝 0) :=
  let ⟨C, a⟩ := h.2; bdd_le_mul_tendsto_zero' C (.of_forall a) k
lemma rr_top (a) : Tendsto (rr a) (cocompact _) atTop := tendsto_dist_right_cocompact_atTop a
lemma xi_top : Tendsto xi (cocompact _) atTop := tendsto_atTop_mono norm_le_xi tendsto_norm_cocompact_atTop
lemma int_far0 (a) : Integrable fun x => (rr a x)⁻¹ ^ 2 * (xi x)⁻¹ ^ 2 := by
  have i : Integrable fun x : Space => ‖x‖⁻¹ ^ 2 * (1 + ‖x‖ ^ 2)⁻¹ := by
    rw [integrable_fun_norm_addHaar (volume : Measure Space) (f := fun r => r⁻¹ ^ 2 * (1 + r ^ 2)⁻¹)]
    --> ⊢ IntegrableOn (fun y => y ^ (Module.finrank ℝ Space - 1) • (y⁻¹ ^ 2 * (1 + y ^ 2)⁻¹)) (Ioi 0) volume
    refine integrable_inv_one_add_sq.integrableOn.congr_fun (fun r (hr : 0 < r) => ?_) measurableSet_Ioi
    --> r : ℝ;  hr : 0 < r
    --> ⊢ (fun x => (1 + x ^ 2)⁻¹) r = r ^ (Module.finrank ℝ Space - 1) • (r⁻¹ ^ 2 * (1 + r ^ 2)⁻¹)
    simp; /-> ⊢ (1 + r ^ 2)⁻¹ = r ^ 2 * ((r ^ 2)⁻¹ * (1 + r ^ 2)⁻¹) -/ field_simp
  have b := ((bd_ratio a).mul bd_inv).add (.const (-1))
  --> b : Bd fun x => (xi x - rr a x) * (xi x)⁻¹ + -1
  refine (((b.mul b).add (bd_inv.mul bd_inv)).int (i.comp_sub_right a)).congr (.of_forall fun x => ?_)
  --> x : Space
  --> ⊢ (fun x => (((xi x - rr a x) * (xi x)⁻¹ + -1) * ((xi x - rr a x) * (xi x)⁻¹ + -1) + (xi x)⁻¹ * (xi x)⁻¹) * (‖x - a‖⁻¹ ^ 2 * (1 + ‖x - a‖ ^ 2)⁻¹)) x = … x
  have := xi_pos x
  --> this : 0 < xi x
  simp only [rr]; generalize ‖x - a‖⁻¹ = s; field_simp; /-> s : ℝ  ⊢ ((xi x - ‖x - a‖ + -xi x) ^ 2 + 1) * s ^ 2 = s ^ 2 * (1 + ‖x - a‖ ^ 2) -/ ring
lemma int_far (a b) : Integrable fun x => (rr a x)⁻¹ * (rr b x)⁻¹ * (xi x)⁻¹ ^ 2 :=
  ((int_far0 a).add (int_far0 b)).mono' (Measurable.aestronglyMeasurable (by fun_prop)) (.of_forall fun x => by
    --> ⊢ ‖(rr a x)⁻¹ * (rr b x)⁻¹ * (xi x)⁻¹ ^ 2‖ ≤ ((fun x => (rr a x)⁻¹ ^ 2 * (xi x)⁻¹ ^ 2) + fun x => (rr b x)⁻¹ ^ 2 * (xi x)⁻¹ ^ 2) x
    rw [Pi.add_apply, ← add_mul, norm_mul, norm_of_nonneg (sq_nonneg _)]; gcongr
    --> ⊢ ‖(rr a x)⁻¹ * (rr b x)⁻¹‖ ≤ (rr a x)⁻¹ ^ 2 + (rr b x)⁻¹ ^ 2
    rw [norm_eq_abs, abs_le]; constructor <;> nlinarith [sq_nonneg ((rr a x)⁻¹ + (rr b x)⁻¹), sq_nonneg ((rr a x)⁻¹ - (rr b x)⁻¹)])

/-- A function with its three partial derivatives. -/
structure Reg (y : Space) (f f1 f2 f3 : Space → ℝ) : Prop where
  cont : Continuous f
  d : ∀ x, Good y x → HasD y x f (f1 x) (f2 x) (f3 x)
variable {f1 f2 f3 : Space → ℝ}
lemma Reg.delta (k : Reg y f f1 f2 f3) (hy : y 1 ≠ 0) (b0 : Bd fun x => xi x * f x) (b1 : Bd fun x => xi x ^ 2 * f1 x)
    (b2 : Bd fun x => xi x ^ 2 * f2 x) (b3 : Bd fun x => xi x ^ 2 * f3 x) :
    HasInt (fun x => ((f1 x * Gx y x + f2 x * Ge y x) / (2 * DD x) + f3 x * rr y x) / rr y x ^ 3) (-(4 * π) * f y) := by
  refine H2.delta hy bady ?_ k.1.continuousAt ((b0.lim xi_top.inv_tendsto_atTop).congr fun x => ?_) fun x h => ⟨_, k.2 x h, ?_⟩
  --> ⊢ Integrable (fun x => ((f1 x * Gx y x + f2 x * Ge y x) / (2 * DD x) + f3 x * rr y x) / rr y x ^ 3) volume
  · refine (((((b1.add b2).mul (bd_cs (-ax 2) y)).add ((b1.add (b2.mul (.const (-1)))).mul (bd_cs (ax 2) y))).mul (.const 2⁻¹)).add
      (b3.mul (bd_cs y y))).int (int_far0 y) |>.congr ((ae_good hy).mono fun x h => ?_)
    --> x : Space;  h : Good y x
    --> ⊢ (fun x => (((xi x ^ 2 * f1 x + xi x ^ 2 * f2 x) * cs (-ax 2) y x + (xi x ^ 2 * f1 x + xi x ^ 2 * f2 x * -1) * cs (ax 2) y x) * 2⁻¹ + xi x ^ 2 * f3 x * cs y y x) * ((rr y x)⁻¹ ^ 2 * (xi x)⁻¹ ^ 2)) x = … x
    have := h.r; have := xi_pos x
    --> this✝ : 0 < rr y x;  this : 0 < xi x
    simp only [← h.ddy, dd_apply, cs]; field_simp; /-> ⊢ (f1 x + f2 x) * (dr (-ax 2) x) (x - y) + (f1 x + -f2 x) * (dr (ax 2) x) (x - y) + 2 * f3 x * (dr y x) (x - y) = (f1 x + f2 x) * (dr (-ax 2) x) (x - y) + (dr (ax 2) x) (x - y) * (f1 x - f2 x) + 2 * f3 x * (dr y x) (x - y) -/ ring
  --> x : Space  ⊢ xi x * f x * xi⁻¹ x = f x
  · have := xi_pos x; simp only [Pi.inv_apply]; /-> this : 0 < xi x  ⊢ xi x * f x * (xi x)⁻¹ = f x -/ field_simp
  --> x : Space;  h : Good y x  ⊢ (dd y x (f1 x) (f2 x) (f3 x)) (x - y) = rr y x ^ 3 * (… / rr y x ^ 3)
  · have := h.r; rw [h.ddy]; /-> this : 0 < rr y x  ⊢ … + f3 x * rr y x = rr y x ^ 3 * (((f1 x * Gx y x + f2 x * Ge y x) / (2 * DD x) + f3 x * rr y x) / rr y x ^ 3) -/ field_simp
lemma Reg.div (k : Reg y f f1 f2 f3) (hy : y 1 ≠ 0) (b0 : Bd fun x => xi x ^ 2 * f x) (b1 : Bd fun x => xi x * (xi x ^ 2 - 1) * f1 x)
    (b2 : Bd fun x => xi x * f2 x) (b3 : Bd fun x => xi x ^ 2 * rr y x * f3 x) :
    HasInt (fun x => (f1 x * (xi x ^ 2 - 1) + 2 * xi x * f x + (f3 x - f x / rr y x) * Gx y x / (2 * rr y x)) / (DD x * rr y x)) 0 ∧
    HasInt (fun x => (f2 x * (1 - eta x ^ 2) - 2 * eta x * f x + (f3 x - f x / rr y x) * Ge y x / (2 * rr y x)) / (DD x * rr y x)) 0 := by
  have key (a : Space) (s : ℝ) (ha : ¬Good y a) (a1 : a 1 = 0) (e : ∀ x, Good y x → (xi x - s * eta x) = DD x / rr a x)
      (d : ∀ x, Good y x → ∀ p q r, dd y x p q r (x - a) = rr a x * ((p * (xi x ^ 2 - 1) + s * q * (1 - eta x ^ 2) + r * (Gx y x + s * Ge y x) / (2 * rr y x)) / DD x)) :
      HasInt (fun x => (f1 x * (xi x ^ 2 - 1) + s * f2 x * (1 - eta x ^ 2) + 2 * (xi x - s * eta x) * f x +
        (f3 x - f x / rr y x) * (Gx y x + s * Ge y x) / (2 * rr y x)) / (DD x * rr y x)) 0 := by
    have := k.1
    --> this : Continuous f
    refine (H2.delta (g := fun x => rr a x ^ 2 * (f x * (rr y x)⁻¹)) hy ha ?_ ?_ ?_ fun x h => ?_).congr (fun _ => rfl) (by simp [rr_self])
    --> ⊢ Integrable … volume
    · have i1 := (b1.add (b2.mul (bd_eta (φ := fun t => s * (1 - t ^ 2)) (by fun_prop)))).int (((int_far (-ax 2) y).add (int_far (ax 2) y)).div_const 2)
      --> i1 : Integrable (fun x => (xi x * (xi x ^ 2 - 1) * f1 x + xi x * f2 x * (s * (1 - eta x ^ 2))) * (((fun x => (rr (-ax 2) x)⁻¹ * (rr y x)⁻¹ * (xi x)⁻¹ ^ 2) + fun x => (rr (ax 2) x)⁻¹ * (rr y x)⁻¹ * (xi x)⁻¹ ^ 2) x / 2)) volume
      have i2 := (b0.int (int_far a y)).const_mul 2
      --> i2 : Integrable (fun x => 2 * (xi x ^ 2 * f x * ((rr a x)⁻¹ * (rr y x)⁻¹ * (xi x)⁻¹ ^ 2))) volume
      have i3 := ((b3.add (b0.mul (.const (-1)))).mul (bd_cs y a)).int (int_far0 y)
      --> i3 : Integrable (fun x => (xi x ^ 2 * rr y x * f3 x + xi x ^ 2 * f x * -1) * cs y a x * ((rr y x)⁻¹ ^ 2 * (xi x)⁻¹ ^ 2)) volume
      refine ((i1.add i2).add i3).congr ((ae_good hy).mono fun x h => ?_)
      --> x : Space;  h : Good y x
      --> ⊢ (((fun x => (xi x * (xi x ^ 2 - 1) * f1 x + xi x * f2 x * (s * (1 - eta x ^ 2))) * (((fun x => (rr (-ax 2) x)⁻¹ * (rr y x)⁻¹ * (xi x)⁻¹ ^ 2) + fun x => (rr (ax 2) x)⁻¹ * (rr y x)⁻¹ * (xi x)⁻¹ ^ 2) x / 2)) + fun x => 2 * (xi x ^ 2 * f x * ((rr a x)⁻¹ * (rr y x)⁻¹ * (xi x)⁻¹ ^ 2))) + fun x => (xi x ^ 2 * rr y x * f3 x + xi x ^ 2 * f x * -1) * cs y a x * ((rr y x)⁻¹ ^ 2 * (xi x)⁻¹ ^ 2)) x = … x
      have := h.r; have := xi_pos x; have := h.A; have := h.B; have := h.pos ha
      --> this✝³ : 0 < rr y x;  this✝² : 0 < xi x;  this✝¹ : 0 < xi x + eta x;  this✝ : 0 < xi x - eta x
      --> this : 0 < rr a x
      have c : H2.dr y x (x - a) = dd y x 0 0 1 (x - a) := by simp [dd]
      simp only [Pi.add_apply, cs, c, d x h, e x h, DD_fac, rA_eq, rB_eq]; field_simp; ring
    --> ⊢ ContinuousAt (fun x => rr a x ^ 2 * (f x * (rr y x)⁻¹)) a
    · have : rr y a ≠ 0 := (norm_sub_pos_iff.2 fun e : a = y => hy (e ▸ a1)).ne'
      fun_prop (disch := assumption)
    --> ⊢ Tendsto (fun x => rr a x ^ 2 * (f x * (rr y x)⁻¹)) (cocompact Space) (𝓝 0)
    · have b := ((bd_ratio a).mul bd_inv).add (.const (-1))
      --> b : Bd fun x => (xi x - rr a x) * (xi x)⁻¹ + -1
      refine (((b.mul b).mul b0).lim (rr_top y).inv_tendsto_atTop).congr fun x => ?_
      --> x : Space
      --> ⊢ ((xi x - rr a x) * (xi x)⁻¹ + -1) * ((xi x - rr a x) * (xi x)⁻¹ + -1) * (xi x ^ 2 * f x) * (rr y)⁻¹ x = rr a x ^ 2 * (f x * (rr y x)⁻¹)
      have := xi_pos x; simp only [Pi.inv_apply]; generalize (rr y x)⁻¹ = s; field_simp; /-> e : ∀ (x : Space), Good y x → xi x - s✝ * eta x = DD x / rr a x;  d : ∀ (x : Space), Good y x → ∀ (p q r : ℝ), (dd y x p q r) (x - a) = rr a x * ((p * (xi x ^ 2 - 1) + s✝ * q * (1 - eta x ^ 2) + r * (Gx y x + s✝ * Ge y x) / (2 * rr y x)) / DD x);  this : 0 < xi x  ⊢ (xi x - rr a x + -xi x) ^ 2 * f x * s = rr a x ^ 2 * f x * s -/ ring
    --> x : Space;  h : Good y x
    --> ⊢ ∃ L, HasFDerivAt (fun x => rr a x ^ 2 * (f x * (rr y x)⁻¹)) L x ∧ L (x - a) = rr a x ^ 3 * (… / (DD x * rr y x))
    · have D := ((rr_deriv (h.pos ha)).pow 2).fun_mul ((k.2 x h).mul (h.dr.comp (hasDerivAt_inv h.r.ne')))
      --> D : HasFDerivAt (fun i => rr a i ^ 2 * (f i * (rr y i)⁻¹)) (rr a x ^ 2 • dd y x (f1 x * (rr y x)⁻¹ + f x * (-(rr y x ^ 2)⁻¹ * 0)) (f2 x * (rr y x)⁻¹ + f x * (-(rr y x ^ 2)⁻¹ * 0)) (f3 x * (rr y x)⁻¹ + f x * (-(rr y x ^ 2)⁻¹ * 1)) + (f x * (rr y x)⁻¹) • (2 • rr a x ^ (2 - 1)) • dr a x) x
      refine ⟨_, D, ?_⟩
      --> ⊢ (rr a x ^ 2 • dd y x (f1 x * (rr y x)⁻¹ + f x * (-(rr y x ^ 2)⁻¹ * 0)) (f2 x * (rr y x)⁻¹ + f x * (-(rr y x ^ 2)⁻¹ * 0)) (f3 x * (rr y x)⁻¹ + f x * (-(rr y x ^ 2)⁻¹ * 1)) + (f x * (rr y x)⁻¹) • (2 • rr a x ^ (2 - 1)) • dr a x) (x - a) = …
      have := h.r; have := h.D; have := h.pos ha
      --> this✝¹ : 0 < rr y x;  this✝ : 0 < DD x;  this : 0 < rr a x
      simp only [ContinuousLinearMap.add_apply, ContinuousLinearMap.smul_apply, d x h, e x h, dr_sub, rr_self, smul_eq_mul, nsmul_eq_mul]
      --> ⊢ rr a x ^ 2 * (rr a x * ((… * (xi x ^ 2 - 1) + s * … * (1 - eta x ^ 2) + … * (Gx y x + s * Ge y x) / (2 * rr y x)) / DD x)) + f x * (rr y x)⁻¹ * (↑2 * rr a x ^ (2 - 1) * ((rr a x ^ 2 + rr a x ^ 2 - 0 ^ 2) / (2 * rr a x))) = rr a x ^ 3 * ((… + 2 * (DD x / rr a x) * f x + …) / (DD x * rr y x))
      field_simp; ring
  have A := key _ 1 badA (by simp [ax]) (fun x h => by have := h.A; rw [DD_fac, rA_eq]; field_simp) fun x h p q r => by rw [h.ddA]; /-> x : Space;  h : Good y x;  p q r : ℝ  ⊢ rr (-ax 2) x * ((p * (xi x ^ 2 - 1) + q * (1 - eta x ^ 2) + r * (Gx y x + Ge y x) / (2 * rr y x)) / DD x) = rr (-ax 2) x * ((p * (xi x ^ 2 - 1) + 1 * q * (1 - eta x ^ 2) + r * (Gx y x + 1 * Ge y x) / (2 * rr y x)) / DD x) -/ ring
  --> A : HasInt (fun x => (f1 x * (xi x ^ 2 - 1) + 1 * f2 x * (1 - eta x ^ 2) + 2 * (xi x - 1 * eta x) * f x + (f3 x - f x / rr y x) * (Gx y x + 1 * Ge y x) / (2 * rr y x)) / (DD x * rr y x)) 0 volume
  have B := key _ (-1) badB (by simp [ax]) (fun x h => by have := h.B; rw [DD_fac, rB_eq]; field_simp; ring) fun x h p q r => by rw [h.ddB]; /-> x : Space;  h : Good y x;  p q r : ℝ  ⊢ rr (ax 2) x * ((p * (xi x ^ 2 - 1) - q * (1 - eta x ^ 2) + r * (Gx y x - Ge y x) / (2 * rr y x)) / DD x) = rr (ax 2) x * ((p * (xi x ^ 2 - 1) + -1 * q * (1 - eta x ^ 2) + r * (Gx y x + -1 * Ge y x) / (2 * rr y x)) / DD x) -/ ring
  --> B : HasInt (fun x => (f1 x * (xi x ^ 2 - 1) + -1 * f2 x * (1 - eta x ^ 2) + 2 * (xi x - -1 * eta x) * f x + (f3 x - f x / rr y x) * (Gx y x + -1 * Ge y x) / (2 * rr y x)) / (DD x * rr y x)) 0 volume
  exact ⟨((A.add B).mul 2⁻¹).congr (fun x => by ring) (by simp), ((A.sub B).mul 2⁻¹).congr (fun x => by ring) (by simp)⟩

structure Reg1 (y : Space) (f f1 f2 f3 : Space → ℝ) : Prop where
  d : ∀ x, Good y x → HasD y x f (f1 x) (f2 x) (f3 x)
  c0 : Continuous f := by fun_prop
  c1 : Continuous f1 := by fun_prop
  c2 : Continuous f2 := by fun_prop
  c3 : Continuous f3 := by fun_prop
lemma Reg1.parts (k : Reg1 y f f1 f2 f3) (hy : y 1 ≠ 0) {u : Space → ℝ} (hu : Test u) (ha : ¬Good y a) :
    HasInt (fun x => (f x * fderiv ℝ u x (x - a) + (dd y x (f1 x) (f2 x) (f3 x) (x - a) + 2 * f x) * u x) / rr a x) 0 := by
  obtain ⟨d, c0, c1, c2, c3⟩ := k
  --> d : ∀ (x : Space), Good y x → HasD y x f (f1 x) (f2 x) (f3 x);  c0 : Continuous f;  c1 : Continuous f1
  --> c2 : Continuous f2;  c3 : Continuous f3
  have := hu.cont
  --> this : Continuous u
  have D {g : Space → ℝ} (c : Continuous g) : Dec fun x => g x * u x := .of_compact (c.mul hu.cont) hu.2.mul_left
  have sp : HasCompactSupport fun x => rr a x ^ 2 * f x * u x := hu.2.mul_left (f := fun x => rr a x ^ 2 * f x)
  rw [show (0 : ℝ) = -(4 * π) * (rr a a ^ 2 * f a * u a) by simp [rr_self]]
  --> ⊢ HasInt … (-(4 * π) * (rr a a ^ 2 * f a * u a)) volume
  refine delta (g := fun x => rr a x ^ 2 * f x * u x) hy ha ?_ (Continuous.continuousAt (by fun_prop)) sp.is_zero_at_infty fun x h => ?_
  --> ⊢ Integrable … volume
  · have := hu.1.continuous_fderiv (by simp)
    --> this : Continuous (fderiv ℝ u)
    have i0 := (pot_r a).2 ((Dec.of_compact (f := fun x => f x * fderiv ℝ u x (x - a)) (by fun_prop)
      ((hu.2.fderiv ℝ).mono fun x p q => p (by simp [q]))).add (D (c0.add c0)))
    --> i0 : Integrable (fun x => (rr a x)⁻¹ * (f x * (fderiv ℝ u x) (x - a) + (f + f) x * u x)) volume
    refine (((i0.add ((bd_cs (-ax 2) a).int (D ((c1.add c2).div_const 2)).int)).add ((bd_cs (ax 2) a).int (D ((c1.sub c2).div_const 2)).int)).add
      ((bd_cs y a).int (D c3).int)).congr (.of_forall fun x => ?_)
    --> x : Space
    --> ⊢ ((((fun x => (rr a x)⁻¹ * (f x * (fderiv ℝ u x) (x - a) + (f + f) x * u x)) + fun x => cs (-ax 2) a x * ((f1 + f2) x / 2 * u x)) + fun x => cs (ax 2) a x * ((f1 - f2) x / 2 * u x)) + fun x => cs y a x * (f3 x * u x)) x = … x
    simp only [Pi.add_apply, Pi.sub_apply, cs, dd_apply]; /-> ⊢ (rr a x)⁻¹ * (f x * (fderiv ℝ u x) (x - a) + (f x + f x) * u x) + (dr (-ax 2) x) (x - a) / rr a x * ((f1 x + f2 x) / 2 * u x) + (dr (ax 2) x) (x - a) / rr a x * ((f1 x - f2 x) / 2 * u x) + (dr y x) (x - a) / rr a x * (f3 x * u x) = (f x * (fderiv ℝ u x) (x - a) + ((f1 x + f2 x) / 2 * (dr (-ax 2) x) (x - a) + (f1 x - f2 x) / 2 * (dr (ax 2) x) (x - a) + f3 x * (dr y x) (x - a) + 2 * f x) * u x) / rr a x -/ ring
  --> x : Space;  h : Good y x
  --> ⊢ ∃ L, HasFDerivAt (fun x => rr a x ^ 2 * f x * u x) L x ∧ L (x - a) = rr a x ^ 3 * (… / rr a x)
  · have D := (((rr_deriv (h.pos ha)).pow 2).fun_mul (d x h)).fun_mul (hu.diff x).hasFDerivAt
    --> D : HasFDerivAt (fun i => rr a i ^ 2 * f i * u i) ((rr a x ^ 2 * f x) • fderiv ℝ u x + u x • (rr a x ^ 2 • dd y x (f1 x) (f2 x) (f3 x) + f x • (2 • rr a x ^ (2 - 1)) • dr a x)) x
    refine ⟨_, D, ?_⟩
    --> ⊢ ((rr a x ^ 2 * f x) • fderiv ℝ u x + u x • (rr a x ^ 2 • dd y x (f1 x) (f2 x) (f3 x) + f x • (2 • rr a x ^ (2 - 1)) • dr a x)) (x - a) = …
    have := h.pos ha
    --> this : 0 < rr a x
    simp only [ContinuousLinearMap.add_apply, ContinuousLinearMap.smul_apply, dr_sub, rr_self, smul_eq_mul, nsmul_eq_mul, Pi.mul_apply]
    --> ⊢ rr a x ^ 2 * f x * (fderiv ℝ u x) (x - a) + u x * (rr a x ^ 2 * … + f x * (↑2 * rr a x ^ (2 - 1) * ((rr a x ^ 2 + rr a x ^ 2 - 0 ^ 2) / (2 * rr a x)))) = rr a x ^ 3 * ((f x * (fderiv ℝ u x) (x - a) + ((dd y x (f1 x) (f2 x) (f3 x)) (x - a) + 2 * f x) * u x) / rr a x)
    field_simp; /-> ⊢ rr a x ^ 3 * f x * (fderiv ℝ u x) (x - a) * 2 + u x * (rr a x ^ 3 * … * 2 + f x * ↑2 * rr a x ^ (2 - 1) * (rr a x ^ 2 * (1 + 1) - 0 ^ 2)) = rr a x ^ 3 * 2 * (f x * (fderiv ℝ u x) (x - a) + u x * (… + f x * 2)) -/ ring
/-- `g` is the weak Laplacian of `f`. -/
def WL (f g : Space → ℝ) : Prop := ∀ u, Test u → HasInt (fun x => ∑ k, fderiv ℝ f x (ax k) * fderiv ℝ u x (ax k) + g x * u x) 0
lemma weak_lap {f11 f12 f13 f22 f23 f33 : Space → ℝ} (hy : y 1 ≠ 0) (d : ∀ x, Good y x → HasD y x f (f1 x) (f2 x) (f3 x))
    (k1 : Reg1 y f1 f11 f12 f13) (k2 : Reg1 y f2 f12 f22 f23) (k3 : Reg1 y f3 f13 f23 f33)
    (e : ∀ x, Good y x → g x = ((xi x ^ 2 - 1) * f11 x + 2 * xi x * f1 x + (1 - eta x ^ 2) * f22 x - 2 * eta x * f2 x +
      (f13 x * Gx y x + f23 x * Ge y x) / rr y x) / DD x + f33 x + 2 * f3 x / rr y x) : WL f g := fun u hu => by
  --> ⊢ HasInt (fun x => ∑ k, (fderiv ℝ f x) (ax k) * (fderiv ℝ u x) (ax k) + g x * u x) 0 volume
  refine ((((((k1.parts hy hu badA).add (k2.parts hy hu badA)).add (k1.parts hy hu badB)).sub (k2.parts hy hu badB)).mul 2⁻¹).add
    (k3.parts hy hu bady)).ae ((ae_good hy).mono fun x h => ?_) (by simp)
  --> x : Space;  h : Good y x  ⊢ (long)
  have l (a : Space) : ∑ k, H2.dr a x (ax k) * fderiv ℝ u x (ax k) = fderiv ℝ u x (x - a) / rr a x := by
    have : x - a = ∑ k, (x k - a k) • ax k := by ext k; /-> k : Fin 3  ⊢ (x - a).ofLp k = (∑ k, (x.ofLp k - a.ofLp k) • ax k).ofLp k -/ fin_cases k <;> simp [ax, Fin.sum_univ_three]
    rw [this, map_sum]; simp only [map_smul, dr_apply, Fin.sum_univ_three]; simp [ax]; ring
  have := h.r; have := h.A; have := h.B
  --> this✝¹ : 0 < rr y x;  this✝ : 0 < xi x + eta x;  this : 0 < xi x - eta x  ⊢ (long)
  rw [HasFDerivAt.fderiv (d x h), e x h, h.ddA, h.ddA, h.ddB, h.ddB, h.ddy]
  simp only [dd_apply, add_mul, Finset.sum_add_distrib, mul_assoc, ← Finset.mul_sum, l, rA_eq, rB_eq, DD_fac]
  field_simp; ring
end

/-! Changes of variables, and integrals over `xi`. -/
def cy (φ : ℝ) (p : ℝ × ℝ) : Space := (p.2 * cos φ) • ax 0 + (p.2 * sin φ) • ax 1 + p.1 • ax 2
lemma lint_cyl {f : Space → ENNReal} (m : Measurable f) :
    ∫⁻ x, f x = ∫⁻ φ in Ioo (-π) π, ∫⁻ p : ℝ × ℝ, .ofReal p.2 * f (cy φ p) := by
  have mp : MeasurePreserving (fun p : ℝ × ℝ × ℝ => p.2.1 • ax 0 + p.2.2 • ax 1 + p.1 • ax 2) := by
    have := (PiLp.volume_preserving_toLp (Fin 3)).comp ((volume_preserving_piFinSuccAbove (fun _ : Fin 3 => ℝ) 2).symm.comp
      ((MeasurePreserving.id (volume : Measure ℝ)).prod (volume_preserving_finTwoArrow ℝ).symm))
    --> this : MeasurePreserving (WithLp.toLp 2 ∘ ⇑(MeasurableEquiv.piFinSuccAbove (fun x => ℝ) 2).symm ∘ Prod.map id ⇑MeasurableEquiv.finTwoArrow.symm) (volume.prod volume) volume
    convert! this using 1
    --> ⊢ … = WithLp.toLp 2 ∘ ⇑(MeasurableEquiv.piFinSuccAbove (fun x => ℝ) 2).symm ∘ Prod.map id ⇑MeasurableEquiv.finTwoArrow.symm
    ext p k; /-> p : ℝ × ℝ × ℝ;  k : Fin 3  ⊢ (p.2.1 • ax 0 + p.2.2 • ax 1 + p.1 • ax 2).ofLp k = ((WithLp.toLp 2 ∘ …) p).ofLp k -/ fin_cases k <;> simp [ax] <;> rfl
  rw [← mp.lintegral_comp m, Measure.volume_eq_prod, lintegral_prod _ (by fun_prop)]
  --> ⊢ ∫⁻ (x : ℝ) (y : ℝ × ℝ), f ((x, y).2.1 • ax 0 + (x, y).2.2 • ax 1 + (x, y).1 • ax 2) = …
  trans ∫⁻ z, ∫⁻ φ in Ioo (-π) π, ∫⁻ r, .ofReal r * f (cy φ (z, r))
  --> ⊢ … = ∫⁻ (z : ℝ), ∫⁻ (φ : ℝ) in Ioo (-π) π, ∫⁻ (r : ℝ), ENNReal.ofReal r * f (cy φ (z, r))
  · refine lintegral_congr fun z => ?_
    --> z : ℝ  ⊢ ∫⁻ (y : ℝ × ℝ), f ((z, y).2.1 • ax 0 + (z, y).2.2 • ax 1 + (z, y).1 • ax 2) = …
    rw [← lintegral_comp_polarCoord_symm, polarCoord_target, Measure.volume_eq_prod, ← Measure.prod_restrict]
    --> ⊢ ∫⁻ (p : ℝ × ℝ), ENNReal.ofReal p.1 • f ((z, ↑polarCoord.symm p).2.1 • ax 0 + (z, ↑polarCoord.symm p).2.2 • ax 1 + (z, ↑polarCoord.symm p).1 • ax 2) ∂(volume.restrict (Ioi 0)).prod (volume.restrict (Ioo (-π) π)) = …
    simp only [polarCoord_symm_apply, smul_eq_mul]
    --> ⊢ ∫⁻ (p : ℝ × ℝ), ENNReal.ofReal p.1 * f ((p.1 * cos p.2) • ax 0 + (p.1 * sin p.2) • ax 1 + z • ax 2) ∂… = …
    rw [lintegral_prod_symm _ (by fun_prop)]
    --> ⊢ ∫⁻ (y : ℝ) in Ioo (-π) π, ∫⁻ (x : ℝ) in Ioi 0, ENNReal.ofReal (x, y).1 * f (((x, y).1 * cos (x, y).2) • ax 0 + ((x, y).1 * sin (x, y).2) • ax 1 + z • ax 2) = …
    refine lintegral_congr fun φ => setLIntegral_eq_of_support_subset fun r h => ?_
    --> φ r : ℝ
    --> h : r ∈ Function.support fun x => ENNReal.ofReal (x, φ).1 * f (((x, φ).1 * cos (x, φ).2) • ax 0 + ((x, φ).1 * sin (x, φ).2) • ax 1 + z • ax 2)
    --> ⊢ r ∈ Ioi 0
    simpa using left_ne_zero_of_mul h
  --> ⊢ ∫⁻ (z : ℝ), ∫⁻ (φ : ℝ) in Ioo (-π) π, ∫⁻ (r : ℝ), ENNReal.ofReal r * f (cy φ (z, r)) = …
  · rw [lintegral_lintegral_swap]
    --> ⊢ ∫⁻ (y : ℝ) in Ioo (-π) π, ∫⁻ (x : ℝ) (r : ℝ), ENNReal.ofReal r * f (cy y (x, r)) = …
    · exact lintegral_congr fun φ => (lintegral_prod (fun p : ℝ × ℝ => .ofReal p.2 * f (cy φ p)) (by unfold cy; fun_prop)).symm
    --> ⊢ AEMeasurable (Function.uncurry fun z φ => …) (volume.prod (volume.restrict (Ioo (-π) π)))
    · exact (Measurable.lintegral_prod_right' (ν := volume) (f := fun p : (ℝ × ℝ) × ℝ => .ofReal p.2 * f (cy p.1.2 (p.1.1, p.2))) (by unfold cy; fun_prop)).aemeasurable
lemma transfer {P : Type*} [MeasurableSpace P] {μ : Measure P} {Φ : P → Space} {J : P → ℝ} (mΦ : Measurable Φ) (mJ : Measurable J)
    (J0 : ∀ᵐ p ∂μ, 0 ≤ J p) (h : ∀ F : Space → ENNReal, Measurable F → ∫⁻ x, F x = ∫⁻ p, .ofReal (J p) * F (Φ p) ∂μ)
    {f : Space → ℝ} (m : Measurable f) (v : ℝ) : HasInt f v ↔ HasInt (fun p => J p * f (Φ p)) v μ := by
  have e : (volume : Measure Space) = (μ.withDensity fun p => .ofReal (J p)).map Φ := Measure.ext_of_lintegral _ fun F k => by
    --> F : Space → ENNReal;  k : Measurable F
    --> ⊢ ∫⁻ (a : Space), F a = ∫⁻ (a : Space), F a ∂Measure.map Φ (μ.withDensity fun p => ENNReal.ofReal (J p))
    rw [h F k, lintegral_map k mΦ, lintegral_withDensity_eq_lintegral_mul _ (by fun_prop) (by fun_prop)]; /-> ⊢ ∫⁻ (p : P), ENNReal.ofReal (J p) * F (Φ p) ∂μ = ∫⁻ (a : P), ((fun p => ENNReal.ofReal (J p)) * fun a => F (Φ a)) a ∂μ -/ rfl
  have a : (fun p => (ENNReal.ofReal (J p)).toReal • f (Φ p)) =ᵐ[μ] fun p => J p * f (Φ p) := J0.mono fun p h => by simp [h]
  unfold HasInt
  --> ⊢ Integrable f volume ∧ ∫ (x : Space), f x ∂volume = v ↔ Integrable (fun p => J p * f (Φ p)) μ ∧ ∫ (x : P), (fun p => J p * f (Φ p)) x ∂μ = v
  rw [e, integrable_map_measure m.aestronglyMeasurable mΦ.aemeasurable, integral_map mΦ.aemeasurable m.aestronglyMeasurable,
    integrable_withDensity_iff_integrable_smul' (by fun_prop) (.of_forall fun _ => ENNReal.ofReal_lt_top),
    integral_withDensity_eq_integral_toReal_smul (by fun_prop) (.of_forall fun _ => ENNReal.ofReal_lt_top),
    integral_congr_ae a, ← integrable_congr a]; /-> ⊢ Integrable (fun x => (ENNReal.ofReal (J x)).toReal • (f ∘ Φ) x) μ ∧ ∫ (a : P), J a * f (Φ a) ∂μ = v ↔ Integrable (fun p => (ENNReal.ofReal (J p)).toReal • f (Φ p)) μ ∧ … -/ rfl
def box : Set (ℝ × ℝ) := Icc 0 π ×ˢ Icc (-π) π
def om (p : ℝ × ℝ) : Space := cy p.2 (cos p.1, sin p.1)
@[fun_prop] lemma cont_om : Continuous om := by unfold om cy; /-> ⊢ Continuous fun p => ((cos p.1, sin p.1).2 * cos p.2) • ax 0 + ((cos p.1, sin p.1).2 * sin p.2) • ax 1 + (cos p.1, sin p.1).1 • ax 2 -/ fun_prop
lemma spherical {f : Space → ℝ} (m : Measurable f) (i : Integrable f) :
    ∫ x, f x = ∫ r in Ioi (0 : ℝ), ∫ p in box, sin p.1 * r ^ 2 * f (r • om p) := by
  have := (transfer (μ := (volume.restrict (Ioi (0 : ℝ))).prod (volume.restrict box)) (Φ := fun p => p.1 • om p.2)
    (J := fun p => sin p.2.1 * p.1 ^ 2) (by fun_prop) (by fun_prop) ?_ (fun F k => ?_) m _).1 (hasInt i)
  --> this : HasInt (fun p => sin p.2.1 * p.1 ^ 2 * f (p.1 • om p.2)) (∫ (x : Space), f x ∂volume) ((volume.restrict (Ioi 0)).prod (volume.restrict box))
  · rw [← this.2, integral_prod _ this.1]
  --> ⊢ ∀ᵐ (p : ℝ × ℝ × ℝ) ∂(volume.restrict (Ioi 0)).prod (volume.restrict box), 0 ≤ sin p.2.1 * p.1 ^ 2
  · rw [Measure.prod_restrict]
    --> ⊢ ∀ᵐ (p : ℝ × ℝ × ℝ) ∂(volume.prod volume).restrict (Ioi 0 ×ˢ box), 0 ≤ sin p.2.1 * p.1 ^ 2
    exact ae_restrict_of_forall_mem (by unfold box; measurability) fun p h => mul_nonneg (sin_nonneg_of_mem_Icc h.2.1) (sq_nonneg _)
  --> F : Space → ENNReal;  k : Measurable F
  --> ⊢ ∫⁻ (x : Space), F x = ∫⁻ (p : ℝ × ℝ × ℝ), ENNReal.ofReal (sin p.2.1 * p.1 ^ 2) * F (p.1 • om p.2) ∂(volume.restrict (Ioi 0)).prod (volume.restrict box)
  rw [box, Measure.volume_eq_prod, ← Measure.prod_restrict, ← (measurePreserving_prodAssoc _ _ _).lintegral_comp (by fun_prop),
    lintegral_prod_symm _ (by fun_prop), lint_cyl k, restrict_Ioo_eq_restrict_Icc]
  --> ⊢ ∫⁻ (φ : ℝ) in Icc (-π) π, ∫⁻ (p : ℝ × ℝ), ENNReal.ofReal p.2 * F (cy φ p) = ∫⁻ (y : ℝ) in Icc (-π) π, ∫⁻ (x : ℝ × ℝ), ENNReal.ofReal (sin (MeasurableEquiv.prodAssoc (x, y)).2.1 * (MeasurableEquiv.prodAssoc (x, y)).1 ^ 2) * F ((MeasurableEquiv.prodAssoc (x, y)).1 • om (MeasurableEquiv.prodAssoc (x, y)).2) ∂(volume.restrict (Ioi 0)).prod (volume.restrict (Icc 0 π))
  refine lintegral_congr fun φ => ?_
  --> φ : ℝ
  --> ⊢ … = ∫⁻ (x : ℝ × ℝ), ENNReal.ofReal (sin (MeasurableEquiv.prodAssoc (x, φ)).2.1 * (MeasurableEquiv.prodAssoc (x, φ)).1 ^ 2) * F ((MeasurableEquiv.prodAssoc (x, φ)).1 • om (MeasurableEquiv.prodAssoc (x, φ)).2) ∂…
  rw [← lintegral_comp_polarCoord_symm, polarCoord_target, ← restrict_Ioo_eq_restrict_Icc, Measure.prod_restrict,
    ← lintegral_indicator (by measurability), ← lintegral_indicator (by measurability)]
  --> ⊢ ∫⁻ (a : ℝ × ℝ), (Ioi 0 ×ˢ Ioo (-π) π).indicator (fun p => ENNReal.ofReal p.1 • (ENNReal.ofReal (↑polarCoord.symm p).2 * F (cy φ (↑polarCoord.symm p)))) a = ∫⁻ (a : ℝ × ℝ), (Ioi 0 ×ˢ Ioo 0 π).indicator (fun x => …) a ∂volume.prod volume
  refine lintegral_congr fun ⟨r, t⟩ => ?_
  --> x✝ : ℝ × ℝ;  r t : ℝ
  --> ⊢ (Ioi 0 ×ˢ Ioo (-π) π).indicator … (r, t) = (Ioi 0 ×ˢ Ioo 0 π).indicator … (r, t)
  have e : cy φ (r * cos t, r * sin t) = r • om (t, φ) := by simp only [om, cy]; /-> ⊢ (r * sin t * cos φ) • ax 0 + (r * sin t * sin φ) • ax 1 + (r * cos t) • ax 2 = r • ((sin t * cos φ) • ax 0 + (sin t * sin φ) • ax 1 + cos t • ax 2) -/ module
  simp only [indicator, mem_prod, mem_Ioi, mem_Ioo, polarCoord_symm_apply, e, smul_eq_mul]
  --> ⊢ (if 0 < r ∧ -π < t ∧ t < π then ENNReal.ofReal r * (ENNReal.ofReal (r * sin t) * F (r • om (t, φ))) else 0) = if 0 < r ∧ 0 < t ∧ t < π then ENNReal.ofReal (sin (MeasurableEquiv.prodAssoc ((r, t), φ)).2.1 * (MeasurableEquiv.prodAssoc ((r, t), φ)).1 ^ 2) * F ((MeasurableEquiv.prodAssoc ((r, t), φ)).1 • om (MeasurableEquiv.prodAssoc ((r, t), φ)).2) else 0
  split_ifs with a b b
  --> a : 0 < r ∧ -π < t ∧ t < π;  b : 0 < r ∧ 0 < t ∧ t < π
  --> ⊢ ENNReal.ofReal r * (ENNReal.ofReal (r * sin t) * F (r • om (t, φ))) = ENNReal.ofReal (sin (MeasurableEquiv.prodAssoc ((r, t), φ)).2.1 * (MeasurableEquiv.prodAssoc ((r, t), φ)).1 ^ 2) * F ((MeasurableEquiv.prodAssoc ((r, t), φ)).1 • om (MeasurableEquiv.prodAssoc ((r, t), φ)).2)
  · rw [← mul_assoc, ← ENNReal.ofReal_mul a.1.le]; congr 2; change _ = sin t * r ^ 2; /-> ⊢ r * (r * sin t) = sin t * r ^ 2 -/ ring
  --> a : 0 < r ∧ -π < t ∧ t < π;  b : ¬(0 < r ∧ 0 < t ∧ t < π)
  --> ⊢ ENNReal.ofReal r * (ENNReal.ofReal (r * sin t) * F (r • om (t, φ))) = 0
  · rw [ENNReal.ofReal_of_nonpos (mul_nonpos_of_nonneg_of_nonpos a.1.le (sin_nonpos_of_nonpos_of_neg_pi_le (by grind) a.2.1.le))]; /-> ⊢ ENNReal.ofReal r * (0 * F (r • om (t, φ))) = 0 -/ simp
  --> a : ¬(0 < r ∧ -π < t ∧ t < π);  b : 0 < r ∧ 0 < t ∧ t < π
  --> ⊢ 0 = ENNReal.ofReal (sin (MeasurableEquiv.prodAssoc ((r, t), φ)).2.1 * (MeasurableEquiv.prodAssoc ((r, t), φ)).1 ^ 2) * F ((MeasurableEquiv.prodAssoc ((r, t), φ)).1 • om (MeasurableEquiv.prodAssoc ((r, t), φ)).2)
  · exact (a ⟨b.1, by linarith [pi_pos], b.2.2⟩).elim
  --> a : ¬(0 < r ∧ -π < t ∧ t < π);  b : ¬(0 < r ∧ 0 < t ∧ t < π)  ⊢ 0 = 0
  · rfl

def pro (p : ℝ × ℝ) : ℝ × ℝ := (p.1 * p.2, √((p.1 ^ 2 - 1) * (1 - p.2 ^ 2)))
def strip : Set (ℝ × ℝ) := Ioi 1 ×ˢ Ioo (-1) 1
lemma strip_pos {p} (h : p ∈ strip) : 0 < (p.1 ^ 2 - 1) * (1 - p.2 ^ 2) := by
  obtain ⟨a : 1 < p.1, b, c⟩ := h
  --> a : 1 < p.1;  b : -1 < p.2;  c : p.2 < 1
  exact mul_pos (by nlinarith) (by nlinarith)
lemma pro_inv {p} (h : p ∈ strip) (φ) : xi (cy φ (pro p)) = p.1 ∧ eta (cy φ (pro p)) = p.2 := by
  have s := sq_sqrt (strip_pos h).le
  --> s : √((p.1 ^ 2 - 1) * (1 - p.2 ^ 2)) ^ 2 = (p.1 ^ 2 - 1) * (1 - p.2 ^ 2)
  obtain ⟨a : 1 < p.1, b, c⟩ := h
  --> a : 1 < p.1;  b : -1 < p.2;  c : p.2 < 1
  have A : rr (-ax 2) (cy φ (pro p)) = p.1 + p.2 := (sq_eq_sq₀ (rr_nonneg _ _) (by linarith)).1 (by
    --> ⊢ rr (-ax 2) (cy φ (pro p)) ^ 2 = (p.1 + p.2) ^ 2
    rw [rr_sq]; simp [cy, ax, pro, mul_pow, s, cos_sq']; /-> ⊢ (p.1 ^ 2 - 1) * (1 - p.2 ^ 2) * (1 - sin φ ^ 2) + (p.1 ^ 2 - 1) * (1 - p.2 ^ 2) * sin φ ^ 2 + (p.1 * p.2 + 1) ^ 2 = (p.1 + p.2) ^ 2 -/ ring)
  have B : rr (ax 2) (cy φ (pro p)) = p.1 - p.2 := (sq_eq_sq₀ (rr_nonneg _ _) (by linarith)).1 (by
    --> ⊢ rr (ax 2) (cy φ (pro p)) ^ 2 = (p.1 - p.2) ^ 2
    rw [rr_sq]; simp [cy, ax, pro, mul_pow, s, cos_sq']; /-> ⊢ (p.1 ^ 2 - 1) * (1 - p.2 ^ 2) * (1 - sin φ ^ 2) + (p.1 ^ 2 - 1) * (1 - p.2 ^ 2) * sin φ ^ 2 + (p.1 * p.2 - 1) ^ 2 = (p.1 - p.2) ^ 2 -/ ring)
  rw [xi, eta, A, B]; /-> ⊢ (p.1 + p.2 + (p.1 - p.2)) / 2 = p.1 ∧ (p.1 + p.2 - (p.1 - p.2)) / 2 = p.2 -/ constructor <;> ring
lemma rho_eq (x : Space) : (xi x ^ 2 - 1) * (1 - eta x ^ 2) = x 0 ^ 2 + x 1 ^ 2 := by
  have := nsq_eq x; rw [nsq, z_eq] at this; /-> this : x.ofLp 0 ^ 2 + x.ofLp 1 ^ 2 + (xi x * eta x) ^ 2 = xi x ^ 2 + eta x ^ 2 - 1 -/ linarith
lemma mem_strip {x : Space} (h : 0 < x 0 ^ 2 + x 1 ^ 2) : (xi x, eta x) ∈ strip := by
  rw [← rho_eq] at h
  --> h : 0 < (xi x ^ 2 - 1) * (1 - eta x ^ 2)
  exact ⟨(one_le_xi x).lt_of_ne' fun e => by simp [e] at h, (abs_le.1 (abs_eta x)).1.lt_of_ne' fun e => by simp [e] at h,
    (abs_le.1 (abs_eta x)).2.lt_of_ne fun e => by simp [e] at h⟩
lemma Good.one {y x} (h : Good y x) : 1 < xi x := (mem_strip (x := x) (by
  --> ⊢ 0 < x.ofLp 0 ^ 2 + x.ofLp 1 ^ 2
  by_contra! k
  --> k : x.ofLp 0 ^ 2 + x.ofLp 1 ^ 2 ≤ 0  ⊢ False
  have a : x 0 = 0 := by nlinarith
  have b : x 1 = 0 := by nlinarith
  simp [Good, a, b] at h)).1
lemma meas_strip : MeasurableSet strip := measurableSet_Ioi.prod measurableSet_Ioo
lemma strip_D {p} (h : p ∈ strip) : 0 < p.1 ^ 2 - p.2 ^ 2 := by
  obtain ⟨a : 1 < p.1, b, c⟩ := h; /-> a : 1 < p.1;  b : -1 < p.2;  c : p.2 < 1 -/ nlinarith
lemma prolate {F : ℝ × ℝ → ℝ} (m : Measurable F) {v} (h : HasInt F v (volume.restrict strip)) :
    HasInt (fun x => F (xi x, eta x) / DD x) (2 * π * v) := by
  have S : ∀ᵐ p ∂(volume.restrict (Ioo (-π) π)).prod (volume.restrict strip), p.2 ∈ strip :=
    Measure.quasiMeasurePreserving_snd.ae (ae_restrict_mem meas_strip)
  rw [transfer (Φ := fun p : ℝ × ℝ × ℝ => cy p.1 (pro p.2)) (J := fun p => p.2.1 ^ 2 - p.2.2 ^ 2) (by unfold cy pro; fun_prop) (by fun_prop)
    (S.mono fun p h => (strip_D h).le) (fun G k => ?_) (by fun_prop)]
  --> ⊢ HasInt (fun p => (p.2.1 ^ 2 - p.2.2 ^ 2) * (F (xi (cy p.1 (pro p.2)), eta (cy p.1 (pro p.2))) / DD (cy p.1 (pro p.2)))) (2 * π * v) ((volume.restrict (Ioo (-π) π)).prod (volume.restrict strip))
  · refine HasInt.ae ⟨h.1.comp_snd _, integral_fun_snd F⟩ (S.mono fun p h => ?_) (by simp [h.2, pi_pos.le, two_mul])
    --> p : ℝ × ℝ × ℝ;  h : p.2 ∈ strip
    --> ⊢ F p.2 = (p.2.1 ^ 2 - p.2.2 ^ 2) * (F (xi (cy p.1 (pro p.2)), eta (cy p.1 (pro p.2))) / DD (cy p.1 (pro p.2)))
    simp only [DD, pro_inv h, mul_div_cancel₀ _ (strip_D h).ne']
  --> G : Space → ENNReal;  k : Measurable G
  --> ⊢ ∫⁻ (x : Space), G x = ∫⁻ (p : ℝ × ℝ × ℝ), ENNReal.ofReal (p.2.1 ^ 2 - p.2.2 ^ 2) * G (cy p.1 (pro p.2)) ∂(volume.restrict (Ioo (-π) π)).prod (volume.restrict strip)
  rw [lint_cyl k, lintegral_prod _ (by unfold cy pro; /-> ⊢ AEMeasurable (fun p => … * G (((p.2.1 * p.2.2, √((p.2.1 ^ 2 - 1) * (1 - p.2.2 ^ 2))).2 * cos p.1) • ax 0 + ((p.2.1 * p.2.2, √((p.2.1 ^ 2 - 1) * (1 - p.2.2 ^ 2))).2 * sin p.1) • ax 1 + (p.2.1 * p.2.2, √((p.2.1 ^ 2 - 1) * (1 - p.2.2 ^ 2))).1 • ax 2)) ((volume.restrict (Ioo (-π) π)).prod (volume.restrict strip)) -/ fun_prop)]
  --> ⊢ ∫⁻ (φ : ℝ) in Ioo (-π) π, ∫⁻ (p : ℝ × ℝ), ENNReal.ofReal p.2 * G (cy φ p) = ∫⁻ (x : ℝ) in Ioo (-π) π, ∫⁻ (y : ℝ × ℝ) in strip, ENNReal.ofReal ((x, y).2.1 ^ 2 - (x, y).2.2 ^ 2) * G (cy (x, y).1 (pro (x, y).2))
  refine lintegral_congr fun φ => ?_
  --> φ : ℝ
  --> ⊢ … = ∫⁻ (y : ℝ × ℝ) in strip, ENNReal.ofReal ((φ, y).2.1 ^ 2 - (φ, y).2.2 ^ 2) * G (cy (φ, y).1 (pro (φ, y).2))
  rw [← setLIntegral_eq_of_support_subset (s := pro '' strip), lintegral_image_eq_lintegral_abs_det_fderiv_mul volume meas_strip
    (f' := fun p => (Matrix.toLin (.finTwoProd ℝ) (.finTwoProd ℝ)
      !![p.2, p.1; p.1 * (1 - p.2 ^ 2) / (pro p).2, -p.2 * (p.1 ^ 2 - 1) / (pro p).2]).toContinuousLinearMap)]
  --> ⊢ ∫⁻ (x : ℝ × ℝ) in strip, ENNReal.ofReal |(LinearMap.toContinuousLinearMap ((Matrix.toLin (Module.Basis.finTwoProd ℝ) (Module.Basis.finTwoProd ℝ)) !![x.2, x.1; x.1 * (1 - x.2 ^ 2) / (pro x).2, -x.2 * (x.1 ^ 2 - 1) / (pro x).2])).det| * (ENNReal.ofReal (pro x).2 * G (cy φ (pro x))) = …
  · refine setLIntegral_congr_fun meas_strip fun p h => ?_
    --> p : ℝ × ℝ;  h : p ∈ strip
    --> ⊢ ENNReal.ofReal |(LinearMap.toContinuousLinearMap (… !![p.2, p.1; p.1 * (1 - p.2 ^ 2) / (pro p).2, -p.2 * (p.1 ^ 2 - 1) / (pro p).2])).det| * (ENNReal.ofReal (pro p).2 * G (cy φ (pro p))) = ENNReal.ofReal ((φ, p).2.1 ^ 2 - (φ, p).2.2 ^ 2) * G (cy (φ, p).1 (pro (φ, p).2))
    have : 0 < (pro p).2 := sqrt_pos.2 (strip_pos h)
    simp only [LinearMap.det_toContinuousLinearMap, LinearMap.det_toLin, Matrix.det_fin_two_of]
    --> ⊢ ENNReal.ofReal |p.2 * (-p.2 * (p.1 ^ 2 - 1) / (pro p).2) - p.1 * (p.1 * (1 - p.2 ^ 2) / (pro p).2)| * … = ENNReal.ofReal (p.1 ^ 2 - p.2 ^ 2) * G (cy φ (pro p))
    rw [← mul_assoc, ← ENNReal.ofReal_mul (abs_nonneg _)]; congr 2
    --> ⊢ … * (pro p).2 = p.1 ^ 2 - p.2 ^ 2
    rw [← eq_div_iff this.ne', abs_eq (div_pos (strip_D h) this).le]; right; /-> ⊢ … = -((p.1 ^ 2 - p.2 ^ 2) / (pro p).2) -/ ring
  --> ⊢ ∀ x ∈ strip, HasFDerivWithinAt pro (LinearMap.toContinuousLinearMap ((Matrix.toLin (Module.Basis.finTwoProd ℝ) (Module.Basis.finTwoProd ℝ)) !![x.2, x.1; x.1 * (1 - x.2 ^ 2) / (pro x).2, -x.2 * (x.1 ^ 2 - 1) / (pro x).2])) strip x
  · intro p h
    --> p : ℝ × ℝ;  h : p ∈ strip
    --> ⊢ HasFDerivWithinAt pro (LinearMap.toContinuousLinearMap (… !![p.2, p.1; p.1 * (1 - p.2 ^ 2) / (pro p).2, -p.2 * (p.1 ^ 2 - 1) / (pro p).2])) strip p
    rw [Matrix.toLin_finTwoProd_toContinuousLinearMap]
    --> ⊢ HasFDerivWithinAt pro ((p.2 • ContinuousLinearMap.fst ℝ ℝ ℝ + p.1 • ContinuousLinearMap.snd ℝ ℝ ℝ).prod ((p.1 * (1 - p.2 ^ 2) / (pro p).2) • ContinuousLinearMap.fst ℝ ℝ ℝ + (-p.2 * (p.1 ^ 2 - 1) / (pro p).2) • ContinuousLinearMap.snd ℝ ℝ ℝ)) strip p
    have a := hasFDerivAt_fst (𝕜 := ℝ) (p := p); have b := hasFDerivAt_snd (𝕜 := ℝ) (p := p)
    --> a : HasFDerivAt Prod.fst (ContinuousLinearMap.fst ℝ ℝ ℝ) p
    --> b : HasFDerivAt Prod.snd (ContinuousLinearMap.snd ℝ ℝ ℝ) p
    have := (a.fun_mul b).prodMk ((((a.pow 2).sub_const 1).fun_mul ((b.pow 2).const_sub 1)).sqrt (strip_pos h).ne')
    --> this : HasFDerivAt (fun x => (x.1 * x.2, √((x.1 ^ 2 - 1) * (1 - x.2 ^ 2)))) ((p.1 • ContinuousLinearMap.snd ℝ ℝ ℝ + p.2 • ContinuousLinearMap.fst ℝ ℝ ℝ).prod ((1 / (2 * √((p.1 ^ 2 - 1) * (1 - p.2 ^ 2)))) • ((p.1 ^ 2 - 1) • -((2 • p.2 ^ (2 - 1)) • ContinuousLinearMap.snd ℝ ℝ ℝ) + (1 - p.2 ^ 2) • (2 • p.1 ^ (2 - 1)) • ContinuousLinearMap.fst ℝ ℝ ℝ))) p
    refine (this.congr_fderiv ?_).hasFDerivWithinAt
    --> ⊢ (p.1 • ContinuousLinearMap.snd ℝ ℝ ℝ + p.2 • ContinuousLinearMap.fst ℝ ℝ ℝ).prod ((1 / (2 * √((p.1 ^ 2 - 1) * (1 - p.2 ^ 2)))) • ((p.1 ^ 2 - 1) • -((2 • p.2 ^ (2 - 1)) • ContinuousLinearMap.snd ℝ ℝ ℝ) + (1 - p.2 ^ 2) • (2 • p.1 ^ (2 - 1)) • ContinuousLinearMap.fst ℝ ℝ ℝ)) = … …
    ext <;> simp [pro] <;> ring
  --> ⊢ InjOn pro strip
  · intro p h q k e
    --> p : ℝ × ℝ;  h : p ∈ strip;  q : ℝ × ℝ;  k : q ∈ strip;  e : pro p = pro q  ⊢ p = q
    have := pro_inv h 0; rw [e] at this
    --> this : xi (cy 0 (pro q)) = p.1 ∧ eta (cy 0 (pro q)) = p.2
    exact Prod.ext (this.1.symm.trans (pro_inv k 0).1) (this.2.symm.trans (pro_inv k 0).2)
  --> ⊢ (Function.support fun p => ENNReal.ofReal p.2 * G (cy φ p)) ⊆ pro '' strip
  · intro p h
    --> p : ℝ × ℝ;  h : p ∈ Function.support fun p => ENNReal.ofReal p.2 * G (cy φ p)  ⊢ p ∈ pro '' strip
    have : 0 < p.2 := by simpa using left_ne_zero_of_mul h
    refine ⟨_, mem_strip (x := cy 0 p) (by simp [cy, ax, this]), ?_⟩
    --> ⊢ pro (xi (cy 0 p), eta (cy 0 p)) = p
    simp only [pro, rho_eq, ← z_eq]; /-> ⊢ ((cy 0 p).ofLp 2, √((cy 0 p).ofLp 0 ^ 2 + (cy 0 p).ofLp 1 ^ 2)) = p -/ simp [cy, ax, this.le]

section
variable {f g G H : ℝ → ℝ} {x X : ℝ}
structure Dk (f : ℝ → ℝ) : Prop where
  cont : Continuous f
  dec : Dec fun x => f (xi x)
lemma Dk.mul (h : Dk f) (g : ℝ → ℝ) (c : Continuous g := by fun_prop) (s : Slow fun x => g (xi x) := by slow) :
    Dk fun x => g x * f x := ⟨c.mul h.1, s.dec h.2⟩
lemma Dk.add (h : Dk f) (k : Dk g) : Dk fun x => f x + g x := ⟨h.1.add k.1, h.2.add k.2⟩
lemma Dk.cmul (h : Dk f) (s : ℝ) : Dk fun x => s * f x := h.mul fun _ => s
lemma Dk.pow (h : Dk f) (n : ℕ) : Dk fun x => x ^ n * f x := h.mul fun x => x ^ n
lemma Dk.congr (h : Dk f) (e : ∀ x, f x = g x) : Dk g := funext e ▸ h
lemma dk_ee {α} (h : 0 < α) : Dk (ee α) := ⟨cont_ee α, dec_ee h⟩
lemma Dk.mono (h : Dk f) (c : Continuous g) (l : ∀ x ≥ 1, |g x| ≤ |f x|) : Dk g := by
  obtain ⟨d, hd, C, h0, k⟩ := h.2.2
  --> d : ℝ;  hd : d > 0;  C : ℝ;  h0 : 0 ≤ C
  --> k : ∀ (x : Space), |(fun x => f (xi x)) x| ≤ C * rexp (-d * ‖x‖)
  exact ⟨c, by fun_prop, d, hd, C, h0, fun x => (l _ (one_le_xi x)).trans (k x)⟩
lemma Dk.zero : Dk fun _ => 0 := ((dk_ee one_pos).cmul 0).congr (by simp)
lemma Dk.big (h : Dk f) : ∃ c > 0, f =O[atTop] fun x => exp (-c * x) := by
  obtain ⟨c, hc, C, -, k⟩ := h.2.2
  --> c : ℝ;  hc : c > 0;  C : ℝ;  k : ∀ (x : Space), |(fun x => f (xi x)) x| ≤ C * rexp (-c * ‖x‖)
  refine ⟨c, hc, .of_bound C ((eventually_ge_atTop 1).mono fun t ht => ?_)⟩
  --> t : ℝ;  ht : 1 ≤ t  ⊢ ‖f t‖ ≤ C * ‖rexp (-c * t)‖
  have : xi (t • ax 2) = t := by
    rw [xi, rr, rr, show t • ax 2 - -ax 2 = (t + 1) • ax 2 by module, show t • ax 2 - ax 2 = (t - 1) • ax 2 by module,
      norm_smul, norm_smul, norm_ax, norm_of_nonneg (by linarith), norm_of_nonneg (by linarith)]; /-> ⊢ ((t + 1) * 1 + (t - 1) * 1) / 2 = t -/ ring
  simpa [this, norm_smul, norm_ax, abs_of_pos (one_pos.trans_le ht)] using k (t • ax 2)
lemma Dk.int (h : Dk f) (a : ℝ) : IntegrableOn f (Ioi a) :=
  let ⟨_, hc, k⟩ := h.big; integrable_of_isBigO_exp_neg hc h.1.continuousOn k
lemma Dk.lim (h : Dk f) : Tendsto f atTop (𝓝 0) :=
  let ⟨_, hc, k⟩ := h.big; k.trans_tendsto (tendsto_exp_atBot.comp (tendsto_id.const_mul_atTop_of_neg (neg_lt_zero.2 hc)))
def AA (G : ℝ → ℝ) (x : ℝ) : ℝ := ∫ t in (1 : ℝ)..x, G t
def mean (G : ℝ → ℝ) : ℝ → ℝ := dslope (AA G) 1
def ww (G : ℝ → ℝ) (x : ℝ) : ℝ := mean G x / (max x 1 + 1)
def N0 (G : ℝ → ℝ) : ℝ := ∫ x in Ioi 1, G x
def N1 (G : ℝ → ℝ) : ℝ := N0 (ww G)
def BB (G : ℝ → ℝ) (x : ℝ) : ℝ := N0 G - AA G x
def Q0 (x : ℝ) : ℝ := (log (x + 1) - log (x - 1)) / 2
@[simp] lemma AA_one : AA G 1 = 0 := by simp [AA]
lemma AA_deriv (h : Continuous G) (x) : HasDerivAt (AA G) (G x) x := (h.integral_hasStrictDerivAt 1 x).hasDerivAt
lemma cont_of_deriv (h : ∀ x, HasDerivAt f (g x) x) : Continuous f := continuous_iff_continuousAt.2 fun x => (h x).continuousAt
lemma cont_AA (h : Continuous G) : Continuous (AA G) := cont_of_deriv (AA_deriv h)
lemma cont_mean (h : Continuous G) : Continuous (mean G) :=
  continuousOn_univ.1 ((continuousOn_dslope univ_mem).2 ⟨(cont_AA h).continuousOn, (AA_deriv h 1).differentiableAt⟩)
lemma cont_ww (h : Continuous G) : Continuous (ww G) := (cont_mean h).div (by fun_prop) fun x => by positivity
lemma mean_one (h : Continuous G) : mean G 1 = G 1 := by rw [mean, dslope_same, (AA_deriv h 1).deriv]
lemma mean_mul (G x) : (x - 1) * mean G x = AA G x := by simpa [mean] using sub_smul_dslope (AA G) 1 x
lemma ww_mul (G) (h : 1 ≤ x) : (x ^ 2 - 1) * ww G x = AA G x := by
  rw [← mean_mul, ww, max_eq_left h]; field_simp; /-> ⊢ (x ^ 2 - 1) * mean G x = mean G x * (x + 1) * (x - 1) -/ ring
lemma sq_gt (h : 1 < x) : 0 < x ^ 2 - 1 := by nlinarith
lemma ww_eq (G) (h : 1 < x) : ww G x = AA G x / (x ^ 2 - 1) := by rw [← ww_mul G h.le, mul_div_cancel_left₀ _ (sq_gt h).ne']
lemma Dk.AA_le (h : Dk G) : ∃ C, ∀ x ≥ 1, |AA G x| ≤ C := ⟨∫ x in Ioi 1, |G x|, fun x hx => by
  --> ⊢ |AA G x| ≤ ∫ (x : ℝ) in Ioi 1, |G x|
  rw [AA, intervalIntegral.integral_of_le hx]
  --> ⊢ |∫ (x : ℝ) in Ioc 1 x, G x ∂volume| ≤ ∫ (x : ℝ) in Ioi 1, |G x|
  exact abs_integral_le_integral_abs.trans (setIntegral_mono_set (h.int 1).abs (.of_forall fun _ => abs_nonneg _) Ioc_subset_Ioi_self.eventuallyLE)⟩
lemma near_one (c : Continuous f) (h : ∃ C, ∀ x ≥ 1, |(x ^ 2 - 1) * f x| ≤ C) : ∃ C, ∀ x ≥ 1, |x ^ 2 * f x| ≤ C := by
  obtain ⟨C, h⟩ := h
  --> C : ℝ;  h : ∀ x ≥ 1, |(x ^ 2 - 1) * f x| ≤ C
  obtain ⟨D, k⟩ := (isCompact_Icc (a := (1 : ℝ)) (b := 2)).exists_bound_of_continuousOn (f := fun x => x ^ 2 * f x) (by fun_prop)
  --> D : ℝ;  k : ∀ x ∈ Icc 1 2, ‖x ^ 2 * f x‖ ≤ D
  refine ⟨max D (2 * C), fun x hx => (le_total x 2).elim (fun l => le_max_of_le_left (k x ⟨hx, l⟩)) fun l => le_max_of_le_right ?_⟩
  --> x : ℝ;  hx : x ≥ 1;  l : 2 ≤ x  ⊢ |x ^ 2 * f x| ≤ 2 * C
  have := h x hx
  --> this : |(x ^ 2 - 1) * f x| ≤ C
  rw [abs_mul, abs_of_nonneg (by nlinarith)] at this ⊢
  --> this : (x ^ 2 - 1) * |f x| ≤ C  ⊢ x ^ 2 * |f x| ≤ 2 * C
  nlinarith [mul_nonneg (by nlinarith : 0 ≤ x ^ 2 - 2) (abs_nonneg (f x))]
lemma Dk.ww_le (h : Dk G) : ∃ C, ∀ x ≥ 1, |x ^ 2 * ww G x| ≤ C :=
  near_one (cont_ww h.1) (h.AA_le.imp fun _ k x hx => ww_mul G hx ▸ k x hx)
lemma Dk.ww_int (h : Dk G) : IntegrableOn (ww G) (Ioi 1) := by
  obtain ⟨C, k⟩ := h.ww_le
  --> C : ℝ;  k : ∀ x ≥ 1, |x ^ 2 * ww G x| ≤ C
  refine ((integrableOn_Ioi_rpow_of_lt (a := -2) (by norm_num) one_pos).const_mul C).mono' (cont_ww h.1).aestronglyMeasurable
    (ae_restrict_of_forall_mem measurableSet_Ioi fun x (hx : 1 < x) => ?_)
  --> x : ℝ;  hx : 1 < x  ⊢ ‖ww G x‖ ≤ C * x ^ (-2)
  rw [rpow_neg (by positivity), le_mul_inv_iff₀ (by positivity)]; /-> ⊢ ‖ww G x‖ * x ^ 2 ≤ C -/ simpa [mul_comm] using k x hx.le
lemma BB_lim (h : IntegrableOn G (Ioi 1)) : Tendsto (BB G) atTop (𝓝 0) := by
  have := (intervalIntegral_tendsto_integral_Ioi 1 h tendsto_id).const_sub (N0 G)
  --> this : Tendsto (fun x => N0 G - ∫ (x : ℝ) in 1..id x, G x) atTop (𝓝 (N0 G - ∫ (x : ℝ) in Ioi 1, G x ∂volume))
  rwa [← N0, sub_self] at this
lemma BB_eq (h : IntegrableOn G (Ioi 1)) (l : 1 ≤ x) : BB G x = ∫ t in Ioi x, G t := by
  rw [BB, N0, AA, ← intervalIntegral.integral_interval_add_Ioi h (h.mono_set (Ioi_subset_Ioi l))]; /-> ⊢ (∫ (x : ℝ) in 1..x, G x) + ∫ (x : ℝ) in Ioi x, G x ∂volume - ∫ (t : ℝ) in 1..x, G t = ∫ (t : ℝ) in Ioi x, G t -/ ring
lemma Q0_nonneg (h : 1 < x) : 0 ≤ Q0 x := div_nonneg (sub_nonneg.2 (log_le_log (by linarith) (by linarith))) two_pos.le
lemma Q0_anti (h : 1 < X) (l : X ≤ x) : Q0 x ≤ Q0 X := by
  have := log_le_log (x := (x + 1) * (X - 1)) (y := (X + 1) * (x - 1)) (by nlinarith) (by nlinarith)
  --> this : log ((x + 1) * (X - 1)) ≤ log ((X + 1) * (x - 1))
  rw [log_mul (by linarith) (by linarith), log_mul (by linarith) (by linarith)] at this
  --> this : log (x + 1) + log (X - 1) ≤ log (X + 1) + log (x - 1)
  unfold Q0; /-> ⊢ (log (x + 1) - log (x - 1)) / 2 ≤ (log (X + 1) - log (X - 1)) / 2 -/ linarith
lemma Dk.Q0 (h : Dk G) (l : 1 ≤ X) : HasInt (fun x => G x * Q0 x) (BB (ww G) X - AA G X * Q0 X) (volume.restrict (Ioi X)) := by
  have i : IntegrableOn (fun x => G x * H2.Q0 x) (Ioi 1) := by
    rw [← Ioc_union_Ioi_eq_Ioi one_le_two]
    --> ⊢ IntegrableOn (fun x => G x * H2.Q0 x) (Ioc 1 2 ∪ Ioi 2) volume
    refine .union (IntervalIntegrable.continuousOn_mul (.div_const (.sub ?_ ?_) _) h.1.continuousOn).1
      ((h.int 2).mul_bdd (c := H2.Q0 2) (Measurable.aestronglyMeasurable (by unfold H2.Q0; fun_prop)) (ae_restrict_of_forall_mem measurableSet_Ioi fun x (hx : 2 < x) => ?_))
    --> ⊢ IntervalIntegrable (fun x => log (x + 1)) volume 1 2
    · simpa using (intervalIntegral.intervalIntegrable_log' (a := 1 + 1) (b := 2 + 1)).comp_add_right 1
    --> ⊢ IntervalIntegrable (fun x => log (x - 1)) volume 1 2
    · simpa using (intervalIntegral.intervalIntegrable_log' (a := 1 - 1) (b := 2 - 1)).comp_sub_right 1
    --> x : ℝ;  hx : 2 < x  ⊢ ‖H2.Q0 x‖ ≤ H2.Q0 2
    · rw [norm_of_nonneg (Q0_nonneg (by linarith))]; /-> ⊢ H2.Q0 x ≤ H2.Q0 2 -/ exact Q0_anti one_lt_two hx.le
  replace i := i.mono_set (Ioi_subset_Ioi l)
  --> i : IntegrableOn (fun x => G x * H2.Q0 x) (Ioi X) volume
  have j := h.ww_int.mono_set (Ioi_subset_Ioi l)
  --> j : IntegrableOn (ww G) (Ioi X) volume
  have := integral_Ioi_of_hasDerivAt_of_tendsto (f := fun x => AA G x * H2.Q0 x) (m := 0) ?_ (fun x hx => ?_) (i.sub j) ?_
  --> this : ∫ (x : ℝ) in Ioi X, ((fun x => G x * H2.Q0 x) - ww G) x = 0 - AA G X * H2.Q0 X
  · rw [integral_sub' i j] at this
    --> this : (∫ (a : ℝ) in Ioi X, G a * H2.Q0 a) - ∫ (a : ℝ) in Ioi X, ww G a = 0 - AA G X * H2.Q0 X
    exact ⟨i, by rw [BB_eq h.ww_int l]; /-> ⊢ ∫ (x : ℝ) in Ioi X, (fun x => G x * H2.Q0 x) x = (∫ (t : ℝ) in Ioi X, ww G t) - AA G X * H2.Q0 X -/ linarith⟩
  --> ⊢ ContinuousWithinAt (fun x => AA G x * H2.Q0 x) (Ici X) X
  · have c := cont_mean h.1
    --> c : Continuous (mean G)
    have d : Continuous fun x : ℝ => (x - 1) * log (x - 1) := continuous_mul_log.comp (continuous_sub_right 1)
    have e : ContinuousAt (fun x : ℝ => (x - 1) * log (x + 1)) X := by fun_prop (disch := linarith)
    refine ((c.continuousAt.mul ((e.sub d.continuousAt).div_const 2)).congr (.of_forall fun x => ?_)).continuousWithinAt
    --> x : ℝ
    --> ⊢ (mean G * fun x => ((fun x => (x - 1) * log (x + 1)) - fun x => (x - 1) * log (x - 1)) x / 2) x = AA G x * H2.Q0 x
    simp only [← mean_mul, H2.Q0, Pi.mul_apply, Pi.sub_apply]; /-> ⊢ mean G x * (((x - 1) * log (x + 1) - (x - 1) * log (x - 1)) / 2) = (x - 1) * mean G x * ((log (x + 1) - log (x - 1)) / 2) -/ ring
  --> x : ℝ;  hx : x ∈ Ioi X
  --> ⊢ HasDerivAt (fun x => AA G x * H2.Q0 x) (((fun x => G x * H2.Q0 x) - ww G) x) x
  · have p : 1 < x := l.trans_lt hx
    have q := sub_pos.2 p
    --> q : 0 < x - 1
    refine ((AA_deriv h.1 x).fun_mul (((((hasDerivAt_id' x).add_const 1).log (by positivity)).fun_sub (((hasDerivAt_id' x).sub_const 1).log q.ne')).div_const 2)).congr_deriv ?_
    --> ⊢ G x * ((log (x + 1) - log (x - 1)) / 2) + AA G x * ((1 / (x + 1) - 1 / (x - 1)) / 2) = ((fun x => G x * H2.Q0 x) - ww G) x
    simp only [← ww_mul G p.le, H2.Q0, Pi.sub_apply]; field_simp; /-> ⊢ G x * (x + 1) * (x - 1) * (log (x + 1) - log (x - 1)) + (x ^ 2 - 1) * ww G x * (x - 1 - (x + 1)) = (x + 1) * (x - 1) * (G x * (log (x + 1) - log (x - 1)) - 2 * ww G x) -/ ring
  --> ⊢ Tendsto (fun x => AA G x * H2.Q0 x) atTop (𝓝 0)
  · obtain ⟨C, k⟩ := h.AA_le
    --> C : ℝ;  k : ∀ x ≥ 1, |AA G x| ≤ C
    refine bdd_le_mul_tendsto_zero' C (eventually_atTop.2 ⟨1, k⟩) ?_
    --> ⊢ Tendsto H2.Q0 atTop (𝓝 0)
    have := ((tendsto_log_comp_add_sub_log 1).sub (tendsto_log_comp_add_sub_log (-1))).div_const 2
    --> this : Tendsto (fun a => (log (a + 1) - log a - (log (a + -1) - log a)) / 2) atTop (𝓝 ((0 - 0) / 2))
    unfold H2.Q0; /-> ⊢ Tendsto (fun x => (log (x + 1) - log (x - 1)) / 2) atTop (𝓝 0) -/ simpa [← sub_eq_add_neg] using this

/-- A linear functional of the values above 1. -/
structure Lin (T : (ℝ → ℝ) → ℝ) : Prop where
  add : ∀ {f g}, Dk f → Dk g → T (fun x => f x + g x) = T f + T g
  mul : ∀ f (s : ℝ), T (fun x => s * f x) = s * T f
  congr : ∀ {f g}, (∀ x > 1, f x = g x) → T f = T g
lemma AA_congr (h : 1 ≤ x) (e : ∀ x > 1, f x = g x) : AA f x = AA g x := by
  simp only [AA, intervalIntegral.integral_of_le h]; /-> ⊢ ∫ (t : ℝ) in Ioc 1 x, f t ∂volume = ∫ (t : ℝ) in Ioc 1 x, g t ∂volume -/ exact setIntegral_congr_fun measurableSet_Ioc fun t k => e t k.1
lemma lin_AA (h : 1 ≤ x) : Lin fun G => AA G x :=
  ⟨fun a b => intervalIntegral.integral_add (a.1.intervalIntegrable _ _) (b.1.intervalIntegrable _ _),
    fun _ _ => intervalIntegral.integral_const_mul _ _, AA_congr h⟩
lemma lin_N0 : Lin N0 := ⟨fun a b => integral_add (a.int 1) (b.int 1), fun _ _ => integral_const_mul _ _, setIntegral_congr_fun measurableSet_Ioi⟩
lemma lin_BB (h : 1 ≤ x) : Lin fun G => BB G x :=
  ⟨fun a b => by simp only [BB, lin_N0.1 a b, (lin_AA h).1 a b]; ring, fun f s => by simp only [BB, lin_N0.2 f s, (lin_AA h).2 f s]; /-> ⊢ s * N0 f - s * AA f x = s * (N0 f - AA f x) -/ ring,
    fun e => by simp only [BB, lin_N0.3 e, AA_congr h e]⟩
def UU (G : ℝ → ℝ) (x : ℝ) : ℝ := ∫ t in Ioi x, ww G t
lemma lin_UU (h : 1 ≤ x) : Lin fun G => UU G x := by
  have c {f g : ℝ → ℝ} (e : ∀ t > 1, f t = g t) : ∫ t in Ioi x, f t = ∫ t in Ioi x, g t :=
    setIntegral_congr_fun measurableSet_Ioi fun t k => e t (h.trans_lt k)
  refine ⟨fun a b => ?_, fun f s => ?_, fun e => c fun t k => by rw [ww_eq _ k, ww_eq _ k, AA_congr k.le e]⟩
  --> f✝ g✝ : ℝ → ℝ;  a : Dk f✝;  b : Dk g✝  ⊢ UU (fun x => f✝ x + g✝ x) x = UU f✝ x + UU g✝ x
  · exact (c fun t k => by simp only [ww_eq _ k, (lin_AA k.le).1 a b, add_div]).trans
      (integral_add (a.ww_int.mono_set (Ioi_subset_Ioi h)) (b.ww_int.mono_set (Ioi_subset_Ioi h)))
  --> f : ℝ → ℝ;  s : ℝ  ⊢ UU (fun x => s * f x) x = s * UU f x
  · exact (c fun t k => by simp only [ww_eq _ k, (lin_AA k.le).2 f s, mul_div_assoc]).trans (integral_const_mul s (ww f))
def NN (j : ℕ) (G : ℝ → ℝ) : ℝ := if j = 0 then N0 G else N1 G
lemma lin_NN (j) : Lin (NN j) := by
  unfold NN; split_ifs; /-> h✝ : j = 0  ⊢ Lin fun G => N0 G -/ exacts [lin_N0, lin_UU le_rfl]
/-- `T f = v`. -/
def Val (T : (ℝ → ℝ) → ℝ) (f : ℝ → ℝ) (v : ℝ) : Prop := Lin T ∧ Dk f ∧ T f = v
variable {T : (ℝ → ℝ) → ℝ} {v w : ℝ}
lemma Lin.val (l : Lin T) (h : Dk f) : Val T f (T f) := ⟨l, h, rfl⟩
lemma Val.add (h : Val T f v) (k : Val T g w) : Val T (fun x => f x + g x) (v + w) :=
  ⟨h.1, h.2.1.add k.2.1, by rw [h.1.1 h.2.1 k.2.1, h.2.2, k.2.2]⟩
lemma Val.mul (h : Val T f v) (s : ℝ) : Val T (fun x => s * f x) (s * v) := ⟨h.1, h.2.1.cmul s, by rw [h.1.2, h.2.2]⟩
lemma Val.eq (h : Val T f v) (e : ∀ x > 1, g x = f x) : T g = v := (h.1.3 e).trans h.2.2
lemma Lin.sum (l : Lin T) (n : ℕ) {f : ℕ → ℝ → ℝ} {v : ℕ → ℝ} (h : ∀ i, Val T (f i) (v i)) :
    Val T (fun x => ∑ i ∈ Finset.range n, f i x) (∑ i ∈ Finset.range n, v i) := by
  induction n with
  --> ⊢ Val T (fun x => ∑ i ∈ Finset.range 0, f i x) (∑ i ∈ Finset.range 0, v i)
  | zero => simpa using (h 0).mul 0
  --> ih : Val T (fun x => ∑ i ∈ Finset.range n, f i x) (∑ i ∈ Finset.range n, v i)
  --> ⊢ Val T (fun x => ∑ i ∈ Finset.range (n + 1), f i x) (∑ i ∈ Finset.range (n + 1), v i)
  | succ n ih => simpa only [Finset.sum_range_succ] using ih.add (h n)
/-- Integration by parts against `(x² - 1) H`. -/
lemma flux (hG : Dk G) (hH : Dk H) (d : ∀ x > 1, HasDerivAt (fun x => (x ^ 2 - 1) * H x) (G x) x) :
    N0 G = 0 ∧ ∀ x ≥ 1, UU G x = BB H x := by
  have k := hH.mul fun x => x ^ 2 - 1
  --> k : Dk fun x => (x ^ 2 - 1) * H x
  refine ⟨(integral_Ioi_of_hasDerivAt_of_tendsto k.1.continuousWithinAt d (hG.int 1) k.lim).trans (by simp), fun x hx => ?_⟩
  --> x : ℝ;  hx : x ≥ 1
  rw [BB_eq (hH.int 1) hx]
  --> ⊢ UU G x = ∫ (t : ℝ) in Ioi x, H t
  refine setIntegral_congr_fun measurableSet_Ioi fun t ht => ?_
  --> t : ℝ;  ht : t ∈ Ioi x  ⊢ ww G t = H t
  have l : 1 < t := lt_of_le_of_lt hx ht
  rw [ww_eq _ l, AA, intervalIntegral.integral_eq_sub_of_hasDerivAt_of_le l.le k.1.continuousOn (fun x h => d x h.1) (hG.1.intervalIntegrable _ _)]
  --> ⊢ ((t ^ 2 - 1) * H t - (1 ^ 2 - 1) * H 1) / (t ^ 2 - 1) = H t
  simp [(sq_gt l).ne']

lemma int_plain (h : Dk G) (d : ℕ) :
    HasInt (fun x => G (xi x) * eta x ^ d / DD x) (4 * π * (N0 G * if d % 2 = 0 then 1 / ((d : ℝ) + 1) else 0)) := by
  have := h.1
  --> this : Continuous G
  refine (prolate (F := fun p => G p.1 * p.2 ^ d) (by fun_prop) (v := N0 G * ∫ t in Ioo (-1 : ℝ) 1, t ^ d) ?_).congr (fun _ => rfl) ?_
  --> ⊢ HasInt (fun p => G p.1 * p.2 ^ d) (N0 G * ∫ (t : ℝ) in Ioo (-1) 1, t ^ d) (volume.restrict strip)
  · rw [strip, Measure.volume_eq_prod, ← Measure.prod_restrict]
    --> ⊢ HasInt (fun p => G p.1 * p.2 ^ d) … ((volume.restrict (Ioi 1)).prod (volume.restrict (Ioo (-1) 1)))
    exact ⟨(h.int 1).mul_prod ((continuous_pow d).integrableOn_Icc.mono_set Ioo_subset_Icc_self), integral_prod_mul G (· ^ d)⟩
  --> ⊢ 2 * π * (N0 G * ∫ (t : ℝ) in Ioo (-1) 1, t ^ d) = 4 * π * (N0 G * if d % 2 = 0 then 1 / (↑d + 1) else 0)
  · rw [← integral_Ioc_eq_integral_Ioo, ← intervalIntegral.integral_of_le (by simp), integral_pow, one_pow, pow_succ, neg_one_pow_eq_pow_mod_two]
    --> ⊢ 2 * π * (N0 G * ((1 - (-1) ^ (d % 2) * -1) / (↑d + 1))) = …
    rcases Nat.mod_two_eq_zero_or_one d with e | e <;> simp [e]; /-> e : d % 2 = 0  ⊢ 2 * π * (N0 G * ((1 + 1) / (↑d + 1))) = 4 * π * (N0 G * (↑d + 1)⁻¹) -/ ring
lemma int_log (h : Dk G) : HasInt (fun x => G (xi x) * xi x / DD x ^ 2) (4 * π * N1 G) := by
  have := h.1
  --> this : Continuous G
  have q : HasInt (fun x => G x * Q0 x) (N1 G) (volume.restrict (Ioi 1)) := by simpa [BB, N1] using h.Q0 le_rfl
  have k (x : ℝ) (hx : 1 < x) : HasInt (fun t => x / (x ^ 2 - t ^ 2)) (2 * Q0 x) (volume.restrict (Ioo (-1) 1)) := by
    have c : ContinuousOn (fun t => x / (x ^ 2 - t ^ 2)) (Icc (-1) 1) := continuousOn_const.div (by fun_prop) fun t h => by nlinarith [h.1, h.2]
    refine ⟨c.integrableOn_Icc.mono_set Ioo_subset_Icc_self, ?_⟩
    --> ⊢ ∫ (x_1 : ℝ) in Ioo (-1) 1, (fun t => x / (x ^ 2 - t ^ 2)) x_1 = 2 * Q0 x
    rw [← integral_Ioc_eq_integral_Ioo, ← intervalIntegral.integral_of_le (by simp),
      intervalIntegral.integral_eq_sub_of_hasDerivAt (f := fun t => (log (x + t) - log (x - t)) / 2) (fun t h => ?_) (c.intervalIntegrable_of_Icc (by simp))]
    --> ⊢ (log (x + 1) - log (x - 1)) / 2 - (log (x + -1) - log (x - -1)) / 2 = 2 * Q0 x
    · simp [Q0, ← sub_eq_add_neg]; /-> ⊢ (log (x + 1) - log (x - 1)) / 2 - (log (x - 1) - log (x + 1)) / 2 = 2 * ((log (x + 1) - log (x - 1)) / 2) -/ ring
    --> t : ℝ;  h : t ∈ uIcc (-1) 1
    --> ⊢ HasDerivAt (fun t => (log (x + t) - log (x - t)) / 2) (x / (x ^ 2 - t ^ 2)) t
    rw [uIcc_of_le (by simp)] at h
    --> h : t ∈ Icc (-1) 1
    have a : x + t ≠ 0 := by linarith [h.1]
    have b : x - t ≠ 0 := by linarith [h.2]
    refine (((((hasDerivAt_id' t).const_add x).log a).fun_sub (((hasDerivAt_id' t).const_sub x).log b)).div_const 2).congr_deriv ?_
    --> ⊢ (1 / (x + t) - -1 / (x - t)) / 2 = x / (x ^ 2 - t ^ 2)
    rw [sq_sub_sq]; field_simp; /-> ⊢ x - t - -(x + t) = x * 2 -/ ring
  refine (prolate (F := fun p => G p.1 * (p.1 / (p.1 ^ 2 - p.2 ^ 2))) (by fun_prop) (v := 2 * N1 G) ?_).congr
    (fun x => by simp only [← DD.eq_1]; ring) (by ring)
  --> ⊢ HasInt (fun p => G p.1 * (p.1 / (p.1 ^ 2 - p.2 ^ 2))) (2 * N1 G) (volume.restrict strip)
  rw [strip, Measure.volume_eq_prod, ← Measure.prod_restrict]
  --> ⊢ HasInt … (2 * N1 G) ((volume.restrict (Ioi 1)).prod (volume.restrict (Ioo (-1) 1)))
  refine (and_iff_left_of_imp fun i => ?_).2 ((integrable_prod_iff (Measurable.aestronglyMeasurable (by fun_prop))).2
    ⟨ae_restrict_of_forall_mem measurableSet_Ioi fun x hx => (k x hx).1.const_mul (G x),
      (q.mul 2).1.abs.congr (ae_restrict_of_forall_mem measurableSet_Ioi fun x hx => ?_)⟩)
  --> i : Integrable (fun p => G p.1 * (p.1 / (p.1 ^ 2 - p.2 ^ 2))) ((volume.restrict (Ioi 1)).prod (volume.restrict (Ioo (-1) 1)))
  --> ⊢ ∫ (x : ℝ × ℝ), … x ∂(volume.restrict (Ioi 1)).prod (volume.restrict (Ioo (-1) 1)) = 2 * N1 G
  · rw [integral_prod _ i]
    --> ⊢ ∫ (x : ℝ) in Ioi 1, ∫ (y : ℝ) in Ioo (-1) 1, G (x, y).1 * ((x, y).1 / ((x, y).1 ^ 2 - (x, y).2 ^ 2)) = 2 * N1 G
    exact ((q.mul 2).ae (ae_restrict_of_forall_mem measurableSet_Ioi fun x hx => by simp only [((k x hx).mul (G x)).2]; ring) rfl).2
  --> x : ℝ;  hx : x ∈ Ioi 1
  --> ⊢ (fun a => |2 * (G a * Q0 a)|) x = (fun x => ∫ (y : ℝ) in Ioo (-1) 1, ‖G (x, y).1 * ((x, y).1 / ((x, y).1 ^ 2 - (x, y).2 ^ 2))‖) x
  · refine (((k x hx).mul |G x|).ae (ae_restrict_of_forall_mem measurableSet_Ioo fun t ht => ?_) ?_).2.symm
    --> t : ℝ;  ht : t ∈ Ioo (-1) 1
    --> ⊢ |G x| * (x / (x ^ 2 - t ^ 2)) = ‖G (x, t).1 * ((x, t).1 / ((x, t).1 ^ 2 - (x, t).2 ^ 2))‖
    · rw [norm_mul, norm_of_nonneg (div_pos (one_pos.trans hx) (strip_D (p := (x, t)) ⟨hx, ht⟩)).le]; /-> ⊢ |G x| * (x / (x ^ 2 - t ^ 2)) = ‖G (x, t).1‖ * (x / ((x, t).1 ^ 2 - (x, t).2 ^ 2)) -/ rfl
    --> ⊢ |G x| * (2 * Q0 x) = (fun a => |2 * (G a * Q0 a)|) x
    · simp [abs_of_nonneg (Q0_nonneg hx)]; /-> ⊢ |G x| * (2 * Q0 x) = 2 * (|G x| * Q0 x) -/ ring
end

/-! The Coulomb potential of `F(xi) P_l(eta) / D`. -/
section
open Numerics
variable {x : ℝ}
lemma hs_fin {p : ℕ → ℝ} (n) (h : ∀ i ≥ n, p i = 0) (x : ℝ) : HasSum (fun i => p i * x ^ i) (∑ i ∈ Finset.range n, p i * x ^ i) :=
  hasSum_sum_of_ne_finset_zero fun i k => by simp [h i (by simpa using k)]
lemma hs_shift {p : ℕ → ℝ} {v} (h : HasSum (fun i => p i * x ^ i) v) : HasSum (fun i => (if i = 0 then 0 else p (i - 1)) * x ^ i) (x * v) := by
  rw [← hasSum_nat_add_iff' 1]; /-> ⊢ HasSum (fun n => (if n + 1 = 0 then 0 else p (n + 1 - 1)) * x ^ (n + 1)) (x * v - ∑ i ∈ Finset.range 1, …) -/ simpa [pow_succ', mul_left_comm] using h.mul_left x
def lp (w l : ℕ) (x : ℝ) : ℝ := ∑ i ∈ Finset.range (l + 1), leg w l i * x ^ i
lemma leg_zero (w l i) (h : l < i) : leg w l i = 0 := by
  induction l using Nat.strong_induction_on generalizing i with | _ l ih =>
  --> ih : ∀ m < l, ∀ (i : ℕ), m < i → leg w m i = 0
  rw [leg]
  --> ⊢ (if l < 2 then if i + w = l then 1 else 0 else ((2 * ↑l - 1) / ↑l * if i = 0 then 0 else leg w (l - 1) (i - 1)) - (↑l - 1) / ↑l * leg w (l - 2) i) = 0
  by_cases k : l < 2
  --> k : l < 2
  · rw [if_pos k, if_neg (by omega)]
  --> k : ¬l < 2
  · rw [if_neg k, ih (l - 1) (by omega) _ (by omega), ih (l - 2) (by omega) _ (by omega)]; /-> ⊢ ((2 * ↑l - 1) / ↑l * if i = 0 then 0 else 0) - (↑l - 1) / ↑l * 0 = 0 -/ simp
lemma lp_sum (w l x) : HasSum (fun i => leg w l i * x ^ i) (lp w l x) := hs_fin _ (leg_zero w l) x
lemma lp_rec (w l x) : lp w (l + 2) x = ((2 * l + 3) * x * lp w (l + 1) x - (l + 1) * lp w l x) / (l + 2) := by
  refine (lp_sum _ _ _).unique ?_
  --> ⊢ HasSum (fun i => leg w (l + 2) i * x ^ i) (… / (↑l + 2))
  rw [mul_assoc]
  --> ⊢ HasSum (fun i => leg w (l + 2) i * x ^ i) (((2 * ↑l + 3) * (x * lp w (l + 1) x) - (↑l + 1) * lp w l x) / (↑l + 2))
  refine ((((hs_shift (lp_sum w (l + 1) x)).mul_left _).sub ((lp_sum w l x).mul_left _)).div_const _).congr_fun fun i => ?_
  --> i : ℕ
  --> ⊢ leg w (l + 2) i * x ^ i = ((2 * ↑l + 3) * ((if i = 0 then 0 else leg w (l + 1) (i - 1)) * x ^ i) - (↑l + 1) * (leg w l i * x ^ i)) / (↑l + 2)
  rw [leg, if_neg (by omega)]; simp only [Nat.add_sub_cancel, Nat.add_one_sub_one]; push_cast; /-> ⊢ (((2 * (↑l + 2) - 1) / (↑l + 2) * if i = 0 then 0 else leg w (l + 1) (i - 1)) - (↑l + 2 - 1) / (↑l + 2) * leg w l i) * x ^ i = … -/ ring
lemma lp_init (x) : lp 0 0 x = 1 ∧ lp 0 1 x = x ∧ lp 1 0 x = 0 ∧ lp 1 1 x = 1 := by simp [lp, Finset.sum_range_succ, leg]
lemma unleg_sum (b x) : x ^ b = ∑ l ∈ Finset.range (b + 1), unleg b l * lp 0 l x := by
  induction b with
  --> ⊢ x ^ 0 = ∑ l ∈ Finset.range (0 + 1), unleg 0 l * lp 0 l x
  | zero => simp [unleg, lp_init]
  | succ b ih =>
    --> ih : x ^ b = ∑ l ∈ Finset.range (b + 1), unleg b l * lp 0 l x
    --> ⊢ x ^ (b + 1) = ∑ l ∈ Finset.range (b + 1 + 1), unleg (b + 1) l * lp 0 l x
    have z (l) (h : b < l) : unleg b l = 0 := by rw [unleg, if_pos h]
    let A := fun l : ℕ => l / (2 * (l : ℝ) - 1) * unleg b (l - 1) * lp 0 l x
    let B := fun l : ℕ => l / (2 * (l : ℝ) + 1) * unleg b l * lp 0 (l - 1) x
    calc _ = ∑ l ∈ Finset.range (b + 1), (A (l + 1) + B l) := by
          rw [pow_succ, ih, Finset.sum_mul]
          --> ⊢ ∑ i ∈ Finset.range (b + 1), unleg b i * lp 0 i x * x = ∑ l ∈ Finset.range (b + 1), (A (l + 1) + B l)
          refine Finset.sum_congr rfl fun l _ => ?_
          --> l : ℕ;  x✝ : l ∈ Finset.range (b + 1)  ⊢ unleg b l * lp 0 l x * x = A (l + 1) + B l
          rcases l with _ | l
          --> x✝ : 0 ∈ Finset.range (b + 1)  ⊢ unleg b 0 * lp 0 0 x * x = A (0 + 1) + B 0
          · norm_num [A, B, lp_init]
          --> x✝ : l + 1 ∈ Finset.range (b + 1)  ⊢ unleg b (l + 1) * lp 0 (l + 1) x * x = A (l + 1 + 1) + B (l + 1)
          · simp only [A, B, lp_rec, Nat.add_sub_cancel]; push_cast
            --> ⊢ … = (↑l + 1 + 1) / (2 * (↑l + 1 + 1) - 1) * unleg b (l + 1) * (((2 * ↑l + 3) * x * lp 0 (l + 1) x - (↑l + 1) * lp 0 l x) / (↑l + 2)) + (↑l + 1) / (2 * (↑l + 1) + 1) * unleg b (l + 1) * lp 0 l x
            rw [show 2 * ((l : ℝ) + 1 + 1) - 1 = 2 * (l + 1) + 1 by ring]; field_simp; /-> ⊢ … * ((↑l + 1) * 2 + 1) * (↑l + 2) = unleg b (l + 1) * ((↑l + 1 + 1) * (lp 0 (l + 1) x * x * (↑l * 2 + 3) - (↑l + 1) * lp 0 l x) + (↑l + 1) * lp 0 l x * (↑l + 2)) -/ ring
      _ = ∑ l ∈ Finset.range (b + 1 + 1), (A l + B (l + 1)) := by
          have := Finset.sum_range_succ' B (b + 1 + 1)
          --> this : ∑ k ∈ Finset.range (b + 1 + 1 + 1), B k = ∑ k ∈ Finset.range (b + 1 + 1), B (k + 1) + B 0
          rw [Finset.sum_range_succ B, Finset.sum_range_succ B] at this
          --> this : ∑ x ∈ Finset.range (b + 1), B x + B (b + 1) + B (b + 2) = ∑ k ∈ Finset.range (b + 1 + 1), B (k + 1) + B 0
          simp only [Finset.sum_add_distrib, Finset.sum_range_succ' A (b + 1)]
          --> ⊢ ∑ x ∈ Finset.range (b + 1), A (x + 1) + ∑ x ∈ Finset.range (b + 1), B x = ∑ x ∈ Finset.range (b + 1), A (x + 1) + A 0 + ∑ x ∈ Finset.range (b + 1 + 1), B (x + 1)
          have a : A 0 = 0 ∧ B 0 = 0 ∧ B (b + 1) = 0 ∧ B (b + 1 + 1) = 0 := by simp [A, B, z (b + 1), z (b + 1 + 1) (by omega)]
          linarith [a.1, a.2.1, a.2.2.1, a.2.2.2]
      _ = _ := Finset.sum_congr rfl fun l h => by
          --> l : ℕ;  h : l ∈ Finset.range (b + 1 + 1)  ⊢ A l + B (l + 1) = unleg (b + 1) l * lp 0 l x
          rw [unleg, if_neg (by grind), if_neg (by omega)]; simp only [A, B, Nat.add_sub_cancel]; push_cast; /-> ⊢ ↑l / (2 * ↑l - 1) * unleg b (l - 1) * lp 0 l x + (↑l + 1) / (2 * (↑l + 1) + 1) * unleg b (l + 1) * lp 0 l x = (↑l / (2 * ↑l - 1) * unleg b (l - 1) + (↑l + 1) / (2 * ↑l + 3) * unleg b (l + 1)) * lp 0 l x -/ ring
lemma lp_smooth (w l) : ContDiff ℝ (⊤ : ℕ∞) (lp w l) := by unfold lp; /-> ⊢ ContDiff ℝ ↑⊤ fun x => ∑ i ∈ Finset.range (l + 1), leg w l i * x ^ i -/ fun_prop
@[fun_prop] lemma lp_cont (w l) : Continuous (lp w l) := (lp_smooth w l).continuous
lemma smooth_deriv {f : ℝ → ℝ} (h : ContDiff ℝ (⊤ : ℕ∞) f) (x) : HasDerivAt f (deriv f x) x := (h.differentiable (by simp) x).hasDerivAt
lemma lp_d (w l x) : HasDerivAt (lp w l) (deriv (lp w l) x) x := smooth_deriv (lp_smooth w l) x
lemma lp_ode (w) (hw : w < 2) (l : ℕ) (x) :
    (x ^ 2 - 1) * deriv (lp w l) x = (l + 1) * (lp w (l + 1) x - x * lp w l x) - w * lp 0 l x ∧
    deriv (lp w (l + 1)) x = x * deriv (lp w l) x + (l + 1) * lp w l x - w * deriv (lp 0 l) x / (l + 1) := by
  induction l generalizing w with
  | zero =>
    --> ⊢ (x ^ 2 - 1) * deriv (lp w 0) x = (↑0 + 1) * (lp w (0 + 1) x - x * lp w 0 x) - ↑w * lp 0 0 x ∧ deriv (lp w (0 + 1)) x = x * deriv (lp w 0) x + (↑0 + 1) * lp w 0 x - ↑w * deriv (lp 0 0) x / (↑0 + 1)
    have e := fun w l => show lp w l = fun x => lp w l x from rfl
    --> e : ∀ (w l : ℕ), lp w l = fun x => lp w l x
    interval_cases w <;> simp [funext fun x => (lp_init x).1, funext fun x => (lp_init x).2.1, funext fun x => (lp_init x).2.2.1, funext fun x => (lp_init x).2.2.2]
  | succ l ih =>
    --> ih : ∀ w < 2, (x ^ 2 - 1) * deriv (lp w l) x = (↑l + 1) * (lp w (l + 1) x - x * lp w l x) - ↑w * lp 0 l x ∧ deriv (lp w (l + 1)) x = x * deriv (lp w l) x + (↑l + 1) * lp w l x - ↑w * deriv (lp 0 l) x / (↑l + 1)
    --> ⊢ (x ^ 2 - 1) * deriv (lp w (l + 1)) x = (↑(l + 1) + 1) * (lp w (l + 1 + 1) x - x * lp w (l + 1) x) - ↑w * lp 0 (l + 1) x ∧ deriv (lp w (l + 1 + 1)) x = x * deriv (lp w (l + 1)) x + (↑(l + 1) + 1) * lp w (l + 1) x - ↑w * deriv (lp 0 (l + 1)) x / (↑(l + 1) + 1)
    obtain ⟨a, b⟩ := ih w hw; obtain ⟨c, d⟩ := ih 0 two_pos
    --> a : (x ^ 2 - 1) * deriv (lp w l) x = (↑l + 1) * (lp w (l + 1) x - x * lp w l x) - ↑w * lp 0 l x
    --> b : deriv (lp w (l + 1)) x = x * deriv (lp w l) x + (↑l + 1) * lp w l x - ↑w * deriv (lp 0 l) x / (↑l + 1)
    --> c : (x ^ 2 - 1) * deriv (lp 0 l) x = (↑l + 1) * (lp 0 (l + 1) x - x * lp 0 l x) - ↑0 * lp 0 l x
    --> d : deriv (lp 0 (l + 1)) x = x * deriv (lp 0 l) x + (↑l + 1) * lp 0 l x - ↑0 * deriv (lp 0 l) x / (↑l + 1)
    have D := (((((hasDerivAt_id' x).const_mul (2 * (l : ℝ) + 3)).fun_mul (lp_d w (l + 1) x)).fun_sub ((lp_d w l x).const_mul ((l : ℝ) + 1))).div_const ((l : ℝ) + 2)).deriv
    --> D : deriv (fun x => ((2 * ↑l + 3) * x * lp w (l + 1) x - (↑l + 1) * lp w l x) / (↑l + 2)) x = ((2 * ↑l + 3) * 1 * lp w (l + 1) x + (2 * ↑l + 3) * x * deriv (lp w (l + 1)) x - (↑l + 1) * deriv (lp w l) x) / (↑l + 2)
    simp only [← lp_rec] at D
    --> D : deriv (fun x => lp w (l + 2) x) x = …
    rw [D, lp_rec, b, d]; push_cast at c ⊢
    --> c : (x ^ 2 - 1) * deriv (lp 0 l) x = (↑l + 1) * (lp 0 (l + 1) x - x * lp 0 l x) - 0 * lp 0 l x
    --> ⊢ (long)
    constructor
    --> ⊢ (x ^ 2 - 1) * (x * deriv (lp w l) x + (↑l + 1) * lp w l x - ↑w * deriv (lp 0 l) x / (↑l + 1)) = (↑l + 1 + 1) * (((2 * ↑l + 3) * x * lp w (l + 1) x - (↑l + 1) * lp w l x) / (↑l + 2) - x * lp w (l + 1) x) - ↑w * lp 0 (l + 1) x
    · linear_combination (norm := skip) x * a - w / (l + 1) * c
      --> ⊢ … + (x * ((↑l + 1) * (lp w (l + 1) x - x * lp w l x) - ↑w * lp 0 l x) + ↑w / (↑l + 1) * ((x ^ 2 - 1) * deriv (lp 0 l) x)) - (… + (x * ((x ^ 2 - 1) * deriv (lp w l) x) + ↑w / (↑l + 1) * ((↑l + 1) * (lp 0 (l + 1) x - x * lp 0 l x) - 0 * lp 0 l x))) = 0
      field_simp; ring
    --> ⊢ ((2 * ↑l + 3) * 1 * lp w (l + 1) x + (2 * ↑l + 3) * x * (x * deriv (lp w l) x + (↑l + 1) * lp w l x - ↑w * deriv (lp 0 l) x / (↑l + 1)) - (↑l + 1) * deriv (lp w l) x) / (↑l + 2) = x * (x * deriv (lp w l) x + (↑l + 1) * lp w l x - ↑w * deriv (lp 0 l) x / (↑l + 1)) + (↑l + 1 + 1) * lp w (l + 1) x - ↑w * (x * deriv (lp 0 l) x + (↑l + 1) * lp 0 l x - 0 * deriv (lp 0 l) x / (↑l + 1)) / (↑l + 1 + 1)
    · linear_combination (norm := skip) (l + 1) / (l + 2) * a
      --> ⊢ … + (↑l + 1) / (↑l + 2) * ((↑l + 1) * (lp w (l + 1) x - x * lp w l x) - ↑w * lp 0 l x) - (… + (↑l + 1) / (↑l + 2) * ((x ^ 2 - 1) * deriv (lp w l) x)) = 0
      field_simp; ring
lemma lp_wr (l : ℕ) (x) : (l + 1) * (lp 0 l x * lp 1 (l + 1) x - lp 1 l x * lp 0 (l + 1) x) = 1 := by
  induction l with
  --> ⊢ (↑0 + 1) * (lp 0 0 x * lp 1 (0 + 1) x - lp 1 0 x * lp 0 (0 + 1) x) = 1
  | zero => simp [lp_init]
  --> ih : (↑l + 1) * (lp 0 l x * lp 1 (l + 1) x - lp 1 l x * lp 0 (l + 1) x) = 1
  --> ⊢ (↑(l + 1) + 1) * (lp 0 (l + 1) x * lp 1 (l + 1 + 1) x - lp 1 (l + 1) x * lp 0 (l + 1 + 1) x) = 1
  | succ l ih => refine Eq.trans ?_ ih; rw [lp_rec, lp_rec]; push_cast; field_simp; /-> ⊢ (↑l + 1 + 1) * (lp 0 (l + 1) x * ((↑l * 2 + 3) * x * lp 1 (l + 1) x - (↑l + 1) * lp 1 l x) - lp 1 (l + 1) x * (lp 0 (l + 1) x * (↑l * 2 + 3) * x - (↑l + 1) * lp 0 l x)) = (↑l + 1) * (↑l + 2) * (lp 1 (l + 1) x * lp 0 l x - lp 0 (l + 1) x * lp 1 l x) -/ ring
lemma lp_ge (l : ℕ) (h : 1 ≤ x) : x ^ l ≤ lp 0 l x ∧ x * lp 0 l x ≤ lp 0 (l + 1) x := by
  induction l with
  --> ⊢ x ^ 0 ≤ lp 0 0 x ∧ x * lp 0 0 x ≤ lp 0 (0 + 1) x
  | zero => simp [lp_init]
  | succ l ih =>
    --> ih : x ^ l ≤ lp 0 l x ∧ x * lp 0 l x ≤ lp 0 (l + 1) x
    --> ⊢ x ^ (l + 1) ≤ lp 0 (l + 1) x ∧ x * lp 0 (l + 1) x ≤ lp 0 (l + 1 + 1) x
    have p : 1 ≤ lp 0 l x := (one_le_pow₀ h).trans ih.1
    have q : lp 0 l x ≤ lp 0 (l + 1) x := by nlinarith
    refine ⟨by rw [pow_succ]; nlinarith, ?_⟩
    --> ⊢ x * lp 0 (l + 1) x ≤ lp 0 (l + 1 + 1) x
    rw [lp_rec, le_div_iff₀ (by positivity)]
    --> ⊢ x * lp 0 (l + 1) x * (↑l + 2) ≤ (2 * ↑l + 3) * x * lp 0 (l + 1) x - (↑l + 1) * lp 0 l x
    nlinarith [mul_nonneg (Nat.cast_add_one_pos (α := ℝ) l).le (by nlinarith : 0 ≤ x * lp 0 (l + 1) x - lp 0 l x)]
lemma lp_one (l) (h : 1 ≤ x) : 1 ≤ lp 0 l x := (one_le_pow₀ h).trans (lp_ge l h).1
lemma lp_lim (l) : Tendsto (fun x => lp 1 l x / lp 0 l x) atTop (𝓝 0) := by
  induction l with
  --> ⊢ Tendsto (fun x => lp 1 0 x / lp 0 0 x) atTop (𝓝 0)
  | zero => simp [lp_init]
  | succ l ih =>
    --> ih : Tendsto (fun x => lp 1 l x / lp 0 l x) atTop (𝓝 0)
    --> ⊢ Tendsto (fun x => lp 1 (l + 1) x / lp 0 (l + 1) x) atTop (𝓝 0)
    have t : Tendsto (fun x => lp 0 l x * lp 0 (l + 1) x) atTop atTop := tendsto_atTop_mono' _ ((eventually_ge_atTop 1).mono fun x h => by
      --> x : ℝ;  h : 1 ≤ x  ⊢ id x ≤ (fun x => lp 0 l x * lp 0 (l + 1) x) x
      change x ≤ _ * _; nlinarith [lp_one l h, lp_one (l + 1) h, (lp_ge l h).2]) tendsto_id
    have := ih.add (t.inv_tendsto_atTop.div_const ((l : ℝ) + 1))
    --> this : Tendsto (fun x => lp 1 l x / lp 0 l x + (fun x => lp 0 l x * lp 0 (l + 1) x)⁻¹ x / (↑l + 1)) atTop (𝓝 (0 + 0 / (↑l + 1)))
    rw [zero_div, add_zero] at this
    --> this : Tendsto (fun x => lp 1 l x / lp 0 l x + (fun x => lp 0 l x * lp 0 (l + 1) x)⁻¹ x / (↑l + 1)) atTop (𝓝 0)
    refine this.congr' ((eventually_ge_atTop 1).mono fun x h => ?_)
    --> x : ℝ;  h : 1 ≤ x  ⊢ lp 1 l x / lp 0 l x + (fun x => lp 0 l x * lp 0 (l + 1) x)⁻¹ x / (↑l + 1) = … x
    have := one_pos.trans_le (lp_one l h); have := one_pos.trans_le (lp_one (l + 1) h)
    --> this✝ : 0 < lp 0 l x;  this : 0 < lp 0 (l + 1) x
    simp only [Pi.inv_apply]; field_simp; /-> ⊢ lp 1 l x * lp 0 (l + 1) x * (↑l + 1) + 1 = lp 0 l x * (↑l + 1) * lp 1 (l + 1) x -/ linarith [lp_wr l x]
lemma lp_mono (l) : MonotoneOn (lp 0 l) (Ici 1) :=
  monotoneOn_of_deriv_nonneg (convex_Ici 1) (by fun_prop) (fun x _ => (lp_d 0 l x).differentiableAt.differentiableWithinAt) fun x h => by
    --> ⊢ 0 ≤ deriv (lp 0 l) x
    rw [interior_Ici] at h
    --> h : x ∈ Ioi 1
    refine nonneg_of_mul_nonneg_right ?_ (sq_gt h)
    --> ⊢ 0 ≤ (x ^ 2 - 1) * deriv (lp 0 l) x
    rw [(lp_ode 0 two_pos l x).1]; /-> ⊢ 0 ≤ (↑l + 1) * (lp 0 (l + 1) x - x * lp 0 l x) - ↑0 * lp 0 l x -/ simpa using mul_nonneg (Nat.cast_add_one_pos (α := ℝ) l).le (sub_nonneg.2 (lp_ge l (le_of_lt h)).2)
lemma Slow.sum {X} [NormedAddCommGroup X] {f : ℕ → X → ℝ} (n) (h : ∀ i, Slow (f i)) : Slow fun x => ∑ i ∈ Finset.range n, f i x := by
  rw [← Finset.sum_fn]; /-> ⊢ Slow (∑ c ∈ Finset.range n, f c) -/ exact Finset.sum_induction _ Slow (fun _ _ => Slow.add) (.const 0) fun i _ => h i
lemma Dk.lp {F} (h : Dk F) (w l) : Dk fun x => lp w l x * F x := h.mul (H2.lp w l) (lp_cont w l) (Slow.sum _ fun i => by slow)
lemma bd_xi {f : ℝ → ℝ} (m : Measurable f) (h : ∃ C, ∀ x ≥ 1, |f x| ≤ C) : Bd fun x => f (xi x) :=
  ⟨by fun_prop, h.imp fun _ k x => k _ (one_le_xi x)⟩

def UL (l : ℕ) (F : ℝ → ℝ) (x : ℝ) : ℝ :=
  lp 0 l x * (BB (ww fun t => lp 0 l t * F t) x - BB (fun t => lp 1 l t * F t) x) - lp 1 l x * AA (fun t => lp 0 l t * F t) x
lemma radial (l : ℕ) {F} (hF : Dk F) : ∃ U' : ℝ → ℝ, Continuous U' ∧ (∀ x, HasDerivAt (UL l F) (U' x) x) ∧
    (∀ x > 1, HasDerivAt U' ((l * (l + 1) * UL l F x - F x - 2 * x * U' x) / (x ^ 2 - 1)) x) ∧
    (∃ C, ∀ x ≥ 1, |x ^ (l + 1) * UL l F x| ≤ C) ∧ ∃ C, ∀ x ≥ 1, |x ^ 2 * (x ^ l * U' x)| ≤ C := by
  have k0 := hF.lp 0 l; have k1 := hF.lp 1 l
  --> k0 : Dk fun x => lp 0 l x * F x;  k1 : Dk fun x => lp 1 l x * F x
  let A := AA fun t => lp 0 l t * F t
  let w := ww fun t => lp 0 l t * F t
  let T := fun x => BB w x - BB (fun t => lp 1 l t * F t) x
  let M := fun j x => ((l : ℝ) + 1) * (lp j (l + 1) x - x * lp j l x)
  have cw : Continuous w := cont_ww k0.1
  have Aw (x) (h : 1 ≤ x) : (x ^ 2 - 1) * w x = A x := ww_mul _ h
  have dA (x) : HasDerivAt A (lp 0 l x * F x) x := AA_deriv k0.1 x
  have dT (x) : HasDerivAt T (-w x - -(lp 1 l x * F x)) x := ((AA_deriv cw x).const_sub _).sub ((AA_deriv k1.1 x).const_sub _)
  have dM (j) (h : j < 2) (x) : HasDerivAt (M j) (l * (l + 1) * lp j l x - j * deriv (lp 0 l) x) x :=
    (((lp_d j (l + 1) x).fun_sub ((hasDerivAt_id' x).fun_mul (lp_d j l x))).const_mul _).congr_deriv (by
      --> j : ℕ;  h : j < 2;  x : ℝ
      --> ⊢ (↑l + 1) * (deriv (lp j (l + 1)) x - (1 * lp j l x + x * deriv (lp j l) x)) = ↑l * (↑l + 1) * lp j l x - ↑j * deriv (lp 0 l) x
      rw [(lp_ode j h l x).2]; field_simp; /-> ⊢ (↑l + 1) * (x * deriv (lp j l) x + (↑l + 1) * lp j l x) - ↑j * deriv (lp 0 l) x - (↑l + 1) * (lp j l x + x * deriv (lp j l) x) = … -/ ring)
  have eU (x) : UL l F x = lp 0 l x * T x - lp 1 l x * A x := rfl
  have e0 (x) : (x ^ 2 - 1) * deriv (lp 0 l) x = M 0 x := by simpa using (lp_ode 0 two_pos l x).1
  have e1 (x) : (x ^ 2 - 1) * deriv (lp 1 l) x = M 1 x - lp 0 l x := by simpa using (lp_ode 1 one_lt_two l x).1
  have wr (x) : lp 0 l x * M 1 x - lp 1 l x * M 0 x = 1 := by simp only [M]; /-> ⊢ lp 0 l x * ((↑l + 1) * (lp 1 (l + 1) x - x * lp 1 l x)) - lp 1 l x * ((↑l + 1) * (lp 0 (l + 1) x - x * lp 0 l x)) = 1 -/ linear_combination lp_wr l x
  let U' := fun x => deriv (lp 0 l) x * T x - lp 0 l x * w x - deriv (lp 1 l) x * A x
  have cU : Continuous U' := by
    have := cont_of_deriv dA; have := cont_of_deriv dT
    --> this✝ : Continuous A;  this : Continuous T
    have := (lp_smooth 0 l).continuous_deriv (by simp); have := (lp_smooth 1 l).continuous_deriv (by simp)
    --> this✝ : Continuous (deriv (lp 0 l));  this : Continuous (deriv (lp 1 l))
    simp only [U']; /-> ⊢ Continuous fun x => deriv (lp 0 l) x * T x - lp 0 l x * w x - deriv (lp 1 l) x * A x -/ fun_prop
  have fl (x) (h : 1 ≤ x) : (x ^ 2 - 1) * U' x = M 0 x * T x - M 1 x * A x := by
    simp only [U']; /-> ⊢ (x ^ 2 - 1) * (deriv (lp 0 l) x * T x - lp 0 l x * w x - deriv (lp 1 l) x * A x) = M 0 x * T x - M 1 x * A x -/ linear_combination T x * e0 x - A x * e1 x - lp 0 l x * Aw x h
  obtain ⟨C, bA : ∀ x ≥ 1, |A x| ≤ C⟩ := k0.AA_le
  --> C : ℝ;  bA : ∀ x ≥ 1, |A x| ≤ C
  have C0 := (abs_nonneg _).trans (bA 1 le_rfl)
  --> C0 : 0 ≤ C
  have P0 {x} (h : 1 ≤ x) := one_pos.trans_le (lp_one l h)
  --> P0 : ∀ {x : ℝ}, 1 ≤ x → 0 < lp 0 l x
  let H := fun x => T x - A x * (lp 1 l x / lp 0 l x)
  have lH : Tendsto H atTop (𝓝 0) := by
    simpa using ((BB_lim k0.ww_int).sub (BB_lim (k1.int 1))).sub (bdd_le_mul_tendsto_zero' C (eventually_atTop.2 ⟨1, bA⟩) (lp_lim l))
  have dH (x) (h : 1 < x) : HasDerivAt H (-(w x / lp 0 l x ^ 2)) x := by
    have := P0 h.le
    --> this : 0 < lp 0 l x
    refine ((dT x).fun_sub ((dA x).fun_mul ((lp_d 1 l x).fun_div (lp_d 0 l x) this.ne'))).congr_deriv ?_
    --> ⊢ -w x - -(lp 1 l x * F x) - (lp 0 l x * F x * (lp 1 l x / lp 0 l x) + A x * ((deriv (lp 1 l) x * lp 0 l x - lp 1 l x * deriv (lp 0 l) x) / lp 0 l x ^ 2)) = -(w x / lp 0 l x ^ 2)
    rw [← Aw x h.le]; field_simp
    --> ⊢ (-w x - -(lp 1 l x * F x)) * lp 0 l x ^ 2 - (lp 1 l x * F x * lp 0 l x ^ 2 + w x * (x ^ 2 - 1) * (lp 0 l x * deriv (lp 1 l) x - lp 1 l x * deriv (lp 0 l) x)) = -w x
    linear_combination w x * (lp 1 l x * e0 x - lp 0 l x * e1 x - wr x)
  obtain ⟨D, bw : ∀ x ≥ 1, |x ^ 2 * w x| ≤ D⟩ := k0.ww_le
  --> D : ℝ;  bw : ∀ x ≥ 1, |x ^ 2 * w x| ≤ D
  have D0 := (abs_nonneg _).trans (bw 1 le_rfl)
  --> D0 : 0 ≤ D
  have bH (x) (h : 1 ≤ x) : |H x| ≤ D / lp 0 l x ^ 2 / x := by
    have x0 := one_pos.trans_le h; have := P0 h
    --> x0 : 0 < x;  this : 0 < lp 0 l x
    have i := (integrableOn_Ioi_rpow_of_lt (a := -2) (by norm_num) x0).const_mul (D / lp 0 l x ^ 2)
    --> i : Integrable (fun x_1 => D / lp 0 l x ^ 2 * x_1 ^ (-2)) (volume.restrict (Ioi x))
    have b : ∀ᵐ t ∂volume.restrict (Ioi x), ‖-(w t / lp 0 l t ^ 2)‖ ≤ D / lp 0 l x ^ 2 * t ^ (-2 : ℝ) :=
      ae_restrict_of_forall_mem measurableSet_Ioi fun t (ht : x < t) => by
        --> t : ℝ;  ht : x < t  ⊢ ‖-(w t / lp 0 l t ^ 2)‖ ≤ D / lp 0 l x ^ 2 * t ^ (-2)
        have t0 := x0.trans ht
        --> t0 : 0 < t
        rw [rpow_neg t0.le, le_mul_inv_iff₀ (by positivity), norm_neg, norm_div, norm_of_nonneg (sq_nonneg _), div_mul_eq_mul_div]
        --> ⊢ ‖w t‖ * t ^ 2 / lp 0 l t ^ 2 ≤ D / lp 0 l x ^ 2
        gcongr
        --> ⊢ ‖w t‖ * t ^ 2 ≤ D
        · simpa [mul_comm] using bw t (h.trans ht.le)
        --> ⊢ lp 0 l x ≤ lp 0 l t
        · exact lp_mono l h (h.trans ht.le) ht.le
    have e := integral_Ioi_of_hasDerivAt_of_tendsto
      ((dT x).fun_sub ((dA x).fun_mul ((lp_d 1 l x).fun_div (lp_d 0 l x) this.ne'))).continuousAt.continuousWithinAt
      (fun t ht => dH t (h.trans_lt ht)) (i.mono' (Measurable.aestronglyMeasurable (by fun_prop)) b) lH
    --> e : ∫ (x : ℝ) in Ioi x, -(w x / lp 0 l x ^ 2) = 0 - (T x - A x * (lp 1 l x / lp 0 l x))
    have := norm_integral_le_of_norm_le i b
    --> this : ‖∫ (x : ℝ) in Ioi x, -(w x / lp 0 l x ^ 2)‖ ≤ ∫ (x_1 : ℝ) in Ioi x, D / lp 0 l x ^ 2 * x_1 ^ (-2)
    rw [e, integral_const_mul, integral_Ioi_rpow_of_lt (by norm_num) x0, zero_sub, norm_neg] at this
    --> this : ‖T x - A x * (lp 1 l x / lp 0 l x)‖ ≤ D / lp 0 l x ^ 2 * (-x ^ (-2 + 1) / (-2 + 1))
    exact this.trans_eq (by norm_num [rpow_neg_one]; /-> ⊢ D / lp 0 l x ^ 2 * x⁻¹ = D / lp 0 l x ^ 2 / x -/ ring)
  refine ⟨U', cU, fun x => ?_, fun x h => ?_, ⟨D, fun x h => ?_⟩, near_one (by fun_prop) ⟨l * D + C, fun x h => ?_⟩⟩
  --> x : ℝ  ⊢ HasDerivAt (UL l F) (U' x) x
  · exact (((lp_d 0 l x).fun_mul (dT x)).fun_sub ((lp_d 1 l x).fun_mul (dA x))).congr_deriv (by simp only [U']; /-> ⊢ deriv (lp 0 l) x * T x + lp 0 l x * (-w x - -(lp 1 l x * F x)) - (deriv (lp 1 l) x * A x + lp 1 l x * (lp 0 l x * F x)) = deriv (lp 0 l) x * T x - lp 0 l x * w x - deriv (lp 1 l) x * A x -/ ring)
  --> x : ℝ;  h : x > 1  ⊢ HasDerivAt U' ((↑l * (↑l + 1) * UL l F x - F x - 2 * x * U' x) / (x ^ 2 - 1)) x
  · have := sq_gt h
    --> this : 0 < x ^ 2 - 1
    refine (((((dM 0 two_pos x).fun_mul (dT x)).fun_sub ((dM 1 one_lt_two x).fun_mul (dA x))).fun_div
      ((hasDerivAt_pow 2 x).sub_const 1) this.ne').congr_deriv ?_).congr_of_eventuallyEq ((lt_mem_nhds h).mono fun t k => ?_)
    --> ⊢ (((↑l * (↑l + 1) * lp 0 l x - ↑0 * deriv (lp 0 l) x) * T x + M 0 x * (-w x - -(lp 1 l x * F x)) - ((↑l * (↑l + 1) * lp 1 l x - ↑1 * deriv (lp 0 l) x) * A x + M 1 x * (lp 0 l x * F x))) * (x ^ 2 - 1) - (M 0 x * T x - M 1 x * A x) * (↑2 * x ^ (2 - 1))) / (x ^ 2 - 1) ^ 2 = … / (x ^ 2 - 1)
    · rw [← fl x h.le, eU]; push_cast; field_simp
      --> ⊢ (↑l * (↑l + 1) * lp 0 l x - 0 * deriv (lp 0 l) x) * T x + M 0 x * (-w x - -(lp 1 l x * F x)) - ((↑l * (↑l + 1) * lp 1 l x - deriv (lp 0 l) x) * A x + lp 0 l x * F x * M 1 x) - x * U' x * 2 = ↑l * (↑l + 1) * (lp 0 l x * T x - lp 1 l x * A x) - F x - x * U' x * 2
      linear_combination w x * e0 x - deriv (lp 0 l) x * Aw x h.le - F x * wr x
    --> t : ℝ;  k : 1 < t  ⊢ U' t = (fun y => (M 0 y * T y - M 1 y * A y) / (y ^ 2 - 1)) t
    · simp only [← fl t k.le, mul_div_cancel_left₀ _ (sq_gt k).ne']
  --> x : ℝ;  h : x ≥ 1  ⊢ |x ^ (l + 1) * UL l F x| ≤ D
  · have x0 := one_pos.trans_le h; have := P0 h
    --> x0 : 0 < x;  this : 0 < lp 0 l x
    rw [show UL l F x = lp 0 l x * H x by simp only [eU, H]; field_simp, abs_mul, abs_mul, abs_of_pos this, abs_of_pos (pow_pos x0 _), pow_succ]
    --> ⊢ x ^ l * x * (lp 0 l x * |H x|) ≤ D
    grw [bH x h, (lp_ge l h).1]
    --> ⊢ lp 0 l x * x * (lp 0 l x * (D / lp 0 l x ^ 2 / x)) ≤ D
    apply le_of_eq; /-> ⊢ lp 0 l x * x * (lp 0 l x * (D / lp 0 l x ^ 2 / x)) = D -/ field_simp
  --> x : ℝ;  h : x ≥ 1  ⊢ |(x ^ 2 - 1) * (x ^ l * U' x)| ≤ ↑l * D + C
  · have x0 := one_pos.trans_le h; have p := P0 h
    --> x0 : 0 < x;  p : 0 < lp 0 l x
    have m0 : 0 ≤ M 0 x := mul_nonneg (by positivity) (sub_nonneg.2 (lp_ge l h).2)
    have m1 : M 0 x ≤ l * x * lp 0 l x := by
      simp only [M]
      --> ⊢ (↑l + 1) * (lp 0 (l + 1) x - x * lp 0 l x) ≤ ↑l * x * lp 0 l x
      rcases l.eq_zero_or_eq_succ_pred with e | e <;> rw [e]
      --> e : l = 0  ⊢ (↑0 + 1) * (lp 0 (0 + 1) x - x * lp 0 0 x) ≤ ↑0 * x * lp 0 0 x
      · simp [lp_init]
      --> e : l = l.pred.succ
      --> ⊢ (↑l.pred.succ + 1) * (lp 0 (l.pred.succ + 1) x - x * lp 0 l.pred.succ x) ≤ ↑l.pred.succ * x * lp 0 l.pred.succ x
      · rw [lp_rec]; push_cast
        --> ⊢ (↑l.pred + 1 + 1) * (((2 * ↑l.pred + 3) * x * lp 0 (l.pred + 1) x - (↑l.pred + 1) * lp 0 l.pred x) / (↑l.pred + 2) - x * lp 0 l.pred.succ x) ≤ (↑l.pred + 1) * x * lp 0 l.pred.succ x
        have := one_pos.trans_le (lp_one l.pred h)
        --> this : 0 < lp 0 l.pred x
        apply le_of_sub_nonneg
        --> ⊢ 0 ≤ … - (↑l.pred + 1 + 1) * (((2 * ↑l.pred + 3) * x * lp 0 (l.pred + 1) x - (↑l.pred + 1) * lp 0 l.pred x) / (↑l.pred + 2) - x * lp 0 l.pred.succ x)
        exact (by positivity : 0 ≤ ((l.pred : ℝ) + 1) * lp 0 l.pred x).trans_eq (by simp only [Nat.succ_eq_add_one]; field_simp; /-> ⊢ (↑l.pred + 1) * lp 0 l.pred x * (↑l.pred + 2) = (↑l.pred + 1) * x * lp 0 (l.pred + 1) x * (↑l.pred + 2) - (↑l.pred + 1 + 1) * (x * lp 0 (l.pred + 1) x * (↑l.pred * 2 + 3) - (↑l.pred + 1) * lp 0 l.pred x - x * lp 0 (l.pred + 1) x * (↑l.pred + 2)) -/ ring)
    rw [mul_left_comm, fl x h, show M 0 x * T x - M 1 x * A x = M 0 x * H x - A x / lp 0 l x by simp only [H]; field_simp; /-> ⊢ (M 0 x * T x - M 1 x * A x) * lp 0 l x = M 0 x * (T x * lp 0 l x - A x * lp 1 l x) - A x -/ linear_combination -A x * wr x]
    --> ⊢ |x ^ l * (M 0 x * H x - A x / lp 0 l x)| ≤ ↑l * D + C
    rw [abs_mul, abs_of_pos (pow_pos x0 _)]
    --> ⊢ x ^ l * |M 0 x * H x - A x / lp 0 l x| ≤ ↑l * D + C
    grw [(lp_ge l h).1, abs_sub]
    --> ⊢ lp 0 l x * (|M 0 x * H x| + |A x / lp 0 l x|) ≤ ↑l * D + C
    rw [abs_mul, abs_div, abs_of_nonneg m0, abs_of_pos p]
    --> ⊢ lp 0 l x * (M 0 x * |H x| + |A x| / lp 0 l x) ≤ ↑l * D + C
    grw [bH x h, m1, bA x h]
    --> ⊢ lp 0 l x * (↑l * x * lp 0 l x * (D / lp 0 l x ^ 2 / x) + C / lp 0 l x) ≤ ↑l * D + C
    apply le_of_eq; /-> ⊢ lp 0 l x * (↑l * x * lp 0 l x * (D / lp 0 l x ^ 2 / x) + C / lp 0 l x) = ↑l * D + C -/ field_simp

lemma potential_eq (l : ℕ) {F} (hF : Dk F) {y : Space} (hy : y 1 ≠ 0) :
    HasInt (fun x => F (xi x) * lp 0 l (eta x) / (DD x * rr y x)) (4 * π * (UL l F (xi y) * lp 0 l (eta y))) := by
  obtain ⟨U', c1, d0, d1, b0, b1⟩ := radial l hF
  --> U' : ℝ → ℝ;  c1 : Continuous U';  d0 : ∀ (x : ℝ), HasDerivAt (UL l F) (U' x) x
  --> d1 : ∀ x > 1, HasDerivAt U' ((↑l * (↑l + 1) * UL l F x - F x - 2 * x * U' x) / (x ^ 2 - 1)) x
  --> b0 : ∃ C, ∀ x ≥ 1, |x ^ (l + 1) * UL l F x| ≤ C;  b1 : ∃ C, ∀ x ≥ 1, |x ^ 2 * (x ^ l * U' x)| ≤ C
  generalize UL l F = U at *
  --> U : ℝ → ℝ;  d0 : ∀ (x : ℝ), HasDerivAt U (U' x) x
  --> d1 : ∀ x > 1, HasDerivAt U' ((↑l * (↑l + 1) * U x - F x - 2 * x * U' x) / (x ^ 2 - 1)) x
  --> b0 : ∃ C, ∀ x ≥ 1, |x ^ (l + 1) * U x| ≤ C
  --> ⊢ HasInt (fun x => F (xi x) * lp 0 l (eta x) / (DD x * rr y x)) (4 * π * (U (xi y) * lp 0 l (eta y))) volume
  have c0 := cont_of_deriv d0
  --> c0 : Continuous U
  replace b0 := bd_xi (by fun_prop) b0; have b2 := bd_xi (by fun_prop) b1
  --> b0 : Bd fun x => xi x ^ (l + 1) * U (xi x);  b2 : Bd fun x => xi x ^ 2 * (xi x ^ l * U' (xi x))
  have s1 : ContDiff ℝ (⊤ : ℕ∞) (deriv (lp 0 l)) := (lp_smooth 0 l).iterate_deriv 1
  have p0 := bd_eta (lp_cont 0 l); have p1 := bd_eta s1.continuous; have p2 := bd_eta (s1.continuous_deriv (by simp))
  --> p0 : Bd fun x => lp 0 l (eta x);  p1 : Bd fun x => deriv (lp 0 l) (eta x)
  --> p2 : Bd fun x => deriv (deriv (lp 0 l)) (eta x)
  have ode (x : ℝ) : 2 * x * deriv (lp 0 l) x + (x ^ 2 - 1) * deriv (deriv (lp 0 l)) x = l * (l + 1) * lp 0 l x := by
    have a := ((hasDerivAt_pow 2 x).sub_const 1).fun_mul (smooth_deriv s1 x)
    --> a : HasDerivAt (fun i => (i ^ 2 - 1) * deriv (lp 0 l) i) (↑2 * x ^ (2 - 1) * deriv (lp 0 l) x + (x ^ 2 - 1) * deriv (deriv (lp 0 l)) x) x
    simp only [fun x => (lp_ode 0 two_pos l x).1, Nat.cast_zero, zero_mul, sub_zero] at a
    --> a : HasDerivAt (fun i => (↑l + 1) * (lp 0 (l + 1) i - i * lp 0 l i)) … x
    have := a.unique (((lp_d 0 (l + 1) x).fun_sub ((hasDerivAt_id' x).fun_mul (lp_d 0 l x))).const_mul _)
    --> this : ↑2 * x ^ (2 - 1) * deriv (lp 0 l) x + (x ^ 2 - 1) * deriv (deriv (lp 0 l)) x = (↑l + 1) * (deriv (lp 0 (l + 1)) x - (1 * lp 0 l x + x * deriv (lp 0 l) x))
    rw [(lp_ode 0 two_pos l x).2] at this; push_cast at this; /-> this : 2 * x ^ 1 * deriv (lp 0 l) x + … = (↑l + 1) * (x * deriv (lp 0 l) x + (↑l + 1) * lp 0 l x - 0 * deriv (lp 0 l) x / (↑l + 1) - …) -/ linear_combination this
  have bi (n : ℕ) : Bd fun x => (xi x ^ n)⁻¹ := by
    induction n with
    --> ⊢ Bd fun x => (xi x ^ 0)⁻¹
    | zero => simpa using Bd.const 1
    --> ih : Bd fun x => (xi x ^ n)⁻¹  ⊢ Bd fun x => (xi x ^ (n + 1))⁻¹
    | succ n ih => exact (ih.mul bd_inv).congr fun x => by ring
  replace b1 : Bd fun x => xi x ^ 2 * U' (xi x) := (b2.mul (bi l)).congr fun x => by have := xi_pos x; /-> x : Space;  this : 0 < xi x  ⊢ xi x ^ 2 * (xi x ^ l * U' (xi x)) * (xi x ^ l)⁻¹ = xi x ^ 2 * U' (xi x) -/ field_simp
  have u1 : Bd fun x => xi x * U (xi x) := (b0.mul (bi l)).congr fun x => by have := xi_pos x; field_simp; /-> x : Space;  this : 0 < xi x  ⊢ xi x ^ (l + 1) * U (xi x) = U (xi x) * xi x ^ l * xi x -/ ring
  have u2 : Bd fun x => xi x ^ 2 * (U (xi x) * deriv (lp 0 l) (eta x)) := by
    rcases l with _ | l
    --> d1 : ∀ x > 1, HasDerivAt U' ((↑0 * (↑0 + 1) * U x - F x - 2 * x * U' x) / (x ^ 2 - 1)) x
    --> b0 : Bd fun x => xi x ^ (0 + 1) * U (xi x);  b2 : Bd fun x => xi x ^ 2 * (xi x ^ 0 * U' (xi x))
    --> s1 : ContDiff ℝ (↑⊤) (deriv (lp 0 0));  p0 : Bd fun x => lp 0 0 (eta x)
    --> p1 : Bd fun x => deriv (lp 0 0) (eta x);  p2 : Bd fun x => deriv (deriv (lp 0 0)) (eta x)
    --> ode : ∀ (x : ℝ), 2 * x * deriv (lp 0 0) x + (x ^ 2 - 1) * deriv (deriv (lp 0 0)) x = ↑0 * (↑0 + 1) * lp 0 0 x
    --> ⊢ Bd fun x => xi x ^ 2 * (U (xi x) * deriv (lp 0 0) (eta x))
    · simpa [funext fun x => (lp_init x).1] using Bd.const 0
    --> d1 : ∀ x > 1, HasDerivAt U' ((↑(l + 1) * (↑(l + 1) + 1) * U x - F x - 2 * x * U' x) / (x ^ 2 - 1)) x
    --> b0 : Bd fun x => xi x ^ (l + 1 + 1) * U (xi x)
    --> b2 : Bd fun x => xi x ^ 2 * (xi x ^ (l + 1) * U' (xi x));  s1 : ContDiff ℝ (↑⊤) (deriv (lp 0 (l + 1)))
    --> p0 : Bd fun x => lp 0 (l + 1) (eta x);  p1 : Bd fun x => deriv (lp 0 (l + 1)) (eta x)
    --> p2 : Bd fun x => deriv (deriv (lp 0 (l + 1))) (eta x)
    --> ode : ∀ (x : ℝ), 2 * x * deriv (lp 0 (l + 1)) x + (x ^ 2 - 1) * deriv (deriv (lp 0 (l + 1))) x = ↑(l + 1) * (↑(l + 1) + 1) * lp 0 (l + 1) x
    --> ⊢ Bd fun x => xi x ^ 2 * (U (xi x) * deriv (lp 0 (l + 1)) (eta x))
    · exact ((b0.mul (bi l)).mul p1).congr fun x => by have := xi_pos x; field_simp; /-> x : Space;  this : 0 < xi x  ⊢ xi x ^ (l + 1 + 1) * U (xi x) * deriv (lp 0 (l + 1)) (eta x) = U (xi x) * xi x ^ l * deriv (lp 0 (l + 1)) (eta x) * xi x ^ 2 -/ ring
  have R0 : Reg y (fun x => U (xi x) * lp 0 l (eta x)) (fun x => U' (xi x) * lp 0 l (eta x)) (fun x => U (xi x) * deriv (lp 0 l) (eta x)) fun _ => 0 :=
    ⟨by fun_prop, fun x h => ((h.dxi.comp (d0 _)).mul (h.deta.comp (lp_d 0 l _))).congr (by ring) (by ring) (by ring)⟩
  --> R0 : Reg y (fun x => U (xi x) * lp 0 l (eta x)) (fun x => U' (xi x) * lp 0 l (eta x)) (fun x => U (xi x) * deriv (lp 0 l) (eta x)) fun x => 0
  have R1 : Reg y (fun x => U' (xi x) * lp 0 l (eta x))
      (fun x => (l * (l + 1) * U (xi x) - F (xi x) - 2 * xi x * U' (xi x)) / (xi x ^ 2 - 1) * lp 0 l (eta x)) (fun x => U' (xi x) * deriv (lp 0 l) (eta x)) fun _ => 0 :=
    ⟨by fun_prop, fun x h => ((h.dxi.comp (d1 _ h.one)).mul (h.deta.comp (lp_d 0 l _))).congr (by ring) (by ring) (by ring)⟩
  --> R1 : Reg y (fun x => U' (xi x) * lp 0 l (eta x)) (fun x => (↑l * (↑l + 1) * U (xi x) - F (xi x) - 2 * xi x * U' (xi x)) / (xi x ^ 2 - 1) * lp 0 l (eta x)) (fun x => U' (xi x) * deriv (lp 0 l) (eta x)) fun x => 0
  have R2 : Reg y (fun x => U (xi x) * deriv (lp 0 l) (eta x)) (fun x => U' (xi x) * deriv (lp 0 l) (eta x)) (fun x => U (xi x) * deriv (deriv (lp 0 l)) (eta x)) fun _ => 0 :=
    ⟨by have := s1.continuous; fun_prop, fun x h => ((h.dxi.comp (d0 _)).mul (h.deta.comp (smooth_deriv s1 _))).congr (by ring) (by ring) (by ring)⟩
  --> R2 : Reg y (fun x => U (xi x) * deriv (lp 0 l) (eta x)) (fun x => U' (xi x) * deriv (lp 0 l) (eta x)) (fun x => U (xi x) * deriv (deriv (lp 0 l)) (eta x)) fun x => 0
  have z (f : Space → ℝ) : Bd fun x => f x * 0 := (Bd.const 0).congr (by simp)
  have v : Bd fun x => xi x ^ 2 * (U' (xi x) * lp 0 l (eta x)) := (b1.mul p0).congr fun x => by ring
  have o : Bd fun x => (xi x ^ 2 - 1) / (xi x ^ 2 - 1) := ⟨by fun_prop, 1, fun x => by rw [abs_div]; /-> x : Space  ⊢ |xi x ^ 2 - 1| / |xi x ^ 2 - 1| ≤ 1 -/ exact div_self_le_one _⟩
  have u3 : Bd fun x => xi x * U' (xi x) := (b1.mul bd_inv).congr fun x => by have := xi_pos x; /-> x : Space;  this : 0 < xi x  ⊢ xi x ^ 2 * U' (xi x) * (xi x)⁻¹ = xi x * U' (xi x) -/ field_simp
  have I0 := R0.delta hy ((u1.mul p0).congr fun x => by ring) v u2 (z _)
  --> I0 : HasInt (fun x => ((U' (xi x) * lp 0 l (eta x) * Gx y x + U (xi x) * deriv (lp 0 l) (eta x) * Ge y x) / (2 * DD x) + 0 * rr y x) / rr y x ^ 3) (-(4 * π) * (U (xi y) * lp 0 l (eta y))) volume
  have I1 := (R1.div hy v (((((u1.mul (.const (l * (l + 1)))).add (slow_xi.neg.dec hF.2).bd).add (b1.mul (.const (-2)))).mul (p0.mul o)).congr fun x => by ring)
    ((u3.mul p1).congr fun x => by ring) (z _)).1
  --> I1 : HasInt (fun x => ((↑l * (↑l + 1) * U (xi x) - F (xi x) - 2 * xi x * U' (xi x)) / (xi x ^ 2 - 1) * lp 0 l (eta x) * (xi x ^ 2 - 1) + 2 * xi x * (U' (xi x) * lp 0 l (eta x)) + (0 - U' (xi x) * lp 0 l (eta x) / rr y x) * Gx y x / (2 * rr y x)) / (DD x * rr y x)) 0 volume
  have I2 := (R2.div hy u2 ?_ ((u1.mul p2).congr fun x => by ring) (z _)).2
  --> I2 : HasInt (fun x => (U (xi x) * deriv (deriv (lp 0 l)) (eta x) * (1 - eta x ^ 2) - 2 * eta x * (U (xi x) * deriv (lp 0 l) (eta x)) + (0 - U (xi x) * deriv (lp 0 l) (eta x) / rr y x) * Ge y x / (2 * rr y x)) / (DD x * rr y x)) 0 volume
  · refine (((I0.add I1).add I2).mul (-1)).ae ((ae_good hy).mono fun x h => ?_) (by ring)
    --> x : Space;  h : Good y x  ⊢ (long)
    have := h.r; have := h.D; have := sq_gt h.one
    --> this✝¹ : 0 < rr y x;  this✝ : 0 < DD x;  this : 0 < xi x ^ 2 - 1  ⊢ (long)
    linear_combination (norm := skip) U (xi x) / (DD x * rr y x) * ode (eta x)
    field_simp; ring
  --> ⊢ Bd fun x => xi x * (xi x ^ 2 - 1) * (U' (xi x) * deriv (lp 0 l) (eta x))
  · rcases l with _ | l
    --> d1 : ∀ x > 1, HasDerivAt U' ((↑0 * (↑0 + 1) * U x - F x - 2 * x * U' x) / (x ^ 2 - 1)) x
    --> b0 : Bd fun x => xi x ^ (0 + 1) * U (xi x);  b2 : Bd fun x => xi x ^ 2 * (xi x ^ 0 * U' (xi x))
    --> s1 : ContDiff ℝ (↑⊤) (deriv (lp 0 0));  p0 : Bd fun x => lp 0 0 (eta x)
    --> p1 : Bd fun x => deriv (lp 0 0) (eta x);  p2 : Bd fun x => deriv (deriv (lp 0 0)) (eta x)
    --> ode : ∀ (x : ℝ), 2 * x * deriv (lp 0 0) x + (x ^ 2 - 1) * deriv (deriv (lp 0 0)) x = ↑0 * (↑0 + 1) * lp 0 0 x
    --> u2 : Bd fun x => xi x ^ 2 * (U (xi x) * deriv (lp 0 0) (eta x))
    --> R0 : Reg y (fun x => U (xi x) * lp 0 0 (eta x)) (fun x => U' (xi x) * lp 0 0 (eta x)) (fun x => U (xi x) * deriv (lp 0 0) (eta x)) fun x => 0
    --> R1 : Reg y (fun x => U' (xi x) * lp 0 0 (eta x)) (fun x => (↑0 * (↑0 + 1) * U (xi x) - F (xi x) - 2 * xi x * U' (xi x)) / (xi x ^ 2 - 1) * lp 0 0 (eta x)) (fun x => U' (xi x) * deriv (lp 0 0) (eta x)) fun x => 0
    --> R2 : Reg y (fun x => U (xi x) * deriv (lp 0 0) (eta x)) (fun x => U' (xi x) * deriv (lp 0 0) (eta x)) (fun x => U (xi x) * deriv (deriv (lp 0 0)) (eta x)) fun x => 0
    --> v : Bd fun x => xi x ^ 2 * (U' (xi x) * lp 0 0 (eta x))
    --> I0 : HasInt (fun x => ((U' (xi x) * lp 0 0 (eta x) * Gx y x + U (xi x) * deriv (lp 0 0) (eta x) * Ge y x) / (2 * DD x) + 0 * rr y x) / rr y x ^ 3) (-(4 * π) * (U (xi y) * lp 0 0 (eta y))) volume
    --> I1 : HasInt (fun x => ((↑0 * (↑0 + 1) * U (xi x) - F (xi x) - 2 * xi x * U' (xi x)) / (xi x ^ 2 - 1) * lp 0 0 (eta x) * (xi x ^ 2 - 1) + 2 * xi x * (U' (xi x) * lp 0 0 (eta x)) + (0 - U' (xi x) * lp 0 0 (eta x) / rr y x) * Gx y x / (2 * rr y x)) / (DD x * rr y x)) 0 volume
    --> ⊢ Bd fun x => xi x * (xi x ^ 2 - 1) * (U' (xi x) * deriv (lp 0 0) (eta x))
    · simpa [funext fun x => (lp_init x).1] using Bd.const 0
    --> d1 : ∀ x > 1, HasDerivAt U' ((↑(l + 1) * (↑(l + 1) + 1) * U x - F x - 2 * x * U' x) / (x ^ 2 - 1)) x
    --> b0 : Bd fun x => xi x ^ (l + 1 + 1) * U (xi x)
    --> b2 : Bd fun x => xi x ^ 2 * (xi x ^ (l + 1) * U' (xi x));  s1 : ContDiff ℝ (↑⊤) (deriv (lp 0 (l + 1)))
    --> p0 : Bd fun x => lp 0 (l + 1) (eta x);  p1 : Bd fun x => deriv (lp 0 (l + 1)) (eta x)
    --> p2 : Bd fun x => deriv (deriv (lp 0 (l + 1))) (eta x)
    --> ode : ∀ (x : ℝ), 2 * x * deriv (lp 0 (l + 1)) x + (x ^ 2 - 1) * deriv (deriv (lp 0 (l + 1))) x = ↑(l + 1) * (↑(l + 1) + 1) * lp 0 (l + 1) x
    --> u2 : Bd fun x => xi x ^ 2 * (U (xi x) * deriv (lp 0 (l + 1)) (eta x))
    --> R0 : Reg y (fun x => U (xi x) * lp 0 (l + 1) (eta x)) (fun x => U' (xi x) * lp 0 (l + 1) (eta x)) (fun x => U (xi x) * deriv (lp 0 (l + 1)) (eta x)) fun x => 0
    --> R1 : Reg y (fun x => U' (xi x) * lp 0 (l + 1) (eta x)) (fun x => (↑(l + 1) * (↑(l + 1) + 1) * U (xi x) - F (xi x) - 2 * xi x * U' (xi x)) / (xi x ^ 2 - 1) * lp 0 (l + 1) (eta x)) (fun x => U' (xi x) * deriv (lp 0 (l + 1)) (eta x)) fun x => 0
    --> R2 : Reg y (fun x => U (xi x) * deriv (lp 0 (l + 1)) (eta x)) (fun x => U' (xi x) * deriv (lp 0 (l + 1)) (eta x)) (fun x => U (xi x) * deriv (deriv (lp 0 (l + 1))) (eta x)) fun x => 0
    --> v : Bd fun x => xi x ^ 2 * (U' (xi x) * lp 0 (l + 1) (eta x))
    --> I0 : HasInt (fun x => ((U' (xi x) * lp 0 (l + 1) (eta x) * Gx y x + U (xi x) * deriv (lp 0 (l + 1)) (eta x) * Ge y x) / (2 * DD x) + 0 * rr y x) / rr y x ^ 3) (-(4 * π) * (U (xi y) * lp 0 (l + 1) (eta y))) volume
    --> I1 : HasInt (fun x => ((↑(l + 1) * (↑(l + 1) + 1) * U (xi x) - F (xi x) - 2 * xi x * U' (xi x)) / (xi x ^ 2 - 1) * lp 0 (l + 1) (eta x) * (xi x ^ 2 - 1) + 2 * xi x * (U' (xi x) * lp 0 (l + 1) (eta x)) + (0 - U' (xi x) * lp 0 (l + 1) (eta x) / rr y x) * Gx y x / (2 * rr y x)) / (DD x * rr y x)) 0 volume
    --> ⊢ Bd fun x => xi x * (xi x ^ 2 - 1) * (U' (xi x) * deriv (lp 0 (l + 1)) (eta x))
    · exact (((b2.mul (bi l)).mul p1).mul ((Bd.const 1).add ((bi 2).mul (.const (-1))))).congr fun x => by have := xi_pos x; field_simp; /-> x : Space;  this : 0 < xi x  ⊢ xi x ^ (l + 1) * U' (xi x) * deriv (lp 0 (l + 1)) (eta x) * (xi x ^ 2 + -1) = xi x * U' (xi x) * xi x ^ l * deriv (lp 0 (l + 1)) (eta x) * (xi x ^ 2 - 1) -/ ring
end

/-! The one-dimensional integrals that `numerics.py` computes are enclosed by its error bounds. -/
section
open Numerics
variable {x a b : ℝ} {v w : ℕ → ℝ} {p : ℕ}
def Enc (a : ℝ) (v : ℕ → ℝ) : Prop := |a - v 0| ≤ v 1
@[simp] lemma cf0 (x) : cf 0 x = x := by simp [cf]
@[simp] lemma cf1 (x) : cf 1 x = |x| := by simp [cf]
@[simp] lemma cf_zero (e) : cf e 0 = 0 := by simp [cf]
lemma cf_skip (e c) (t : ℝ) [Decidable (c = 0)] : (if c = 0 then 0 else cf e c * t) = cf e c * t := by split_ifs with h <;> simp [h]
lemma Enc.add (h : Enc a v) (k : Enc b w) : Enc (a + b) fun e => v e + w e := by
  simp only [Enc, abs_le] at *; constructor <;> linarith
lemma Enc.mul (h : Enc a v) (c : ℝ) : Enc (c * a) fun e => cf e c * v e := by
  simp only [Enc, cf0, cf1, ← mul_sub, abs_mul]; gcongr; /-> ⊢ |a - v 0| ≤ v 1 -/ exact h
lemma Enc.zero : Enc 0 fun _ => 0 := by simp [Enc]
lemma Enc.congr (h : Enc a v) (e : a = b) (k : ∀ e, w e = v e) : Enc b w := e ▸ funext k ▸ h
lemma Enc.sum (n) {a : ℕ → ℝ} {v : ℕ → ℕ → ℝ} (h : ∀ i < n, Enc (a i) (v i)) :
    Enc (∑ i ∈ Finset.range n, a i) fun e => ∑ i ∈ Finset.range n, v i e := by
  rw [Enc, ← Finset.sum_sub_distrib]
  exact (Finset.abs_sum_le_sum_abs _ _).trans (Finset.sum_le_sum fun i k => h i (by simpa using k))

lemma max_principle {d : ℝ → ℝ} {δ : ℝ} (c : Continuous d) (h0 : 0 ≤ δ)
    (h : ∀ x ∈ Ioc a b, ∃ d' P Q, HasDerivAt d d' x ∧ 0 ≤ P ∧ 1 ≤ Q ∧ |P * d' + Q * d x| ≤ δ) (hx : x ∈ Icc a b) : |d x| ≤ |d a| + δ := by
  obtain ⟨t, m, k⟩ := isCompact_Icc.exists_isMaxOn ⟨x, hx⟩ (f := fun x => d x ^ 2) (by fun_prop)
  --> t : ℝ;  m : t ∈ Icc a b;  k : IsMaxOn (fun x => d x ^ 2) (Icc a b) t
  refine (sq_le_sq.1 (k hx)).trans ?_
  --> ⊢ |d t| ≤ |d a| + δ
  rcases m.1.eq_or_lt with e | l
  --> e : a = t
  · rw [e]; /-> ⊢ |d t| ≤ |d t| + δ -/ linarith
  --> l : a < t
  obtain ⟨d', P, Q, D, P0, Q1, B⟩ := h t ⟨l, m.2⟩
  --> d' P Q : ℝ;  D : HasDerivAt d d' t;  P0 : 0 ≤ P;  Q1 : 1 ≤ Q;  B : |P * d' + Q * d t| ≤ δ
  have := k.localize.hasFDerivWithinAt_nonpos (D.fun_pow 2).hasFDerivAt.hasFDerivWithinAt
    (sub_mem_posTangentConeAt_of_segment_subset ((convex_Icc a b).segment_subset m (left_mem_Icc.2 (m.1.trans m.2))))
  --> this : (ContinuousLinearMap.toSpanSingleton ℝ (↑2 * d t ^ (2 - 1) * d')) (a - t) ≤ 0
  simp at this
  --> this : (a - t) * (2 * d t * d') ≤ 0
  have s : 0 ≤ d t * d' := by nlinarith
  have : |d t| ≤ |P * d' + Q * d t| := sq_le_sq.1 (by
    --> ⊢ d t ^ 2 ≤ (P * d' + Q * d t) ^ 2
    nlinarith [mul_nonneg (mul_nonneg P0 (zero_le_one.trans Q1)) s, sq_nonneg (P * d'), mul_nonneg (by nlinarith : 0 ≤ Q ^ 2 - 1) (sq_nonneg (d t))])
  linarith [abs_nonneg (d a)]
structure Mesh (p : ℕ) : Prop where
  pos : 0 < al p
  first : mesh p 0 = 1
  last : 1 < mesh p NK
  step : ∀ j < NK, mesh p j < mesh p (j + 1)
def pp (p f j : ℕ) (x : ℝ) : ℝ := ∑ i ∈ Finset.range NT, tc p f j i * ((x - mesh p j) / (mesh p (j + 1) - mesh p j)) ^ i
def FE (p f : ℕ) (y : ℝ → ℝ) (r : ℝ) : Prop :=
  (∀ j < NK, ∀ x ∈ Icc (mesh p j) (mesh p (j + 1)), |y x - pp p f j x| ≤ r) ∧ |y (mesh p NK) - tc p f NK 0| ≤ r
lemma tc_zero (p f j i) (h : NT ≤ i) : tc p f j i = 0 := by rw [tc, if_neg (by omega)]
lemma defect_le {j} (f g P0 P1 P2 Q0 Q1 M0 M1 M2) (hx : x ∈ Ioc (mesh p j) (mesh p (j + 1))) : ∃ d, HasDerivAt (pp p f j) d x ∧
    |(P0 + P1 * x + P2 * x ^ 2) * d + (Q0 + Q1 * x) * pp p f j x - (M0 + M1 * x + M2 * x ^ 2) * pp p g j x| ≤ defect p f g j P0 P1 P2 Q0 Q1 M0 M1 M2 := by
  have h0 : 0 < mesh p (j + 1) - mesh p j := by linarith [hx.1, hx.2]
  set t := (x - mesh p j) / (mesh p (j + 1) - mesh p j) with ht
  have t1 : |t| ≤ 1 := by rw [abs_of_pos (div_pos (sub_pos.2 hx.1) h0), div_le_one h0]; /-> ⊢ x - mesh p j ≤ mesh p (j + 1) - mesh p j -/ linarith [hx.2]
  have S (f) : HasSum (fun i => tc p f j i * t ^ i) (pp p f j x) := hs_fin _ (tc_zero p f j) t
  let s := ∑ i ∈ Finset.range NT, tc p f j i * (i * t ^ (i - 1))
  have S' : HasSum (fun i : ℕ => tc p f j i * (i * t ^ (i - 1))) s := hasSum_sum_of_ne_finset_zero fun i k => by simp [tc_zero p f j i (by simpa using k)]
  rw [← hasSum_nat_add_iff' 1] at S'; simp at S'
  --> S' : HasSum (fun n => tc p f j (n + 1) * ((↑n + 1) * t ^ n)) s
  have T (P Q M) : HasSum (fun i => dterm p f g j P Q M i * t ^ i) (P / (mesh p (j + 1) - mesh p j) * s + Q * pp p f j x - M * pp p g j x) :=
    (((S'.mul_left _).add ((S f).mul_left _)).sub ((S g).mul_left _)).congr_fun fun i => by rw [dterm]; push_cast; /-> P Q M : ℝ;  i : ℕ  ⊢ (P / (mesh p (j + 1) - mesh p j) * ((↑i + 1) * tc p f j (i + 1)) + Q * tc p f j i - M * tc p g j i) * t ^ i = P / (mesh p (j + 1) - mesh p j) * (tc p f j (i + 1) * ((↑i + 1) * t ^ i)) + Q * (tc p f j i * t ^ i) - M * (tc p g j i * t ^ i) -/ ring
  have H {A B : ℕ → ℝ} {a b} (h : HasSum (fun i => A i * t ^ i) a) (k : HasSum (fun i => B i * t ^ i) b) :
      HasSum (fun i => (A i + mesh p j * B i + (mesh p (j + 1) - mesh p j) * if i = 0 then 0 else B (i - 1)) * t ^ i) (a + x * b) := by
    rw [show a + x * b = a + mesh p j * b + (mesh p (j + 1) - mesh p j) * (t * b) by rw [ht]; field_simp; /-> ⊢ a + x * b = a + b * mesh p j + b * (x - mesh p j) -/ ring]
    --> ⊢ HasSum … (a + mesh p j * b + (mesh p (j + 1) - mesh p j) * (t * b))
    exact ((h.add (k.mul_left _)).add ((hs_shift k).mul_left _)).congr_fun fun i => by ring
  have := (H (T P0 Q0 M0) (H (T P1 Q1 M1) (T P2 0 M2))).unique (hs_fin (NT + 2) (fun i k => by
    --> i : ℕ;  k : i ≥ NT + 2
    --> ⊢ (dterm p f g j P0 Q0 M0 i + mesh p j * (dterm p f g j P1 Q1 M1 i + mesh p j * dterm p f g j P2 0 M2 i + (mesh p (j + 1) - mesh p j) * if i = 0 then 0 else dterm p f g j P2 0 M2 (i - 1)) + (mesh p (j + 1) - mesh p j) * if i = 0 then 0 else dterm p f g j P1 Q1 M1 (i - 1) + mesh p j * dterm p f g j P2 0 M2 (i - 1) + (mesh p (j + 1) - mesh p j) * if i - 1 = 0 then 0 else dterm p f g j P2 0 M2 (i - 1 - 1)) = 0
    simp (disch := omega) [dterm, tc_zero]) t)
  refine ⟨s / (mesh p (j + 1) - mesh p j), ?_, le_of_eq_of_le (congrArg abs (Eq.trans (by ring) this)) ?_⟩
  --> ⊢ HasDerivAt (pp p f j) (s / (mesh p (j + 1) - mesh p j)) x
  · rw [Finset.sum_div]
    --> ⊢ HasDerivAt (pp p f j) (∑ i ∈ Finset.range NT, tc p f j i * (↑i * t ^ (i - 1)) / (mesh p (j + 1) - mesh p j)) x
    exact HasDerivAt.fun_sum fun i _ => (((((hasDerivAt_id' x).sub_const _).div_const _).fun_pow i).const_mul _).congr_deriv (by rw [← ht]; /-> i : ℕ;  x✝ : i ∈ Finset.range NT  ⊢ tc p f j i * (↑i * t ^ (i - 1) * (1 / (mesh p (j + 1) - mesh p j))) = … -/ ring)
  · refine (Finset.abs_sum_le_sum_abs _ _).trans (Finset.sum_le_sum fun i _ => ?_)
    --> i : ℕ;  x✝ : i ∈ Finset.range (NT + 2)  ⊢ (long)
    rw [abs_mul, abs_pow]; exact mul_le_of_le_one_right (abs_nonneg _) (pow_le_one₀ (abs_nonneg _) t1)
lemma Mesh.ode (m : Mesh p) {f g : ℕ} {y s : ℝ → ℝ} {eg y0 P0 P1 P2 Q0 Q1 M0 M1 M2 : ℝ} (src : FE p g s eg ∨ M0 = 0 ∧ M1 = 0 ∧ M2 = 0)
    (c : Continuous y) (init : y 1 = y0) (h : ∀ x > 1, ∃ d, HasDerivAt y d x ∧ 0 ≤ P0 + P1 * x + P2 * x ^ 2 ∧ 1 ≤ Q0 + Q1 * x ∧
      (P0 + P1 * x + P2 * x ^ 2) * d + (Q0 + Q1 * x) * y x = (M0 + M1 * x + M2 * x ^ 2) * s x) :
    FE p f y (odeErr p f g eg y0 P0 P1 P2 Q0 Q1 M0 M1 M2) := by
  have ge (j) (k : j ≤ NK) : 1 ≤ mesh p j := by
    induction j with
    --> k : 0 ≤ NK  ⊢ 1 ≤ mesh p 0
    | zero => exact m.first.ge
    --> ih : j ≤ NK → 1 ≤ mesh p j;  k : j + 1 ≤ NK  ⊢ 1 ≤ mesh p (j + 1)
    | succ j ih => exact (ih (by omega)).trans (m.step j k).le
  let δ := fun j => defect p f g j P0 P1 P2 Q0 Q1 M0 M1 M2 + (|M0| + |M1| * mesh p (j + 1) + |M2| * mesh p (j + 1) ^ 2) * |eg|
  let R := fun n => |y0 - tc p f 0 0| + ∑ j ∈ Finset.range n, (δ j + |∑ i ∈ Finset.range NT, tc p f j i - tc p f (j + 1) 0|)
  suffices ∀ n ≤ NK, (∀ j < n, ∀ x ∈ Icc (mesh p j) (mesh p (j + 1)), |y x - pp p f j x| ≤ R n) ∧ |y (mesh p n) - tc p f n 0| ≤ R n from this NK le_rfl
  intro n l
  --> n : ℕ;  l : n ≤ NK
  induction n with
  --> l : 0 ≤ NK
  --> ⊢ (∀ j < 0, ∀ x ∈ Icc (mesh p j) (mesh p (j + 1)), |y x - pp p f j x| ≤ R 0) ∧ |y (mesh p 0) - tc p f 0 0| ≤ R 0
  | zero => simp [R, m.first, init]
  | succ n ih =>
    --> ih : n ≤ NK → (∀ j < n, ∀ x ∈ Icc (mesh p j) (mesh p (j + 1)), |y x - pp p f j x| ≤ R n) ∧ |y (mesh p n) - tc p f n 0| ≤ R n
    --> l : n + 1 ≤ NK
    --> ⊢ (∀ j < n + 1, ∀ x ∈ Icc (mesh p j) (mesh p (j + 1)), |y x - pp p f j x| ≤ R (n + 1)) ∧ |y (mesh p (n + 1)) - tc p f (n + 1) 0| ≤ R (n + 1)
    obtain ⟨A, B⟩ := ih (by omega)
    --> A : ∀ j < n, ∀ x ∈ Icc (mesh p j) (mesh p (j + 1)), |y x - pp p f j x| ≤ R n
    --> B : |y (mesh p n) - tc p f n 0| ≤ R n
    have g1 := ge _ l
    --> g1 : 1 ≤ mesh p (n + 1)
    have d0 : 0 ≤ δ n := add_nonneg (Finset.sum_nonneg fun _ _ => abs_nonneg _) (by positivity)
    have K (x) (hx : x ∈ Icc (mesh p n) (mesh p (n + 1))) : |y x - pp p f n x| ≤ R n + δ n := by
      refine (max_principle (d := fun x => y x - pp p f n x) (by unfold pp; fun_prop) d0 (fun x hx => ?_) hx).trans ?_
      --> hx✝ : x✝ ∈ Icc (mesh p n) (mesh p (n + 1));  hx : x ∈ Ioc (mesh p n) (mesh p (n + 1))
      --> ⊢ ∃ d' P Q, HasDerivAt (fun x => y x - pp p f n x) d' x ∧ 0 ≤ P ∧ 1 ≤ Q ∧ |P * d' + Q * (y x - pp p f n x)| ≤ δ n
      · have x1 := (ge n (by omega)).trans_lt hx.1
        --> x1 : 1 < x
        obtain ⟨d, D, p0, q1, e⟩ := h x x1
        --> d : ℝ;  D : HasDerivAt y d x;  p0 : 0 ≤ P0 + P1 * x + P2 * x ^ 2;  q1 : 1 ≤ Q0 + Q1 * x
        --> e : (P0 + P1 * x + P2 * x ^ 2) * d + (Q0 + Q1 * x) * y x = (M0 + M1 * x + M2 * x ^ 2) * s x
        obtain ⟨d', D', b⟩ := defect_le f g P0 P1 P2 Q0 Q1 M0 M1 M2 hx
        --> d' : ℝ;  D' : HasDerivAt (pp p f n) d' x
        --> b : |(P0 + P1 * x + P2 * x ^ 2) * d' + (Q0 + Q1 * x) * pp p f n x - (M0 + M1 * x + M2 * x ^ 2) * pp p g n x| ≤ defect p f g n P0 P1 P2 Q0 Q1 M0 M1 M2
        have : |(M0 + M1 * x + M2 * x ^ 2) * (s x - pp p g n x)| ≤ (|M0| + |M1| * mesh p (n + 1) + |M2| * mesh p (n + 1) ^ 2) * |eg| := by
          rcases src with k | k
          --> k : FE p g s eg
          · have x0 := one_pos.trans x1; have := hx.2
            --> x0 : 0 < x;  this : x ≤ mesh p (n + 1)
            rw [abs_mul]; refine mul_le_mul ((abs_add_three _ _ _).trans ?_) ((k.1 n l x ⟨hx.1.le, hx.2⟩).trans (le_abs_self _)) (abs_nonneg _) (by positivity)
            --> ⊢ |M0| + |M1 * x| + |M2 * x ^ 2| ≤ |M0| + |M1| * mesh p (n + 1) + |M2| * mesh p (n + 1) ^ 2
            simp only [abs_mul, abs_pow, abs_of_pos x0]; /-> ⊢ |M0| + |M1| * x + |M2| * x ^ 2 ≤ |M0| + |M1| * mesh p (n + 1) + |M2| * mesh p (n + 1) ^ 2 -/ gcongr
          --> k : M0 = 0 ∧ M1 = 0 ∧ M2 = 0
          · simp [k]
        refine ⟨_, _, _, D.sub D', p0, q1, ?_⟩
        --> ⊢ |(P0 + P1 * x + P2 * x ^ 2) * (d - d') + (Q0 + Q1 * x) * (y x - pp p f n x)| ≤ δ n
        simp only [abs_le, δ] at b this ⊢; constructor <;> linarith
      --> ⊢ |y (mesh p n) - pp p f n (mesh p n)| + δ n ≤ R n + δ n
      · have : pp p f n (mesh p n) = tc p f n 0 := by
          simp only [pp, sub_self, zero_div]
          --> ⊢ ∑ x ∈ Finset.range NT, tc p f n x * 0 ^ x = tc p f n 0
          exact ((hs_fin _ (tc_zero p f n) 0).unique (hasSum_single 0 fun i k => by simp [k])).trans (by simp)
        simpa only [this, add_le_add_iff_right]
    have e : R (n + 1) = R n + δ n + |pp p f n (mesh p (n + 1)) - tc p f (n + 1) 0| := by
      simp only [R, Finset.sum_range_succ, pp, div_self (sub_pos.2 (m.step n l)).ne', one_pow, mul_one]; /-> ⊢ |y0 - tc p f 0 0| + (∑ x ∈ Finset.range n, (δ x + |∑ i ∈ Finset.range NT, tc p f x i - tc p f (x + 1) 0|) + (δ n + |∑ i ∈ Finset.range NT, tc p f n i - tc p f (n + 1) 0|)) = |y0 - tc p f 0 0| + ∑ j ∈ Finset.range n, (δ j + |∑ i ∈ Finset.range NT, tc p f j i - tc p f (j + 1) 0|) + δ n + |∑ i ∈ Finset.range NT, tc p f n i - tc p f (n + 1) 0| -/ ring
    have z := abs_nonneg (pp p f n (mesh p (n + 1)) - tc p f (n + 1) 0)
    --> z : 0 ≤ |pp p f n (mesh p (n + 1)) - tc p f (n + 1) 0|
    refine ⟨fun j k x hx => ?_, (abs_sub_le _ (pp p f n (mesh p (n + 1))) _).trans (by linarith [K _ (right_mem_Icc.2 (m.step n l).le)])⟩
    --> j : ℕ;  k : j < n + 1;  x : ℝ;  hx : x ∈ Icc (mesh p j) (mesh p (j + 1))
    --> ⊢ |y x - pp p f j x| ≤ R (n + 1)
    rcases Nat.lt_succ_iff_lt_or_eq.1 k with k | rfl
    --> k : j < n
    · linarith [A j k x hx]
    --> ih : j ≤ NK → (∀ j_1 < j, ∀ x ∈ Icc (mesh p j_1) (mesh p (j_1 + 1)), |y x - pp p f j_1 x| ≤ R j) ∧ |y (mesh p j) - tc p f j 0| ≤ R j
    --> l : j + 1 ≤ NK;  A : ∀ j_1 < j, ∀ x ∈ Icc (mesh p j_1) (mesh p (j_1 + 1)), |y x - pp p f j_1 x| ≤ R j
    --> B : |y (mesh p j) - tc p f j 0| ≤ R j;  g1 : 1 ≤ mesh p (j + 1);  d0 : 0 ≤ δ j
    --> K : ∀ x ∈ Icc (mesh p j) (mesh p (j + 1)), |y x - pp p f j x| ≤ R j + δ j
    --> e : R (j + 1) = R j + δ j + |pp p f j (mesh p (j + 1)) - tc p f (j + 1) 0|
    --> z : 0 ≤ |pp p f j (mesh p (j + 1)) - tc p f (j + 1) 0|;  k : j < j + 1
    --> ⊢ |y x - pp p f j x| ≤ R (j + 1)
    · linarith [K x hx]

lemma mean_deriv {G} (c : Continuous G) (h : 1 < x) : HasDerivAt (mean G) ((G x - mean G x) / (x - 1)) x := by
  have := sub_pos.2 h
  --> this : 0 < x - 1
  refine (((AA_deriv c x).fun_div ((hasDerivAt_id' x).sub_const 1) this.ne').congr_deriv ?_).congr_of_eventuallyEq ((lt_mem_nhds h).mono fun t k => ?_)
  --> ⊢ (G x * (x - 1) - AA G x * 1) / (x - 1) ^ 2 = (G x - mean G x) / (x - 1)
  · rw [← mean_mul]; /-> ⊢ (G x * (x - 1) - (x - 1) * mean G x * 1) / (x - 1) ^ 2 = (G x - mean G x) / (x - 1) -/ field_simp
  --> t : ℝ;  k : 1 < t  ⊢ mean G t = (fun y => AA G y / (y - 1)) t
  · simp only [← mean_mul, mul_div_cancel_left₀ _ (sub_pos.2 k).ne']
@[simp] lemma ee_one (α) : ee α 1 = 1 := by simp [ee]
lemma ee_pos (α x) : 0 < ee α x := exp_pos _
lemma ee_le {α} (h : 0 < α) (k : 1 ≤ x) : ee α x ≤ 1 := exp_le_one_iff.2 (by nlinarith)
def GG (α : ℝ) : ℕ → ℝ → ℝ
  | 0, x => ee α x
  | 1, x => ee α x * ee α x
  | 2, x => α * AA (ww (ee α)) x * ee α x
  | _, x => AA (fun t => ee α t / (max t 1 + 1)) x * ee α x
lemma cont_aux (α) : Continuous fun t => ee α t / (max t 1 + 1) := (cont_ee α).div (by fun_prop) fun x => by positivity
def SS (α : ℝ) : ℕ → ℝ → ℝ
  | 0, _ => 0
  | 1, _ => 0
  | 2, x => α * ww (ee α) x * ee α x
  | _, x => ee α x / (max x 1 + 1) * ee α x
lemma GG_deriv (p y x) : HasDerivAt (GG (al p) y) (SS (al p) y x - rate p y * GG (al p) y x) x := by
  have d := ee_deriv (al p) x
  --> d : HasDerivAt (ee (al p)) (-al p * ee (al p) x) x
  rcases y with _ | _ | _ | y
  --> ⊢ HasDerivAt (GG (al p) 0) (SS (al p) 0 x - rate p 0 * GG (al p) 0 x) x
  · exact d.congr_deriv (by simp [SS, GG, rate])
  --> ⊢ HasDerivAt (GG (al p) (0 + 1)) (SS (al p) (0 + 1) x - rate p (0 + 1) * GG (al p) (0 + 1) x) x
  · exact (d.fun_mul d).congr_deriv (by simp [SS, GG, rate]; /-> ⊢ -(al p * ee (al p) x * ee (al p) x) + -(ee (al p) x * (al p * ee (al p) x)) = -(2 * al p * (ee (al p) x * ee (al p) x)) -/ ring)
  --> ⊢ HasDerivAt (GG (al p) (0 + 1 + 1)) (SS (al p) (0 + 1 + 1) x - rate p (0 + 1 + 1) * GG (al p) (0 + 1 + 1) x) x
  · exact (((AA_deriv (cont_ww (cont_ee _)) x).const_mul (al p)).fun_mul d).congr_deriv (by simp [SS, GG, rate]; /-> ⊢ al p * ww (ee (al p)) x * ee (al p) x + -(al p * AA (ww (ee (al p))) x * (al p * ee (al p) x)) = al p * ww (ee (al p)) x * ee (al p) x - al p * (al p * AA (ww (ee (al p))) x * ee (al p) x) -/ ring)
  --> ⊢ HasDerivAt (GG (al p) (y + 1 + 1 + 1)) (SS (al p) (y + 1 + 1 + 1) x - rate p (y + 1 + 1 + 1) * GG (al p) (y + 1 + 1 + 1) x) x
  · exact ((AA_deriv (cont_aux _) x).fun_mul d).congr_deriv (by simp [SS, GG, rate]; /-> ⊢ ee (al p) x / (max x 1 + 1) * ee (al p) x + -(AA (fun t => ee (al p) t / (max t 1 + 1)) x * (al p * ee (al p) x)) = ee (al p) x / (max x 1 + 1) * ee (al p) x - al p * (AA (fun t => ee (al p) t / (max t 1 + 1)) x * ee (al p) x) -/ ring)
lemma AA_small {G} (h : ∀ t > 1, |G t| ≤ 1) (k : 1 ≤ x) : |AA G x| ≤ x - 1 :=
  by simpa [AA, abs_of_nonneg (sub_nonneg.2 k)] using intervalIntegral.norm_integral_le_of_norm_le_const (a := 1) (b := x) (f := G) (C := 1) fun t m => h t (uIoc_of_le k ▸ m).1
lemma GG_le {α} (h : 0 < α) (y) (k : 1 ≤ x) : |GG α y x| ≤ (1 + α) * x * ee α x := by
  have e := ee_pos α x
  --> e : 0 < ee α x
  have l (t) (k : 1 < t) : |ee α t| ≤ 1 := (abs_of_pos (ee_pos _ _)).trans_le (ee_le h k.le)
  rcases y with _ | _ | _ | y <;> simp only [GG, abs_mul, abs_of_pos e]
  --> ⊢ ee α x ≤ (1 + α) * x * ee α x
  · exact le_mul_of_one_le_left e.le (by nlinarith)
  --> ⊢ ee α x * ee α x ≤ (1 + α) * x * ee α x
  · gcongr; /-> ⊢ ee α x ≤ (1 + α) * x -/ nlinarith [ee_le h k]
  --> ⊢ |α| * |AA (ww (ee α)) x| * ee α x ≤ (1 + α) * x * ee α x
  · gcongr; /-> ⊢ |α| ≤ 1 + α -/ · simp [abs_of_pos h]
    --> ⊢ |AA (ww (ee α)) x| ≤ x
    refine (AA_small (fun t m => ?_) k).trans (by linarith)
    --> t : ℝ;  m : t > 1  ⊢ |ww (ee α) t| ≤ 1
    rw [ww_eq _ m, abs_div, abs_of_pos (sq_gt m), div_le_one (sq_gt m)]; /-> ⊢ |AA (ee α) t| ≤ t ^ 2 - 1 -/ nlinarith [AA_small l m.le]
  --> ⊢ |AA (fun t => ee α t / (max t 1 + 1)) x| * ee α x ≤ (1 + α) * x * ee α x
  · gcongr; refine (AA_small (fun t m => ?_) k).trans (by nlinarith)
    --> t : ℝ;  m : t > 1  ⊢ |ee α t / (max t 1 + 1)| ≤ 1
    rw [abs_div]; /-> ⊢ |ee α t| / |max t 1 + 1| ≤ 1 -/ exact div_le_one_of_le₀ ((l t m).trans (le_trans (by simp) (le_abs_self (max t 1 + 1)))) (abs_nonneg _)
def pw (c : ℕ) (x : ℝ) : ℝ := x ^ c / max x 1
lemma pw_eq (c) (h : 1 ≤ x) : pw c x = x ^ c / x := by rw [pw, max_eq_left h]
lemma Dk.pw {G} (h : Dk G) (c) : Dk fun x => pw c x * G x :=
  (h.pow c).mono (((continuous_pow c).div (by fun_prop) fun x => by positivity).mul h.1) fun x k => by
    --> ⊢ |H2.pw c x * G x| ≤ |x ^ c * G x|
    rw [pw_eq c k, div_mul_eq_mul_div, abs_div]; /-> ⊢ |x ^ c * G x| / |x| ≤ |x ^ c * G x| -/ exact div_le_self (abs_nonneg _) (k.trans (le_abs_self _))
lemma Mesh.dk (m : Mesh p) (y) : Dk (GG (al p) y) :=
  ((dk_ee m.pos).mul fun x => (1 + al p) * x).mono (cont_of_deriv (GG_deriv p y)) fun _ k => (GG_le m.pos y k).trans (le_abs_self _)
lemma Mesh.feG (m : Mesh p) (y) (hy : y < 4) : FE p (gi y) (GG (al p) y) (errG p y) := by
  have a := m.pos
  --> a : 0 < al p
  have E (y) (hy : y < 2) : FE p y (GG (al p) y) (errE p y) :=
    m.ode (s := 0) (.inr ⟨rfl, rfl, rfl⟩) (m.dk y).1 (by interval_cases y <;> simp [GG]) fun x h =>
      ⟨_, GG_deriv p y x, by positivity, by simp, by interval_cases y <;> simp [SS, rate] <;> field_simp <;> ring⟩
  interval_cases y
  --> hy : 0 < 4  ⊢ FE p (gi 0) (GG (al p) 0) (errG p 0)
  · exact E 0 two_pos
  --> hy : 1 < 4  ⊢ FE p (gi 1) (GG (al p) 1) (errG p 1)
  · exact E 1 one_lt_two
  --> hy : 2 < 4  ⊢ FE p (gi 2) (GG (al p) 2) (errG p 2)
  · refine m.ode (s := fun x => al p * mean (ee (al p)) x * ee (al p) x) (.inl (m.ode (.inl (E 1 one_lt_two)) ?_ ?_ fun x h => ?_)) (m.dk 2).1 (by simp [GG])
      fun x h => ⟨_, GG_deriv p 2 x, by positivity, by linarith, ?_⟩
    --> ⊢ Continuous fun x => al p * mean (ee (al p)) x * ee (al p) x
    · have := cont_mean (cont_ee (al p)); /-> this : Continuous (mean (ee (al p))) -/ fun_prop
    --> ⊢ al p * mean (ee (al p)) 1 * ee (al p) 1 = al p
    · simp [mean_one (cont_ee _)]
    --> x : ℝ;  h : x > 1
    --> ⊢ ∃ d, HasDerivAt (fun x => al p * mean (ee (al p)) x * ee (al p) x) d x ∧ 0 ≤ -1 + 1 * x + 0 * x ^ 2 ∧ 1 ≤ 1 - al p + al p * x ∧ (-1 + 1 * x + 0 * x ^ 2) * d + (1 - al p + al p * x) * (al p * mean (ee (al p)) x * ee (al p) x) = (al p + 0 * x + 0 * x ^ 2) * GG (al p) 1 x
    · have := sub_pos.2 h
      --> this : 0 < x - 1
      exact ⟨_, ((mean_deriv (cont_ee _) h).const_mul _).fun_mul (ee_deriv _ x), by linarith, by nlinarith, by simp only [GG]; field_simp; /-> ⊢ al p * ee (al p) x * ((-1 + x + x ^ 2 * 0) * (ee (al p) x - mean (ee (al p)) x + -(al p * mean (ee (al p)) x * (x - 1))) + mean (ee (al p)) x * (x - 1) * (1 - al p + x * al p)) = ee (al p) x ^ 2 * (x - 1) * (al p + x * 0 + x ^ 2 * 0) -/ ring⟩
    --> x : ℝ;  h : x > 1
    --> ⊢ (1 / al p + 1 / al p * x + 0 * x ^ 2) * (SS (al p) 2 x - rate p 2 * GG (al p) 2 x) + (1 + 1 * x) * GG (al p) 2 x = (1 / al p + 0 * x + 0 * x ^ 2) * (al p * mean (ee (al p)) x * ee (al p) x)
    · simp [SS, rate, ww, h.le]; field_simp; /-> ⊢ (1 + x) * (mean (ee (al p)) x * ee (al p) x - (x + 1) * GG (al p) 2 x + (x + 1) * GG (al p) 2 x) = mean (ee (al p)) x * (x + 1) * ee (al p) x -/ ring
  --> hy : 3 < 4  ⊢ FE p (gi 3) (GG (al p) 3) (errG p 3)
  · refine m.ode (.inl (E 1 one_lt_two)) (m.dk 3).1 (by simp [GG]) fun x h => ⟨_, GG_deriv p 3 x, by positivity, by linarith, ?_⟩
    --> x : ℝ;  h : x > 1
    --> ⊢ (1 / al p + 1 / al p * x + 0 * x ^ 2) * (SS (al p) 3 x - rate p 3 * GG (al p) 3 x) + (1 + 1 * x) * GG (al p) 3 x = (1 / al p + 0 * x + 0 * x ^ 2) * GG (al p) 1 x
    simp [SS, rate, GG, h.le]; field_simp; /-> ⊢ (1 + x) * ee (al p) x * (ee (al p) x - al p * (x + 1) * AA (fun t => ee (al p) t / (max t 1 + 1)) x + al p * (x + 1) * AA (fun t => ee (al p) t / (max t 1 + 1)) x) = ee (al p) x ^ 2 * (x + 1) -/ ring
lemma Mesh.master (m : Mesh p) (y c) (hy : y < 4) (hc : c < 3) :
    Enc (N0 fun x => pw c x * GG (al p) y x) (master0 p y c) ∧ Enc (N1 fun x => pw c x * GG (al p) y x) (master1 p y c) := by
  have a := m.pos; have X1 := m.last
  --> a : 0 < al p;  X1 : 1 < mesh p NK
  have k := (m.dk y).pw c
  --> k : Dk fun x => pw c x * GG (al p) y x
  set F := fun x => pw c x * GG (al p) y x with hF
  --> ⊢ Enc (N0 F) (master0 p y c) ∧ Enc (N1 F) (master1 p y c)
  have F1 : F 1 = if y < 2 then 1 else 0 := by rw [hF]; /-> ⊢ (fun x => pw c x * GG (al p) y x) 1 = if y < 2 then 1 else 0 -/ interval_cases y <;> simp [pw, GG]
  have A : FE p (8 + 3 * y + c) (mean F) (errA p y c) := m.ode (.inl (m.feG y hy)) (cont_mean k.1) (by rw [mean_one k.1, F1]) fun x h =>
    ⟨_, mean_deriv k.1 h, by nlinarith, by linarith, by
      --> x : ℝ;  h : x > 1
      --> ⊢ (0 + -1 * x + 1 * x ^ 2) * ((F x - mean F x) / (x - 1)) + (0 + 1 * x) * mean F x = ((if c = 0 then 1 else 0) + (if c = 1 then 1 else 0) * x + (if c = 2 then 1 else 0) * x ^ 2) * GG (al p) y x
      have := sub_pos.2 h
      --> this : 0 < x - 1
      rw [show F x = x ^ c / x * GG (al p) y x by simp only [F, pw_eq c h.le]]; /-> ⊢ (0 + -1 * x + 1 * x ^ 2) * ((x ^ c / x * GG (al p) y x - mean F x) / (x - 1)) + (0 + 1 * x) * mean F x = … -/ interval_cases c <;> simp <;> field_simp <;> ring⟩
  have B : FE p (20 + 3 * y + c) (mean (ww F)) (errB p y c) := m.ode (.inl A) (cont_mean (cont_ww k.1))
    (by rw [mean_one (cont_ww k.1), ww, mean_one k.1, F1]; split_ifs <;> norm_num) fun x h =>
    ⟨_, mean_deriv (cont_ww k.1) h, by nlinarith, by linarith, by have := sub_pos.2 h; rw [ww, max_eq_left h.le]; field_simp; /-> x : ℝ;  h : x > 1;  this : 0 < x - 1  ⊢ (-1 + 0 * x + x ^ 2) * (mean F x - (x + 1) * mean (ww F) x) + (x + 1) * mean (ww F) x * (x - 1) * (1 + x) = mean F x * (x + 1) * (x - 1) * (1 + 0 * x + 0 * x ^ 2) -/ ring⟩
  let C := (1 + al p) * (1 + 4 / al p) ^ 2
  have b (x) (h : 1 < x) : |F x| ≤ C * ee (al p / 2) x := by
    have x0 := one_pos.trans h
    --> x0 : 0 < x
    have q : x ≤ (1 + 4 / al p) * ee (-al p / 4) x := by
      rw [ee]; grw [← add_one_le_exp]
      --> ⊢ x ≤ (1 + 4 / al p) * (-(-al p / 4) * (x - 1) + 1)
      have := sub_pos.2 h
      --> this : 0 < x - 1
      exact le_of_sub_nonneg ((by positivity : 0 ≤ al p / 4 * (x - 1) + 4 / al p).trans_eq (by field_simp; /-> ⊢ al p ^ 2 * (x - 1) + 4 ^ 2 = (al p + 4) * (al p * (x - 1) + 4) - al p * 4 * x -/ ring))
    have := ee_pos (al p) x
    --> this : 0 < ee (al p) x
    calc |F x| ≤ x ^ 2 / x * ((1 + al p) * x * ee (al p) x) := by
          simp only [F, abs_mul, pw_eq c h.le]; rw [abs_of_pos (by positivity)]; gcongr
          --> ⊢ 1 ≤ x
          exacts [h.le, by omega, GG_le a y h.le]
      _ = (1 + al p) * x ^ 2 * ee (al p) x := by field_simp
      _ ≤ (1 + al p) * ((1 + 4 / al p) * ee (-al p / 4) x) ^ 2 * ee (al p) x := by gcongr
      _ = _ := by rw [show al p / 2 = -al p / 4 + -al p / 4 + al p by ring, ee_add, ee_add]; simp only [C]; /-> ⊢ … = (1 + al p) * (1 + 4 / al p) ^ 2 * (ee (-al p / 4) x * ee (-al p / 4) x * ee (al p) x) -/ ring
  have I : HasInt (fun x => C * ee (al p / 2) x) (C * ee (al p / 2) (mesh p NK) / (al p / 2)) (volume.restrict (Ioi (mesh p NK))) := by
    have d := dk_ee (half_pos a)
    --> d : Dk (ee (al p / 2))
    refine ⟨(d.cmul C).int _, (integral_Ioi_of_hasDerivAt_of_tendsto' (fun x _ => ((ee_deriv (al p / 2) x).const_mul (-C / (al p / 2))).congr_deriv (by field_simp))
      ((d.cmul C).int _) (d.cmul _).lim).trans (by ring)⟩
  have t0 := norm_integral_le_of_norm_le (f := F) I.1 (ae_restrict_of_forall_mem measurableSet_Ioi fun x h => b x (X1.trans h))
  --> t0 : ‖∫ (x : ℝ) in Ioi (mesh p NK), F x‖ ≤ ∫ (x : ℝ) in Ioi (mesh p NK), C * ee (al p / 2) x
  have t1 := norm_integral_le_of_norm_le (f := fun x => F x * Q0 x) (I.mul |Q0 (mesh p NK)|).1 (ae_restrict_of_forall_mem measurableSet_Ioi fun x h => by
    --> x : ℝ;  h : x ∈ Ioi (mesh p NK)  ⊢ ‖F x * Q0 x‖ ≤ |Q0 (mesh p NK)| * (C * ee (al p / 2) x)
    rw [norm_mul, mul_comm]
    --> ⊢ ‖Q0 x‖ * ‖F x‖ ≤ |Q0 (mesh p NK)| * (C * ee (al p / 2) x)
    exact mul_le_mul (abs_le_abs_of_nonneg (Q0_nonneg (X1.trans h)) (Q0_anti X1 (le_of_lt h))) (b x (X1.trans h)) (abs_nonneg _) (abs_nonneg _))
  --> t1 : ‖∫ (x : ℝ) in Ioi (mesh p NK), F x * Q0 x‖ ≤ ∫ (x : ℝ) in Ioi (mesh p NK), |Q0 (mesh p NK)| * (C * ee (al p / 2) x)
  rw [I.2, ← BB_eq (k.int 1) X1.le] at t0
  --> t0 : ‖BB F (mesh p NK)‖ ≤ C * ee (al p / 2) (mesh p NK) / (al p / 2)
  rw [(I.mul _).2, (k.Q0 X1.le).2] at t1
  --> t1 : ‖BB (ww F) (mesh p NK) - AA F (mesh p NK) * Q0 (mesh p NK)‖ ≤ |Q0 (mesh p NK)| * (C * ee (al p / 2) (mesh p NK) / (al p / 2))
  have A' := Enc.mul (v := fun e => if e = 0 then tc p (8 + 3 * y + c) NK 0 else errA p y c) A.2 (mesh p NK - 1)
  --> A' : Enc ((mesh p NK - 1) * mean F (mesh p NK)) fun e => cf e (mesh p NK - 1) * if e = 0 then tc p (8 + 3 * y + c) NK 0 else errA p y c
  have B' := Enc.mul (v := fun e => if e = 0 then tc p (20 + 3 * y + c) NK 0 else errB p y c) B.2 (mesh p NK - 1)
  --> B' : Enc ((mesh p NK - 1) * mean (ww F) (mesh p NK)) fun e => cf e (mesh p NK - 1) * if e = 0 then tc p (20 + 3 * y + c) NK 0 else errB p y c
  rw [mean_mul] at A' B'
  --> A' : Enc (AA F (mesh p NK)) fun e => cf e (mesh p NK - 1) * if e = 0 then tc p (8 + 3 * y + c) NK 0 else errA p y c
  --> B' : Enc (AA (ww F) (mesh p NK)) …
  have A'' := A'.mul (Q0 (mesh p NK))
  --> A'' : Enc (Q0 (mesh p NK) * AA F (mesh p NK)) fun e => cf e (Q0 (mesh p NK)) * (cf e (mesh p NK - 1) * if e = 0 then tc p (8 + 3 * y + c) NK 0 else errA p y c)
  simp only [Enc, master1, master0, cf0, cf1, if_true, one_ne_zero, if_false, norm_eq_abs, abs_le, BB, N1, C, ee, ← Q0.eq_1] at A' A'' B' t0 t1 ⊢
  --> A' : -(|mesh p NK - 1| * errA p y c) ≤ AA F (mesh p NK) - (mesh p NK - 1) * tc p (8 + 3 * y + c) NK 0 ∧ AA F (mesh p NK) - (mesh p NK - 1) * tc p (8 + 3 * y + c) NK 0 ≤ |mesh p NK - 1| * errA p y c
  --> A'' : -(|Q0 (mesh p NK)| * (|mesh p NK - 1| * errA p y c)) ≤ Q0 (mesh p NK) * AA F (mesh p NK) - Q0 (mesh p NK) * ((mesh p NK - 1) * tc p (8 + 3 * y + c) NK 0) ∧ Q0 (mesh p NK) * AA F (mesh p NK) - Q0 (mesh p NK) * ((mesh p NK - 1) * tc p (8 + 3 * y + c) NK 0) ≤ |Q0 (mesh p NK)| * (|mesh p NK - 1| * errA p y c)
  --> B' : -(|mesh p NK - 1| * errB p y c) ≤ AA (ww F) (mesh p NK) - (mesh p NK - 1) * tc p (20 + 3 * y + c) NK 0 ∧ AA (ww F) (mesh p NK) - (mesh p NK - 1) * tc p (20 + 3 * y + c) NK 0 ≤ |mesh p NK - 1| * errB p y c
  --> t0 : -((1 + al p) * (1 + 4 / al p) ^ 2 * rexp (-(al p / 2) * (mesh p NK - 1)) / (al p / 2)) ≤ N0 F - AA F (mesh p NK) ∧ N0 F - AA F (mesh p NK) ≤ (1 + al p) * (1 + 4 / al p) ^ 2 * rexp (-(al p / 2) * (mesh p NK - 1)) / (al p / 2)
  --> t1 : -(|Q0 (mesh p NK)| * ((1 + al p) * (1 + 4 / al p) ^ 2 * rexp (-(al p / 2) * (mesh p NK - 1)) / (al p / 2))) ≤ N0 (ww F) - AA (ww F) (mesh p NK) - AA F (mesh p NK) * Q0 (mesh p NK) ∧ N0 (ww F) - AA (ww F) (mesh p NK) - AA F (mesh p NK) * Q0 (mesh p NK) ≤ |Q0 (mesh p NK)| * ((1 + al p) * (1 + 4 / al p) ^ 2 * rexp (-(al p / 2) * (mesh p NK - 1)) / (al p / 2))
  --> ⊢ (long)
  refine ⟨⟨?_, ?_⟩, ?_, ?_⟩ <;> linarith

def EV (j : ℕ) (f : ℝ → ℝ) (v : ℕ → ℝ) : Prop := ∃ g, Dk g ∧ (∀ x > 1, f x = g x) ∧ Enc (NN j g) v
variable {j : ℕ} {f g : ℝ → ℝ}
lemma EV.add (h : EV j f v) (k : EV j g w) : EV j (fun x => f x + g x) fun e => v e + w e := by
  obtain ⟨_, a, b, c⟩ := h; obtain ⟨_, a', b', c'⟩ := k
  --> a : Dk w✝¹;  b : ∀ x > 1, f x = w✝¹ x;  c : Enc (NN j w✝¹) v;  a' : Dk w✝;  b' : ∀ x > 1, g x = w✝ x
  --> c' : Enc (NN j w✝) w
  exact ⟨_, a.add a', fun x h => by simp only [b x h, b' x h], (lin_NN j).1 a a' ▸ c.add c'⟩
lemma EV.mul (h : EV j f v) (s : ℝ) : EV j (fun x => s * f x) fun e => cf e s * v e := by
  obtain ⟨g, a, b, c⟩ := h
  --> g : ℝ → ℝ;  a : Dk g;  b : ∀ x > 1, f x = g x;  c : Enc (NN j g) v
  exact ⟨_, a.cmul s, fun x h => by simp only [b x h], (lin_NN j).2 g s ▸ c.mul s⟩
lemma EV.congr (h : EV j f v) (e : ∀ x > 1, g x = f x) (k : ∀ e, w e = v e) : EV j g w := by
  obtain ⟨_, a, b, c⟩ := h
  --> a : Dk w✝;  b : ∀ x > 1, f x = w✝ x;  c : Enc (NN j w✝) v
  exact ⟨_, a, fun x h => (e x h).trans (b x h), c.congr rfl k⟩
lemma EV.enc (h : EV j f v) : Enc (NN j f) v := let ⟨_, _, b, c⟩ := h; (lin_NN j).3 b ▸ c
lemma EV.sum (n) {f : ℕ → ℝ → ℝ} {v : ℕ → ℕ → ℝ} (h : ∀ i ≤ n, EV j (f i) (v i)) :
    EV j (fun x => ∑ i ∈ Finset.range (n + 1), f i x) fun e => ∑ i ∈ Finset.range (n + 1), v i e := by
  induction n with
  --> h : ∀ i ≤ 0, EV j (f i) (v i)
  --> ⊢ EV j (fun x => ∑ i ∈ Finset.range (0 + 1), f i x) fun e => ∑ i ∈ Finset.range (0 + 1), v i e
  | zero => simpa using h 0 le_rfl
  --> ih : (∀ i ≤ n, EV j (f i) (v i)) → EV j (fun x => ∑ i ∈ Finset.range (n + 1), f i x) fun e => ∑ i ∈ Finset.range (n + 1), v i e
  --> h : ∀ i ≤ n + 1, EV j (f i) (v i)
  --> ⊢ EV j (fun x => ∑ i ∈ Finset.range (n + 1 + 1), f i x) fun e => ∑ i ∈ Finset.range (n + 1 + 1), v i e
  | succ n ih => simpa only [Finset.sum_range_succ _ (n + 1)] using (ih fun i k => h i (by omega)).add (h _ le_rfl)
lemma BB_rec {α} (h : 0 < α) (a : ℕ) (k : 1 ≤ x) :
    BB (fun t => t ^ a * ee α t) x = 1 / α * (x ^ a * ee α x + a * BB (fun t => t ^ (a - 1) * ee α t) x) := by
  have d := (dk_ee h).pow
  --> d : ∀ (n : ℕ), Dk fun x => x ^ n * ee α x
  have i := ((hasInt ((d (a - 1)).int x)).mul a).sub ((hasInt ((d a).int x)).mul α)
  --> i : HasInt (fun x => ↑a * (x ^ (a - 1) * ee α x) - α * (x ^ a * ee α x)) ((↑a * ∫ (x : ℝ) in Ioi x, x ^ (a - 1) * ee α x) - α * ∫ (x : ℝ) in Ioi x, x ^ a * ee α x) (volume.restrict (Ioi x))
  have := integral_Ioi_of_hasDerivAt_of_tendsto' (fun t _ => ((hasDerivAt_pow a t).fun_mul (ee_deriv α t)).congr_deriv (by ring)) i.1 (d a).lim
  --> this : ∫ (x : ℝ) in Ioi x, ↑a * (x ^ (a - 1) * ee α x) - α * (x ^ a * ee α x) = 0 - x ^ a * ee α x
  rw [i.2, ← BB_eq ((d _).int 1) k, ← BB_eq ((d _).int 1) k] at this
  --> this : ↑a * BB (fun x => x ^ (a - 1) * ee α x) x - α * BB (fun x => x ^ a * ee α x) x = 0 - x ^ a * ee α x
  rw [one_div_mul_eq_div, eq_div_iff h.ne']; /-> ⊢ BB (fun t => t ^ a * ee α t) x * α = x ^ a * ee α x + ↑a * BB (fun t => t ^ (a - 1) * ee α t) x -/ linarith
lemma Mesh.total (m : Mesh p) (a : ℕ) : N0 (fun t => t ^ a * ee (al p) t) = total p a := by
  induction a with
  --> ⊢ (N0 fun t => t ^ 0 * ee (al p) t) = Numerics.total p 0
  | zero => rw [Numerics.total]; /-> ⊢ (N0 fun t => t ^ 0 * ee (al p) t) = 1 / al p * (1 + if 0 = 0 then 0 else ↑0 * Numerics.total p (0 - 1)) -/ simpa [BB] using BB_rec m.pos 0 le_rfl
  --> ih : (N0 fun t => t ^ a * ee (al p) t) = Numerics.total p a
  --> ⊢ (N0 fun t => t ^ (a + 1) * ee (al p) t) = Numerics.total p (a + 1)
  | succ a ih => rw [Numerics.total]; /-> ⊢ … = 1 / al p * (1 + if a + 1 = 0 then 0 else ↑(a + 1) * Numerics.total p (a + 1 - 1)) -/ simpa [BB, ih] using BB_rec m.pos (a + 1) le_rfl
lemma Mesh.AA (m : Mesh p) (a : ℕ) (x) : AA (fun t => t ^ a * ee (al p) t) x = Numerics.total p a - BB (fun t => t ^ a * ee (al p) t) x := by
  rw [BB, m.total]; /-> ⊢ … = Numerics.total p a - (Numerics.total p a - H2.AA (fun t => t ^ a * ee (al p) t) x) -/ ring
lemma Mesh.AA0 (m : Mesh p) (k : 1 ≤ x) : H2.AA (ee (al p)) x = (1 - ee (al p) x) / al p := by
  have := m.AA 0 x; rw [BB_rec m.pos 0 k, Numerics.total] at this; simp at this; rw [this]; /-> this : H2.AA (fun t => ee (al p) t) x = (al p)⁻¹ - (al p)⁻¹ * ee (al p) x  ⊢ (al p)⁻¹ - (al p)⁻¹ * ee (al p) x = (1 - ee (al p) x) / al p -/ ring
lemma Mesh.mG (m : Mesh p) (c j y) (hy : y < 4) : EV j (fun x => x ^ c / x * GG (al p) y x) (mG p c j y) := by
  refine ⟨_, (m.dk y).pw c, fun x h => by simp only [pw_eq c h.le], ?_⟩
  --> ⊢ Enc (NN j fun x => pw c x * GG (al p) y x) (Numerics.mG p c j y)
  induction c using Nat.strong_induction_on generalizing j y with | _ c ih =>
  --> ih : ∀ m < c, ∀ (j y : ℕ), y < 4 → Enc (NN j fun x => pw m x * GG (al p) y x) (Numerics.mG p m j y)
  by_cases hc : c < 3
  --> hc : c < 3
  · by_cases hj : j = 0
    --> hj : j = 0
    · exact (m.master y c hy hc).1.congr (by simp [NN, hj]) fun e => by rw [Numerics.mG]; /-> e : ℕ  ⊢ (long) -/ simp [hc, hj]
    --> hj : ¬j = 0
    · exact (m.master y c hy hc).2.congr (by simp [NN, hj]) fun e => by rw [Numerics.mG]; simp [hc, hj]
  --> hc : ¬c < 3
  obtain ⟨n, rfl⟩ : ∃ n, c = n + 3 := ⟨c - 3, by omega⟩
  --> ⊢ Enc (NN j fun x => pw (n + 3) x * GG (al p) y x) (Numerics.mG p (n + 3) j y)
  have a := m.pos
  --> a : 0 < al p
  have r : rate p y ≠ 0 := by unfold rate; /-> ⊢ (if y = 1 then 2 * al p else al p) ≠ 0 -/ split_ifs <;> positivity
  have V (c y) := (lin_NN j).val ((m.dk y).pw c)
  --> V : ∀ (c y : ℕ), Val (NN j) (fun x => pw c x * GG (al p) y x) (NN j fun x => pw c x * GG (al p) y x)
  obtain ⟨S, s, VS, eS, ES⟩ : ∃ S s, Val (NN j) S s ∧ (∀ x > 1, S x = x ^ n * ((x ^ 2 - 1) * SS (al p) y x)) ∧
      Enc s fun e => if y < 2 then 0 else (if y = 2 then Numerics.mG p (n + 1) j 0 e else Numerics.mG p (n + 2) j 1 e) + cf e (-1) * Numerics.mG p (n + 1) j 1 e := by
    have e1 := (ih (n + 1) (by omega) j 1 (by omega)).mul (-1)
    --> e1 : Enc (-1 * NN j fun x => pw (n + 1) x * GG (al p) 1 x) fun e => cf e (-1) * Numerics.mG p (n + 1) j 1 e
    interval_cases y
    --> hy : 0 < 4;  r : rate p 0 ≠ 0
    --> ⊢ ∃ S s, Val (NN j) S s ∧ (∀ x > 1, S x = x ^ n * ((x ^ 2 - 1) * SS (al p) 0 x)) ∧ Enc s fun e => if 0 < 2 then 0 else (if 0 = 2 then Numerics.mG p (n + 1) j 0 e else Numerics.mG p (n + 2) j 1 e) + …
    iterate 2 exact ⟨_, _, (V 0 0).mul 0, by simp [SS], by simp [Enc]⟩
    --> hy : 2 < 4;  r : rate p 2 ≠ 0
    --> ⊢ ∃ S s, Val (NN j) S s ∧ (∀ x > 1, S x = x ^ n * ((x ^ 2 - 1) * SS (al p) 2 x)) ∧ Enc s fun e => if 2 < 2 then 0 else (if 2 = 2 then Numerics.mG p (n + 1) j 0 e else Numerics.mG p (n + 2) j 1 e) + …
    · refine ⟨_, _, (V (n + 1) 0).add ((V (n + 1) 1).mul (-1)), fun x h => ?_, (ih (n + 1) (by omega) j 0 (by omega)).add e1⟩
      --> x : ℝ;  h : x > 1
      --> ⊢ pw (n + 1) x * GG (al p) 0 x + -1 * (pw (n + 1) x * GG (al p) 1 x) = x ^ n * ((x ^ 2 - 1) * SS (al p) 2 x)
      have := sq_gt h
      --> this : 0 < x ^ 2 - 1
      simp only [pw_eq _ h.le, GG, SS, ww_eq _ h, m.AA0 h.le]; field_simp; /-> ⊢ x ^ (n + 1) * ee (al p) x * (1 + -ee (al p) x) = x * ee (al p) x * x ^ n * (1 - ee (al p) x) -/ ring
    --> hy : 3 < 4;  r : rate p 3 ≠ 0
    --> ⊢ ∃ S s, Val (NN j) S s ∧ (∀ x > 1, S x = x ^ n * ((x ^ 2 - 1) * SS (al p) 3 x)) ∧ Enc s fun e => if 3 < 2 then 0 else (if 3 = 2 then Numerics.mG p (n + 1) j 0 e else Numerics.mG p (n + 2) j 1 e) + …
    · refine ⟨_, _, (V (n + 2) 1).add ((V (n + 1) 1).mul (-1)), fun x h => ?_, (ih (n + 2) (by omega) j 1 (by omega)).add e1⟩
      --> x : ℝ;  h : x > 1
      --> ⊢ pw (n + 2) x * GG (al p) 1 x + -1 * (pw (n + 1) x * GG (al p) 1 x) = x ^ n * ((x ^ 2 - 1) * SS (al p) 3 x)
      simp only [pw_eq _ h.le, GG, SS, max_eq_left h.le]; field_simp; /-> ⊢ ee (al p) x ^ 2 * (x ^ (n + 2) + -x ^ (n + 1)) * (x + 1) = x * ee (al p) x ^ 2 * x ^ n * (x ^ 2 - 1) -/ ring
  have W := (((((V (n + 2) y).mul (n + 2)).add ((V n y).mul (-n))).add ((V (n + 1) y).mul (rate p y))).add ((V (n + 3) y).mul (-rate p y))).add VS
  --> W : Val (NN j) (fun x => (↑n + 2) * (pw (n + 2) x * GG (al p) y x) + -↑n * (pw n x * GG (al p) y x) + rate p y * (pw (n + 1) x * GG (al p) y x) + -rate p y * (pw (n + 3) x * GG (al p) y x) + S x) ((((((↑n + 2) * NN j fun x => pw (n + 2) x * GG (al p) y x) + -↑n * NN j fun x => pw n x * GG (al p) y x) + rate p y * NN j fun x => pw (n + 1) x * GG (al p) y x) + -rate p y * NN j fun x => pw (n + 3) x * GG (al p) y x) + s)
  have F := flux W.2.1 ((m.dk y).pow n) fun x h => (((hasDerivAt_pow 2 x).sub_const 1).fun_mul ((hasDerivAt_pow n x).fun_mul (GG_deriv p y x))).congr_deriv (by
    --> x : ℝ;  h : x > 1
    --> ⊢ ↑2 * x ^ (2 - 1) * (x ^ n * GG (al p) y x) + (x ^ 2 - 1) * (↑n * x ^ (n - 1) * GG (al p) y x + x ^ n * (SS (al p) y x - rate p y * GG (al p) y x)) = (↑n + 2) * (pw (n + 2) x * GG (al p) y x) + -↑n * (pw n x * GG (al p) y x) + rate p y * (pw (n + 1) x * GG (al p) y x) + -rate p y * (pw (n + 3) x * GG (al p) y x) + S x
    simp only [eS x h, pw_eq _ h.le]; /-> ⊢ … = (↑n + 2) * (x ^ (n + 2) / x * GG (al p) y x) + -↑n * (x ^ n / x * GG (al p) y x) + rate p y * (x ^ (n + 1) / x * GG (al p) y x) + -rate p y * (x ^ (n + 3) / x * GG (al p) y x) + x ^ n * ((x ^ 2 - 1) * SS (al p) y x) -/ rcases n with _ | n <;> simp <;> field_simp <;> ring)
  have J : Enc (if j = 0 then 0 else -1 * NN 0 fun x => pw (n + 1) x * GG (al p) y x) fun e => if j = 0 then 0 else cf e (-1) * Numerics.mG p (n + 1) 0 y e := by
    split_ifs; /-> h✝ : j = 0  ⊢ Enc 0 fun e => 0 -/ exacts [.zero, (ih (n + 1) (by omega) 0 y hy).mul (-1)]
  refine ((ih (n + 1) (by omega) j y hy).add ((((((ih (n + 2) (by omega) j y hy).mul (n + 2)).add ((ih n (by omega) j y hy).mul (-n))).add ES).add J).mul (1 / rate p y))).congr ?_
    fun e => by rw [Numerics.mG, if_neg hc]; simp
  --> ⊢ (NN j fun x => pw (n + 1) x * GG (al p) y x) + 1 / rate p y * ((((↑n + 2) * NN j fun x => pw (n + 2) x * GG (al p) y x) + -↑n * NN j fun x => pw n x * GG (al p) y x) + s + if j = 0 then 0 else -1 * NN 0 fun x => pw (n + 1) x * GG (al p) y x) = NN j …
  have : (if j = 0 then 0 else -1 * NN 0 fun x => pw (n + 1) x * GG (al p) y x) = -_ := Eq.trans (by
    --> ⊢ (if j = 0 then 0 else …) = -NN j fun x => (↑n + 2) * (pw (n + 2) x * GG (al p) y x) + -↑n * (pw n x * GG (al p) y x) + rate p y * (pw (n + 1) x * GG (al p) y x) + -rate p y * (pw (n + 3) x * GG (al p) y x) + S x
    by_cases hj : j = 0
    --> hj : j = 0
    · simp only [NN, hj, if_true, F.1, neg_zero]
    --> hj : ¬j = 0
    · simp only [NN, hj, if_true, if_false, neg_one_mul, neg_inj]
      --> ⊢ (N0 fun x => pw (n + 1) x * GG (al p) y x) = N1 fun x => (↑n + 2) * (pw (n + 2) x * GG (al p) y x) + -↑n * (pw n x * GG (al p) y x) + rate p y * (pw (n + 1) x * GG (al p) y x) + -rate p y * (pw (n + 3) x * GG (al p) y x) + S x
      refine ((F.2 1 le_rfl).trans ?_).symm
      --> ⊢ BB (fun x => x ^ n * GG (al p) y x) 1 = N0 fun x => pw (n + 1) x * GG (al p) y x
      rw [BB, AA_one, sub_zero]; exact lin_N0.3 fun x h => by rw [pw_eq _ h.le]; field_simp; ring) (congrArg Neg.neg W.2.2)
  --> this : (if j = 0 then 0 else -1 * NN 0 fun x => pw (n + 1) x * GG (al p) y x) = -((((((↑n + 2) * NN j fun x => pw (n + 2) x * GG (al p) y x) + -↑n * NN j fun x => pw n x * GG (al p) y x) + rate p y * NN j fun x => pw (n + 1) x * GG (al p) y x) + -rate p y * NN j fun x => pw (n + 3) x * GG (al p) y x) + s)
  rw [this]; /-> ⊢ … + 1 / rate p y * (… + -((((((↑n + 2) * NN j fun x => pw (n + 2) x * GG (al p) y x) + -↑n * NN j fun x => pw n x * GG (al p) y x) + rate p y * NN j …) + -rate p y * …) + s)) = NN j fun x => pw (n + 3) x * GG (al p) y x -/ linear_combination (NN j (fun x => pw (n + 3) x * GG (al p) y x) - NN j (fun x => pw (n + 1) x * GG (al p) y x)) * mul_inv_cancel₀ r
lemma Mesh.mB (m : Mesh p) (a c j) : EV j (fun x => x ^ c / x * (ee (al p) x * BB (fun t => t ^ a * ee (al p) t) x)) (mB p a c j) := by
  induction a with
  --> ⊢ EV j (fun x => x ^ c / x * (ee (al p) x * BB (fun t => t ^ 0 * ee (al p) t) x)) (Numerics.mB p 0 c j)
  | zero => exact ((m.mG c j 1 (by omega)).mul (1 / al p)).congr (fun x h => by rw [BB_rec m.pos 0 h.le, GG]; ring) fun e => by rw [Numerics.mB]; /-> e : ℕ  ⊢ cf e (1 / al p) * (Numerics.mG p (c + 0) j 1 e + if 0 = 0 then 0 else cf e ↑0 * Numerics.mB p (0 - 1) c j e) = cf e (1 / al p) * Numerics.mG p c j 1 e -/ simp
  | succ a ih =>
    --> ih : EV j (fun x => x ^ c / x * (ee (al p) x * BB (fun t => t ^ a * ee (al p) t) x)) (Numerics.mB p a c j)
    --> ⊢ EV j (fun x => x ^ c / x * (ee (al p) x * BB (fun t => t ^ (a + 1) * ee (al p) t) x)) (Numerics.mB p (a + 1) c j)
    exact (((m.mG (c + (a + 1)) j 1 (by omega)).add (ih.mul (a + 1))).mul (1 / al p)).congr
      (fun x h => by rw [BB_rec m.pos (a + 1) h.le, GG]; push_cast; ring) fun e => by rw [Numerics.mB]; /-> e : ℕ  ⊢ cf e (1 / al p) * (Numerics.mG p (c + (a + 1)) j 1 e + if a + 1 = 0 then 0 else cf e ↑(a + 1) * Numerics.mB p (a + 1 - 1) c j e) = cf e (1 / al p) * (Numerics.mG p (c + (a + 1)) j 1 e + cf e (↑a + 1) * Numerics.mB p a c j e) -/ simp
lemma Mesh.mU (m : Mesh p) (a c j) : EV j (fun x => x ^ c / x * (ee (al p) x * UU (fun t => t ^ a * ee (al p) t) x)) (mU p a c j) := by
  have d := (dk_ee m.pos).pow; have a0 := m.pos
  --> d : ∀ (n : ℕ), Dk fun x => x ^ n * ee (al p) x;  a0 : 0 < al p
  induction a using Nat.strong_induction_on with | _ a ih =>
  --> ih : ∀ m < a, EV j (fun x => x ^ c / x * (ee (al p) x * UU (fun t => t ^ m * ee (al p) t) x)) (Numerics.mU p m c j)
  by_cases ha : a < 2
  --> ha : a < 2
  · have K : Enc (N1 fun t => t ^ a * ee (al p) t) (Numerics.mG p (a + 1) 1 0) :=
      ((m.mG (a + 1) 1 0 (by omega)).congr (fun x h => by rw [GG]; field_simp; ring) fun _ => rfl).enc
    have P : EV j (fun x => (N1 fun t => t ^ a * ee (al p) t) * (x ^ c / x * GG (al p) 0 x)) fun e => if e = 0 then Numerics.mG p (a + 1) 1 0 0 * Numerics.mG p c j 0 0
        else |Numerics.mG p (a + 1) 1 0 0| * Numerics.mG p c j 0 1 + Numerics.mG p (a + 1) 1 0 1 * (|Numerics.mG p c j 0 0| + Numerics.mG p c j 0 1) := by
      generalize (N1 fun t => t ^ a * ee (al p) t) = s, Numerics.mG p (a + 1) 1 0 = u at K
      --> s : ℝ;  u : ℕ → ℝ;  K : Enc s u
      --> ⊢ EV j (fun x => s * (x ^ c / x * GG (al p) 0 x)) fun e => if e = 0 then u 0 * Numerics.mG p c j 0 0 else |u 0| * Numerics.mG p c j 0 1 + u 1 * …
      obtain ⟨g, k, b, E⟩ := m.mG c j 0 (by omega)
      --> g : ℝ → ℝ;  k : Dk g;  b : ∀ x > 1, (fun x => x ^ c / x * GG (al p) 0 x) x = g x
      --> E : Enc (NN j g) (Numerics.mG p c j 0)
      generalize Numerics.mG p c j 0 = v at E
      --> v : ℕ → ℝ;  E : Enc (NN j g) v
      --> ⊢ EV j … fun e => if e = 0 then u 0 * v 0 else |u 0| * v 1 + u 1 * (|v 0| + v 1)
      refine ⟨_, k.cmul s, fun x h => by simp only [← b x h], ?_⟩
      --> ⊢ Enc (NN j fun x => s * g x) fun e => if e = 0 then u 0 * v 0 else |u 0| * v 1 + u 1 * (|v 0| + v 1)
      simp only [Enc, (lin_NN j).2, if_true, one_ne_zero, if_false] at K E ⊢
      --> K : |s - u 0| ≤ u 1;  E : |NN j g - v 0| ≤ v 1
      --> ⊢ |s * NN j g - u 0 * v 0| ≤ |u 0| * v 1 + u 1 * (|v 0| + v 1)
      rw [show s * NN j g - u 0 * v 0 = u 0 * (NN j g - v 0) + (s - u 0) * (v 0 + (NN j g - v 0)) by ring]
      --> ⊢ |u 0 * (NN j g - v 0) + (s - u 0) * (v 0 + (NN j g - v 0))| ≤ |u 0| * v 1 + u 1 * (|v 0| + v 1)
      refine (abs_add_le _ _).trans ?_
      --> ⊢ |u 0 * (NN j g - v 0)| + |(s - u 0) * (v 0 + (NN j g - v 0))| ≤ |u 0| * v 1 + u 1 * (|v 0| + v 1)
      rw [abs_mul, abs_mul]; have := (abs_nonneg _).trans K
      --> this : 0 ≤ u 1
      --> ⊢ |u 0| * |NN j g - v 0| + |s - u 0| * |v 0 + (NN j g - v 0)| ≤ |u 0| * v 1 + u 1 * (|v 0| + v 1)
      gcongr; /-> ⊢ |v 0 + (NN j g - v 0)| ≤ |v 0| + v 1 -/ exact (abs_add_le _ _).trans (by gcongr)
    refine ((P.add ((m.mG c j 2 (by omega)).mul (-Numerics.total p a))).add ((m.mG c j 3 (by omega)).mul (a / al p))).congr (fun x h => ?_)
      fun e => by rw [Numerics.mU, if_pos ha]
    --> x : ℝ;  h : x > 1
    --> ⊢ … = (N1 fun t => t ^ a * ee (al p) t) * (x ^ c / x * GG (al p) 0 x) + -Numerics.total p a * (x ^ c / x * GG (al p) 2 x) + ↑a / al p * (x ^ c / x * GG (al p) 3 x)
    have : H2.AA (ww fun t => t ^ a * ee (al p) t) x = Numerics.total p a * al p * H2.AA (ww (ee (al p))) x - a / al p * H2.AA (fun t => ee (al p) t / (max t 1 + 1)) x := by
      simp only [H2.AA, ← intervalIntegral.integral_const_mul]
      --> ⊢ ∫ (t : ℝ) in 1..x, ww (fun t => t ^ a * ee (al p) t) t = (∫ (x : ℝ) in 1..x, Numerics.total p a * al p * ww (ee (al p)) x) - ∫ (x : ℝ) in 1..x, ↑a / al p * (ee (al p) x / (max x 1 + 1))
      rw [← intervalIntegral.integral_sub (((cont_ww (cont_ee _)).intervalIntegrable _ _).const_mul _) (((cont_aux _).intervalIntegrable _ _).const_mul _)]
      --> ⊢ … = ∫ (x : ℝ) in 1..x, … - …
      refine AA_congr h.le fun t k => ?_
      --> t : ℝ;  k : t > 1
      --> ⊢ ww (fun t => t ^ a * ee (al p) t) t = Numerics.total p a * al p * ww (ee (al p)) t - ↑a / al p * (ee (al p) t / (max t 1 + 1))
      have := sq_gt k
      --> this : 0 < t ^ 2 - 1
      rw [ww_eq _ k, ww_eq _ k, m.AA, m.AA0 k.le, BB_rec a0 a k.le, show a - 1 = 0 by omega, BB_rec a0 0 k.le, max_eq_left k.le]
      --> ⊢ (Numerics.total p a - 1 / al p * (t ^ a * ee (al p) t + ↑a * (1 / al p * (t ^ 0 * ee (al p) t + ↑0 * BB (fun t => t ^ (0 - 1) * ee (al p) t) t)))) / (t ^ 2 - 1) = Numerics.total p a * al p * ((1 - ee (al p) t) / al p / (t ^ 2 - 1)) - ↑a / al p * (ee (al p) t / (t + 1))
      interval_cases a <;> simp [Numerics.total] <;> field_simp; ring
    rw [UU, ← BB_eq (d a).ww_int h.le, BB, this]; simp only [GG, N1]; ring
  --> ha : ¬a < 2
  obtain ⟨n, rfl⟩ : ∃ n, a = n + 2 := ⟨a - 2, by omega⟩
  --> ⊢ EV j (fun x => x ^ c / x * (ee (al p) x * UU (fun t => t ^ (n + 2) * ee (al p) t) x)) (Numerics.mU p (n + 2) c j)
  refine ((ih n (by omega)).add (((((ih (n + 1) (by omega)).mul (n + 2)).add ((ih (n - 1) (by omega)).mul (-n))).add ((m.mB n c j).mul (-1))).mul (1 / al p))).congr
    (fun x h => ?_) fun e => by rw [Numerics.mU, if_neg ha]; /-> e : ℕ  ⊢ Numerics.mU p (n + 2 - 2) c j e + cf e (1 / al p) * (cf e ↑(n + 2) * Numerics.mU p (n + 2 - 1) c j e + cf e (-↑(n + 2 - 2)) * Numerics.mU p (n + 2 - 3) c j e + cf e (-1) * Numerics.mB p (n + 2 - 2) c j e) = Numerics.mU p n c j e + cf e (1 / al p) * (cf e (↑n + 2) * Numerics.mU p (n + 1) c j e + cf e (-↑n) * Numerics.mU p (n - 1) c j e + cf e (-1) * Numerics.mB p n c j e) -/ simp
  --> x : ℝ;  h : x > 1
  --> ⊢ … = x ^ c / x * (ee (al p) x * UU (fun t => t ^ n * ee (al p) t) x) + 1 / al p * ((↑n + 2) * (x ^ c / x * (ee (al p) x * UU (fun t => t ^ (n + 1) * ee (al p) t) x)) + -↑n * (x ^ c / x * (ee (al p) x * UU (fun t => t ^ (n - 1) * ee (al p) t) x)) + -1 * (x ^ c / x * (ee (al p) x * BB (fun t => t ^ n * ee (al p) t) x)))
  have V (a) := (lin_UU h.le).val (d a)
  --> V : ∀ (a : ℕ), Val (fun G => UU G x) (fun x => x ^ a * ee (al p) x) (UU (fun x => x ^ a * ee (al p) x) x)
  have W := ((((V (n + 1)).mul (n + 2)).add ((V (n - 1)).mul (-n))).add ((V n).mul (al p))).add ((V (n + 2)).mul (-al p))
  --> W : Val (fun G => UU G x) (fun x => (↑n + 2) * (x ^ (n + 1) * ee (al p) x) + -↑n * (x ^ (n - 1) * ee (al p) x) + al p * (x ^ n * ee (al p) x) + -al p * (x ^ (n + 2) * ee (al p) x)) ((↑n + 2) * UU (fun x => x ^ (n + 1) * ee (al p) x) x + -↑n * UU (fun x => x ^ (n - 1) * ee (al p) x) x + al p * UU (fun x => x ^ n * ee (al p) x) x + -al p * UU (fun x => x ^ (n + 2) * ee (al p) x) x)
  have F := (flux W.2.1 (d n) fun x h => (((hasDerivAt_pow 2 x).sub_const 1).fun_mul ((hasDerivAt_pow n x).fun_mul (ee_deriv (al p) x))).congr_deriv (by
    --> h✝ : x✝ > 1
    --> V : ∀ (a : ℕ), Val (fun G => UU G x✝) (fun x => x ^ a * ee (al p) x) (UU (fun x => x ^ a * ee (al p) x) x✝)
    --> W : Val (fun G => UU G x✝) … ((↑n + 2) * UU … x✝ + -↑n * UU … x✝ + al p * UU (fun x => x ^ n * ee (al p) x) x✝ + -al p * UU … x✝)
    --> ⊢ ↑2 * x ^ (2 - 1) * (x ^ n * ee (al p) x) + (x ^ 2 - 1) * (↑n * x ^ (n - 1) * ee (al p) x + x ^ n * (-al p * ee (al p) x)) = (↑n + 2) * (x ^ (n + 1) * ee (al p) x) + -↑n * (x ^ (n - 1) * ee (al p) x) + al p * (x ^ n * ee (al p) x) + -al p * (x ^ (n + 2) * ee (al p) x)
    rcases n with _ | n <;> simp <;> ring)).2 x h.le
  --> F : UU (fun x => (↑n + 2) * (x ^ (n + 1) * ee (al p) x) + -↑n * (x ^ (n - 1) * ee (al p) x) + al p * (x ^ n * ee (al p) x) + -al p * (x ^ (n + 2) * ee (al p) x)) x = BB (fun x => x ^ n * ee (al p) x) x
  rw [F.symm.trans W.2.2]
  --> ⊢ … = … + 1 / al p * (… + -1 * (x ^ c / x * (ee (al p) x * ((↑n + 2) * UU (fun x => x ^ (n + 1) * ee (al p) x) x + -↑n * UU (fun x => x ^ (n - 1) * ee (al p) x) x + al p * UU (fun x => x ^ n * ee (al p) x) x + -al p * UU (fun x => x ^ (n + 2) * ee (al p) x) x))))
  linear_combination x ^ c / x * ee (al p) x * (UU (fun t => t ^ n * ee (al p) t) x - UU (fun t => t ^ (n + 2) * ee (al p) t) x) * mul_inv_cancel₀ a0.ne'
lemma Mesh.mX (m : Mesh p) (l a c j) (h1 : a + l ≤ deg p) (h2 : a + c ≤ deg p) :
    EV j (fun x => x ^ c / x * (ee (al p) x * UL l (fun t => t ^ a * ee (al p) t) x)) (mX p l a c j) := by
  have d := (dk_ee m.pos).pow
  --> d : ∀ (n : ℕ), Dk fun x => x ^ n * ee (al p) x
  have L {T} (h : Lin T) (w) : T (fun t => lp w l t * (t ^ a * ee (al p) t)) = ∑ i ∈ Finset.range (l + 1), leg w l i * T fun t => t ^ (a + i) * ee (al p) t :=
    (h.sum _ fun i => (h.val (d (a + i))).mul _).eq fun x _ => by rw [lp, Finset.sum_mul]; /-> T : (ℝ → ℝ) → ℝ;  h : Lin T;  w : ℕ;  x : ℝ;  x✝ : x > 1  ⊢ ∑ i ∈ Finset.range (l + 1), leg w l i * x ^ i * (x ^ a * ee (al p) x) = ∑ i ∈ Finset.range (l + 1), leg w l i * (x ^ (a + i) * ee (al p) x) -/ exact Finset.sum_congr rfl fun i _ => by ring
  have Z0 (c) (k : a + c ≤ deg p + l) : EV j (fun x => x ^ c / x * (ee (al p) x * (UU (fun t => lp 0 l t * (t ^ a * ee (al p) t)) x - BB (fun t => lp 1 l t * (t ^ a * ee (al p) t)) x))) (mZ p l a c 0 j) :=
    (EV.sum l fun i _ => ((m.mU (a + i) c j).mul (leg 0 l i)).add ((m.mB (a + i) c j).mul (-leg 1 l i))).congr (fun x h => by
      --> h2 : a + c✝ ≤ deg p;  k : a + c ≤ deg p + l;  x : ℝ;  h : x > 1
      --> ⊢ x ^ c / x * (ee (al p) x * (UU (fun t => lp 0 l t * (t ^ a * ee (al p) t)) x - BB (fun t => lp 1 l t * (t ^ a * ee (al p) t)) x)) = ∑ i ∈ Finset.range (l + 1), (leg 0 l i * (x ^ c / x * (ee (al p) x * UU (fun t => t ^ (a + i) * ee (al p) t) x)) + -leg 1 l i * (x ^ c / x * (ee (al p) x * BB (fun t => t ^ (a + i) * ee (al p) t) x)))
      rw [L (lin_UU h.le), L (lin_BB h.le), ← Finset.sum_sub_distrib, Finset.mul_sum, Finset.mul_sum]
      --> ⊢ ∑ i ∈ Finset.range (l + 1), x ^ c / x * (ee (al p) x * (leg 0 l i * … - leg 1 l i * …)) = ∑ i ∈ Finset.range (l + 1), (leg 0 l i * (x ^ c / x * (ee (al p) x * UU (fun t => t ^ (a + i) * ee (al p) t) x)) + -leg 1 l i * (x ^ c / x * (ee (al p) x * BB (fun t => t ^ (a + i) * ee (al p) t) x)))
      exact Finset.sum_congr rfl fun i _ => by ring) fun e => by rw [mZ, if_pos ⟨h1, k⟩, if_pos rfl]
  have Z1 (c) (k : a + c ≤ deg p + l) : EV j (fun x => x ^ c / x * (-ee (al p) x * H2.AA (fun t => lp 0 l t * (t ^ a * ee (al p) t)) x)) (mZ p l a c 1 j) :=
    (EV.sum l fun i _ => ((m.mB (a + i) c j).add ((m.mG c j 0 (by omega)).mul (-Numerics.total p (a + i)))).mul (leg 0 l i)).congr (fun x h => by
      --> h2 : a + c✝ ≤ deg p;  k : a + c ≤ deg p + l;  x : ℝ;  h : x > 1
      --> ⊢ x ^ c / x * (-ee (al p) x * H2.AA (fun t => lp 0 l t * (t ^ a * ee (al p) t)) x) = ∑ i ∈ Finset.range (l + 1), leg 0 l i * (x ^ c / x * (ee (al p) x * BB (fun t => t ^ (a + i) * ee (al p) t) x) + -Numerics.total p (a + i) * (x ^ c / x * GG (al p) 0 x))
      rw [L (lin_AA h.le), Finset.mul_sum, Finset.mul_sum]
      --> ⊢ ∑ i ∈ Finset.range (l + 1), x ^ c / x * (-ee (al p) x * (leg 0 l i * H2.AA … x)) = ∑ i ∈ Finset.range (l + 1), leg 0 l i * (x ^ c / x * (ee (al p) x * BB (fun t => t ^ (a + i) * ee (al p) t) x) + …)
      exact Finset.sum_congr rfl fun i _ => by rw [m.AA, GG]; ring) fun e => by rw [mZ, if_pos ⟨h1, k⟩, if_neg one_ne_zero]; /-> h2 : a + c✝ ≤ deg p;  k : a + c ≤ deg p + l;  e : ℕ  ⊢ (∑ i ∈ Finset.range (l + 1), if leg 0 l i = 0 then 0 else cf e (leg 0 l i) * (Numerics.mB p (a + i) c j e + cf e (-Numerics.total p (a + i)) * Numerics.mG p c j 0 e)) = ∑ i ∈ Finset.range (l + 1), cf e (leg 0 l i) * (Numerics.mB p (a + i) c j e + cf e (-Numerics.total p (a + i)) * Numerics.mG p c j 0 e) -/ simp only [cf_skip]
  refine ((EV.sum l fun i _ => (Z0 (c + i) (by omega)).mul (leg 0 l i)).add (EV.sum l fun i _ => (Z1 (c + i) (by omega)).mul (leg 1 l i))).congr (fun x h => ?_)
    fun e => by rw [Numerics.mX, if_pos ⟨h1, h2⟩, Finset.sum_range_succ, Finset.sum_range_one]; /-> e : ℕ  ⊢ ((∑ i ∈ Finset.range (l + 1), if leg 0 l i = 0 then 0 else cf e (leg 0 l i) * mZ p l a (c + i) 0 j e) + ∑ i ∈ Finset.range (l + 1), if leg 1 l i = 0 then 0 else cf e (leg 1 l i) * mZ p l a (c + i) 1 j e) = ∑ i ∈ Finset.range (l + 1), cf e (leg 0 l i) * mZ p l a (c + i) 0 j e + ∑ i ∈ Finset.range (l + 1), cf e (leg 1 l i) * mZ p l a (c + i) 1 j e -/ simp only [cf_skip]
  --> x : ℝ;  h : x > 1
  --> ⊢ … = ∑ i ∈ Finset.range (l + 1), leg 0 l i * (x ^ (c + i) / x * (ee (al p) x * (UU (fun t => lp 0 l t * (t ^ a * ee (al p) t)) x - BB (fun t => lp 1 l t * (t ^ a * ee (al p) t)) x))) + ∑ i ∈ Finset.range (l + 1), leg 1 l i * (x ^ (c + i) / x * (-ee (al p) x * H2.AA (fun t => lp 0 l t * (t ^ a * ee (al p) t)) x))
  have S (w) (t : ℝ) : ∑ i ∈ Finset.range (l + 1), leg w l i * (x ^ (c + i) / x * t) = lp w l x * (x ^ c / x * t) := by
    rw [lp, Finset.sum_mul]; /-> ⊢ … = ∑ i ∈ Finset.range (l + 1), leg w l i * x ^ i * (x ^ c / x * t) -/ exact Finset.sum_congr rfl fun i _ => by ring
  rw [S, S, UL, BB_eq ((d a).lp 0 l).ww_int h.le, UU]; /-> ⊢ x ^ c / x * (ee (al p) x * (lp 0 l x * ((∫ (t : ℝ) in Ioi x, ww (fun x => lp 0 l x * (x ^ a * ee (al p) x)) t) - …) - lp 1 l x * …)) = lp 0 l x * (x ^ c / x * (ee (al p) x * ((∫ (t : ℝ) in Ioi x, ww (fun t => lp 0 l t * (t ^ a * ee (al p) t)) t) - BB (fun t => lp 1 l t * (t ^ a * ee (al p) t)) x))) + lp 1 l x * (x ^ c / x * (-ee (al p) x * H2.AA (fun t => lp 0 l t * (t ^ a * ee (al p) t)) x)) -/ ring

def EtaRep (φ : ℝ → ℝ) (n : ℕ) (γ : ℕ → ℝ) : Prop := ∀ Y, Dk Y →
  HasInt (fun x => Y (xi x) * φ (eta x) / DD x ^ 2) (4 * π * ∑ i ∈ Finset.range (n + 1), γ i * NN ((i + 1) % 2) fun x => x ^ i / x * Y x)
lemma ae_xi : ∀ᵐ x, 1 < xi x := (ae_good (y := ax 1) (by simp [ax])).mono fun _ => Good.one
lemma eta_pow (d) : EtaRep (· ^ d) d (gam d) := by
  induction d using Nat.twoStepInduction with
  | zero =>
    --> ⊢ EtaRep (fun x => x ^ 0) 0 (gam 0)
    refine fun Y h => (int_log (h.pw 0)).congr (fun x => by have := xi_pos x; simp only [pw_eq 0 (one_le_xi x)]; field_simp) ?_
    --> Y : ℝ → ℝ;  h : Dk Y
    --> ⊢ (4 * π * N1 fun x => pw 0 x * Y x) = 4 * π * ∑ i ∈ Finset.range (0 + 1), gam 0 i * NN ((i + 1) % 2) fun x => x ^ i / x * Y x
    simpa [gam, NN] using (lin_NN 1).3 (f := fun x => pw 0 x * Y x) (g := fun x => x⁻¹ * Y x) fun x k => by simp [pw_eq 0 k.le]
  | one =>
    --> ⊢ EtaRep (fun x => x ^ 1) 1 (gam 1)
    refine fun Y h => ⟨(pot_D2.2 (slow_eta.dec h.2)).congr (.of_forall fun x => by ring), ?_⟩
    --> Y : ℝ → ℝ;  h : Dk Y
    --> ⊢ ∫ (x : Space), (fun x => Y (xi x) * (fun x => x ^ 1) (eta x) / DD x ^ 2) x ∂volume = 4 * π * ∑ i ∈ Finset.range (1 + 1), gam 1 i * NN ((i + 1) % 2) fun x => x ^ i / x * Y x
    rw [int_odd fun x => by simp only [xi_neg, eta_neg, DD_neg]; ring]; /-> ⊢ 0 = 4 * π * ∑ i ∈ Finset.range (1 + 1), gam 1 i * NN ((i + 1) % 2) fun x => x ^ i / x * Y x -/ simp [gam]
  | more d ih _ =>
    --> ih : EtaRep (fun x => x ^ d) d (gam d);  a✝ : EtaRep (fun x => x ^ (d + 1)) (d + 1) (gam (d + 1))
    --> ⊢ EtaRep (fun x => x ^ (d + 2)) (d + 2) (gam (d + 2))
    refine fun Y h => ((ih _ (h.pow 2)).sub (int_plain h d)).ae (ae_D.mono fun x k => by field_simp; rw [DD]; ring) ?_
    --> Y : ℝ → ℝ;  h : Dk Y
    --> ⊢ (4 * π * ∑ i ∈ Finset.range (d + 1), gam d i * NN ((i + 1) % 2) fun x => x ^ i / x * (x ^ 2 * Y x)) - 4 * π * (N0 Y * if d % 2 = 0 then 1 / (↑d + 1) else 0) = 4 * π * ∑ i ∈ Finset.range (d + 2 + 1), gam (d + 2) i * NN ((i + 1) % 2) fun x => x ^ i / x * Y x
    have g2 (i) : gam (d + 2) (i + 1 + 1) = gam d i := by simp [gam, add_assoc]
    have g1 : gam (d + 2) (0 + 1) = -if d % 2 = 0 then 1 / ((d : ℝ) + 1) else 0 := by
      rcases Nat.mod_two_eq_zero_or_one d with e | e <;> simp [gam, e]
      --> e : d % 2 = 0  ⊢ (1 - (↑d + 2))⁻¹ = -(↑d + 1)⁻¹
      rw [← inv_neg]; /-> ⊢ (1 - (↑d + 2))⁻¹ = (-(↑d + 1))⁻¹ -/ ring
    have n1 : NN ((0 + 1 + 1) % 2) (fun x => x ^ (0 + 1) / x * Y x) = N0 Y := lin_N0.3 fun x k => by simp [(one_pos.trans k).ne']
    rw [Finset.sum_range_succ' _ (d + 2), Finset.sum_range_succ' _ (d + 1), g1, n1, show gam (d + 2) 0 = 0 by simp [gam]]
    --> ⊢ … = 4 * π * ((∑ k ∈ Finset.range (d + 1), gam (d + 2) (k + 1 + 1) * NN ((k + 1 + 1 + 1) % 2) fun x => x ^ (k + 1 + 1) / x * Y x) + (-if d % 2 = 0 then 1 / (↑d + 1) else 0) * N0 Y + 0 * NN ((0 + 1) % 2) fun x => x ^ 0 / x * Y x)
    simp only [g2, show ∀ i, (i + 1 + 1 + 1) % 2 = (i + 1) % 2 by omega, show ∀ i x, x ^ (i + 1 + 1) / x * Y x = x ^ i / x * (x ^ 2 * Y x) from fun _ _ => by ring]
    --> ⊢ … = 4 * π * ((∑ i ∈ Finset.range (d + 1), gam d i * NN ((i + 1) % 2) fun x => x ^ i / x * (x ^ 2 * Y x)) + … + …)
    ring
lemma eta_leg (l d) : EtaRep (fun t => t ^ d * lp 0 l t) (d + l) (gaml l d) := fun Y h => by
  --> ⊢ HasInt (fun x => Y (xi x) * (fun t => t ^ d * lp 0 l t) (eta x) / DD x ^ 2) (4 * π * ∑ i ∈ Finset.range (d + l + 1), gaml l d i * NN ((i + 1) % 2) fun x => x ^ i / x * Y x) volume
  refine (HasInt.sum (Finset.range (l + 1)) fun k _ => (eta_pow (d + k) Y h).mul (leg 0 l k)).congr (fun x => ?_) ?_
  --> x : Space
  --> ⊢ ∑ i ∈ Finset.range (l + 1), leg 0 l i * (Y (xi x) * (fun x => x ^ (d + i)) (eta x) / DD x ^ 2) = …
  · simp only [lp, Finset.mul_sum, Finset.sum_div]; /-> ⊢ ∑ x_1 ∈ Finset.range (l + 1), leg 0 l x_1 * (Y (xi x) * eta x ^ (d + x_1) / DD x ^ 2) = ∑ i ∈ Finset.range (l + 1), Y (xi x) * (eta x ^ d * (leg 0 l i * eta x ^ i)) / DD x ^ 2 -/ exact Finset.sum_congr rfl fun i _ => by ring
  --> ⊢ ∑ i ∈ Finset.range (l + 1), leg 0 l i * (4 * π * ∑ i_1 ∈ Finset.range (d + i + 1), gam (d + i) i_1 * NN ((i_1 + 1) % 2) fun x => x ^ i_1 / x * Y x) = 4 * π * …
  simp only [gaml, Finset.mul_sum, Finset.sum_mul]
  --> ⊢ ∑ x ∈ Finset.range (l + 1), ∑ i ∈ Finset.range (d + x + 1), leg 0 l x * (4 * π * (gam (d + x) i * …)) = ∑ x ∈ Finset.range (d + l + 1), ∑ i ∈ Finset.range (l + 1), 4 * π * (leg 0 l i * gam (d + i) x * NN ((x + 1) % 2) fun x_1 => x_1 ^ x / x_1 * Y x_1)
  rw [Finset.sum_comm]
  --> ⊢ … = ∑ y ∈ Finset.range (l + 1), ∑ x ∈ Finset.range (d + l + 1), 4 * π * (leg 0 l y * gam (d + y) x * …)
  refine Finset.sum_congr rfl fun k m => Finset.sum_subset_zero_on_sdiff (Finset.range_mono (by grind)) (fun i n => ?_) fun i _ => by ring
  --> k : ℕ;  m : k ∈ Finset.range (l + 1);  i : ℕ
  --> n : i ∈ Finset.range (d + l + 1) \ Finset.range (d + k + 1)
  --> ⊢ 4 * π * (leg 0 l k * gam (d + k) i * NN ((i + 1) % 2) fun x => x ^ i / x * Y x) = 0
  rw [gam, if_pos (by grind)]; /-> ⊢ 4 * π * (leg 0 l k * 0 * NN ((i + 1) % 2) fun x => x ^ i / x * Y x) = 0 -/ simp
lemma EtaRep.enc {φ Y : ℝ → ℝ} {n c γ} {v : ℕ → ℕ → ℝ} (h : EtaRep φ n γ) (k : ∀ i ≤ n, EV ((i + 1) % 2) (fun x => x ^ (c + i) / x * Y x) (v i)) :
    ∃ s, HasInt (fun x => xi x ^ c * Y (xi x) * φ (eta x) / DD x ^ 2) (4 * π * s) ∧ Enc s fun e => ∑ i ∈ Finset.range (n + 1), cf e (γ i) * v i e := by
  obtain ⟨g, d, e, -⟩ := k 0 (by simp)
  --> g : ℝ → ℝ;  d : Dk g;  e : ∀ x > 1, (fun x => x ^ (c + 0) / x * Y x) x = g x
  refine ⟨_, (h _ (d.pow 1)).ae (ae_xi.mono fun x l => ?_) rfl, Enc.sum _ fun i l => (((k i (by omega)).congr (fun x l => ?_) fun _ => rfl).enc).mul _⟩
  --> x : Space;  l : 1 < xi x
  --> ⊢ xi x ^ 1 * g (xi x) * φ (eta x) / DD x ^ 2 = xi x ^ c * Y (xi x) * φ (eta x) / DD x ^ 2
  · simp only [← e _ l]; congr 2; field_simp; /-> ⊢ xi x ^ (c + 0) * Y (xi x) = Y (xi x) * xi x ^ c -/ ring
  --> i : ℕ;  l✝ : i < n + 1;  x : ℝ;  l : x > 1  ⊢ x ^ i / x * (x ^ 1 * g x) = x ^ (c + i) / x * Y x
  · simp only [← e _ l]; field_simp; /-> ⊢ x ^ i * x ^ (c + 0) * Y x = Y x * x ^ (c + i) -/ ring
lemma Mesh.one (m : Mesh p) (c d) : ∃ s, HasInt (fun x => xi x ^ c * ee (al p) (xi x) * eta x ^ d / DD x ^ 2) (4 * π * s) ∧ Enc s (one p c d) :=
  (eta_pow d).enc (Y := ee (al p)) fun i _ => m.mG (c + i) _ 0 (by omega)
end

/-! The two-electron integrals. -/
section
open Numerics
variable {α : ℝ} {p : ℕ}
def mon (α : ℝ) (a b c d k : ℕ) (x : Space × Space) : ℝ :=
  xi x.1 ^ a * eta x.1 ^ b * xi x.2 ^ c * eta x.2 ^ d * rr x.2 x.1 ^ k * (ee α (xi x.1) * ee α (xi x.2))
def wt (x : Space × Space) : ℝ := (DD x.1)⁻¹ * (rr x.2 x.1)⁻¹ * (DD x.2)⁻¹ ^ 2
lemma pot_wt : Pot wt := ((pot_D2.prod pot_D2).add (pot_sq0.shear pot_D2)).mono (by unfold wt; fun_prop) fun x => by
  --> ⊢ |wt x| ≤ (DD x.1)⁻¹ ^ 2 * (DD x.2)⁻¹ ^ 2 + ‖x.1 - x.2‖⁻¹ ^ 2 * (DD x.2)⁻¹ ^ 2
  rw [wt, ← add_mul, abs_mul, abs_of_nonneg (sq_nonneg (DD x.2)⁻¹), ← rr]; gcongr
  --> ⊢ |(DD x.1)⁻¹ * (rr x.2 x.1)⁻¹| ≤ (DD x.1)⁻¹ ^ 2 + (rr x.2 x.1)⁻¹ ^ 2
  rw [abs_le]; /-> ⊢ -((DD x.1)⁻¹ ^ 2 + (rr x.2 x.1)⁻¹ ^ 2) ≤ (DD x.1)⁻¹ * (rr x.2 x.1)⁻¹ ∧ (DD x.1)⁻¹ * (rr x.2 x.1)⁻¹ ≤ (DD x.1)⁻¹ ^ 2 + (rr x.2 x.1)⁻¹ ^ 2 -/ constructor <;> nlinarith [sq_nonneg ((DD x.1)⁻¹ + (rr x.2 x.1)⁻¹), sq_nonneg ((DD x.1)⁻¹ - (rr x.2 x.1)⁻¹)]
lemma dec_mon (h : 0 < α) (a b c d k) : Dec (mon α a b c d k) := by
  unfold mon; /-> ⊢ Dec fun x => xi x.1 ^ a * eta x.1 ^ b * xi x.2 ^ c * eta x.2 ^ d * rr x.2 x.1 ^ k * (ee α (xi x.1) * ee α (xi x.2)) -/ exact Slow.dec (by slow) ((dec_ee h).prod (dec_ee h))
def Lam (α : ℝ) (a b c d k : ℕ) : ℝ := (∫ x, wt x * mon α a b c d k x) / (16 * π ^ 2)
lemma lam_int (h : 0 < α) (a b c d k) : HasInt (fun x => wt x * mon α a b c d k x) (16 * π ^ 2 * Lam α a b c d k) :=
  ⟨pot_wt.2 (dec_mon h _ _ _ _ _), by rw [Lam]; /-> ⊢ ∫ (x : Space × Space), (fun x => wt x * mon α a b c d k x) x ∂volume = 16 * π ^ 2 * ((∫ (x : Space × Space), wt x * mon α a b c d k x) / (16 * π ^ 2)) -/ field_simp⟩
lemma slices {f : Space × Space → ℝ} {g : Space → ℝ} {v w} (h : HasInt f v) (k : HasInt g w)
    (e : ∀ y : Space, y 1 ≠ 0 → HasInt (fun x => f (x, y)) (g y)) : v = w := by
  rw [← h.2, ← k.2]; /-> ⊢ ∫ (x : Space × Space), f x ∂volume = ∫ (x : Space), g x ∂volume -/ exact (integral_prod_symm f h.1).trans (integral_congr_ae (ae_off.mono fun y l => (e y l).2))
lemma slices0 {f : Space × Space → ℝ} {v} (h : HasInt f v) (e : ∀ y : Space, y 1 ≠ 0 → HasInt (fun x => f (x, y)) 0) : v = 0 :=
  slices h ⟨integrable_zero _ _ _, by simp⟩ e
lemma reg_mon (α y) (a b k : ℕ) : Reg y (fun x => xi x ^ a * eta x ^ b * rr y x ^ k * ee α (xi x))
    (fun x => (a * xi x ^ (a - 1) - α * xi x ^ a) * eta x ^ b * rr y x ^ k * ee α (xi x))
    (fun x => xi x ^ a * (b * eta x ^ (b - 1)) * rr y x ^ k * ee α (xi x)) fun x => xi x ^ a * eta x ^ b * (k * rr y x ^ (k - 1)) * ee α (xi x) :=
  ⟨by fun_prop, fun x h => ((((h.dxi.comp (hasDerivAt_pow a _)).mul (h.deta.comp (hasDerivAt_pow b _))).mul (h.dr.comp (hasDerivAt_pow k _))).mul
    (h.dxi.comp (ee_deriv α _))).congr (by ring) (by ring) (by ring)⟩
lemma bd_ee (h : 0 < α) {f g : Space → ℝ} (a : Slow f := by slow) (b : Slow g := by slow) : Bd fun x => f x * (g x * ee α (xi x)) := (a.dec (b.dec (dec_ee h))).bd
def LamU (α : ℝ) (a c d k : ℕ) : ℝ :=
  Lam α (a + 3) 0 c d k + -1 * (Lam α (a + 1) 2 c d k + Lam α (a + 1) 0 (c + 2) d k + Lam α (a + 1) 0 c (d + 2) k) + 2 * Lam α a 1 (c + 1) (d + 1) k
lemma lamU_int (h : 0 < α) (a c d k) : HasInt (fun x => wt x * mon α a 0 c d k x * (Gx x.2 x.1 - xi x.1 * rr x.2 x.1 ^ 2)) (16 * π ^ 2 * LamU α a c d k) := by
  have L := lam_int h
  --> L : ∀ (a b c d k : ℕ), HasInt (fun x => wt x * mon α a b c d k x) (16 * π ^ 2 * Lam α a b c d k) volume
  exact (((L (a + 3) 0 c d k).sub (((L (a + 1) 2 c d k).add (L (a + 1) 0 (c + 2) d k)).add (L (a + 1) 0 c (d + 2) k))).add ((L a 1 (c + 1) (d + 1) k).mul 2)).congr
    (fun x => by simp only [mon, Gx]; ring) (by rw [LamU]; /-> ⊢ 16 * π ^ 2 * Lam α (a + 3) 0 c d k - (16 * π ^ 2 * Lam α (a + 1) 2 c d k + 16 * π ^ 2 * Lam α (a + 1) 0 (c + 2) d k + 16 * π ^ 2 * Lam α (a + 1) 0 c (d + 2) k) + 2 * (16 * π ^ 2 * Lam α a 1 (c + 1) (d + 1) k) = 16 * π ^ 2 * (Lam α (a + 3) 0 c d k + -1 * (Lam α (a + 1) 2 c d k + Lam α (a + 1) 0 (c + 2) d k + Lam α (a + 1) 0 c (d + 2) k) + 2 * Lam α a 1 (c + 1) (d + 1) k) -/ ring)
lemma rel_eta (h : 0 < α) (a b c d k : ℕ) : (2 * b + k + 5) * Lam α a (b + 1) c d (k + 2) = 2 * b * Lam α a (b - 1) c d (k + 2) +
    (k + 1) * (Lam α (a + 2) (b + 1) c d k + Lam α a (b + 1) (c + 2) d k + Lam α a (b + 1) c (d + 2) k - Lam α a (b + 1 + 2) c d k - 2 * Lam α (a + 1) b (c + 1) (d + 1) k) := by
  have L := lam_int h
  --> L : ∀ (a b c d k : ℕ), HasInt (fun x => wt x * mon α a b c d k x) (16 * π ^ 2 * Lam α a b c d k) volume
  have := slices0 ((((L a (b - 1) c d (k + 2)).mul (2 * b)).add ((((((L (a + 2) (b + 1) c d k).add (L a (b + 1) (c + 2) d k)).add (L a (b + 1) c (d + 2) k)).sub
    (L a (b + 1 + 2) c d k)).sub ((L (a + 1) b (c + 1) (d + 1) k).mul 2)).mul (k + 1))).sub ((L a (b + 1) c d (k + 2)).mul (2 * b + k + 5))) fun y hy =>
    (((reg_mon α y a b (k + 2)).div hy (bd_ee h) (bd_ee h) (bd_ee h) (bd_ee h)).2.mul (2 * xi y ^ c * eta y ^ d * ee α (xi y) * (DD y)⁻¹ ^ 2)).ae
      ((ae_good hy).mono fun x g => by
        --> y : Space;  hy : y.ofLp 1 ≠ 0;  x : Space;  g : Good y x  ⊢ (long)
        have := g.r; have := g.D
        --> this✝ : 0 < rr y x;  this : 0 < DD x  ⊢ (long)
        simp only [wt, mon, Ge]; generalize (DD y)⁻¹ = s
        --> s : ℝ  ⊢ (long)
        rcases b with _ | b <;> push_cast <;> field_simp <;> ring) (mul_zero _)
  --> this : 2 * ↑b * (16 * π ^ 2 * Lam α a (b - 1) c d (k + 2)) + (↑k + 1) * (16 * π ^ 2 * Lam α (a + 2) (b + 1) c d k + 16 * π ^ 2 * Lam α a (b + 1) (c + 2) d k + 16 * π ^ 2 * Lam α a (b + 1) c (d + 2) k - 16 * π ^ 2 * Lam α a (b + 1 + 2) c d k - 2 * (16 * π ^ 2 * Lam α (a + 1) b (c + 1) (d + 1) k)) - (2 * ↑b + ↑k + 5) * (16 * π ^ 2 * Lam α a (b + 1) c d (k + 2)) = 0
  apply mul_left_cancel₀ (by positivity : 16 * π ^ 2 ≠ 0); /-> ⊢ 16 * π ^ 2 * ((2 * ↑b + ↑k + 5) * Lam α a (b + 1) c d (k + 2)) = 16 * π ^ 2 * (… + …) -/ linear_combination -this
lemma rel_xi (h : 0 < α) (c d k : ℕ) : 2 * α * Lam α 0 0 c d (k + 2) = 2 * α * Lam α 2 0 c d (k + 2) - (k + 5) * Lam α 1 0 c d (k + 2) - (k + 1) * LamU α 0 c d k := by
  have L := lam_int h
  --> L : ∀ (a b c d k : ℕ), HasInt (fun x => wt x * mon α a b c d k x) (16 * π ^ 2 * Lam α a b c d k) volume
  have := slices0 (((((L 0 0 c d (k + 2)).sub (L 2 0 c d (k + 2))).mul (2 * α)).add ((L 1 0 c d (k + 2)).mul (k + 5))).add ((lamU_int h 0 c d k).mul (k + 1))) fun y hy =>
    (((reg_mon α y 0 0 (k + 2)).div hy (bd_ee h) (bd_ee h) (bd_ee h) (bd_ee h)).1.mul (2 * xi y ^ c * eta y ^ d * ee α (xi y) * (DD y)⁻¹ ^ 2)).ae
      ((ae_good hy).mono fun x g => by
        --> y : Space;  hy : y.ofLp 1 ≠ 0;  x : Space;  g : Good y x  ⊢ (long)
        have := g.r; have := g.D
        --> this✝ : 0 < rr y x;  this : 0 < DD x  ⊢ (long)
        simp only [wt, mon]; generalize (DD y)⁻¹ = s
        --> s : ℝ  ⊢ (long)
        push_cast; field_simp; ring) (mul_zero _)
  --> this : 2 * α * (16 * π ^ 2 * Lam α 0 0 c d (k + 2) - 16 * π ^ 2 * Lam α 2 0 c d (k + 2)) + (↑k + 5) * (16 * π ^ 2 * Lam α 1 0 c d (k + 2)) + (↑k + 1) * (16 * π ^ 2 * LamU α 0 c d k) = 0
  apply mul_left_cancel₀ (by positivity : 16 * π ^ 2 ≠ 0); /-> ⊢ 16 * π ^ 2 * (2 * α * Lam α 0 0 c d (k + 2)) = 16 * π ^ 2 * (… - (↑k + 1) * LamU α 0 c d k) -/ linear_combination this
lemma rel_r (h : 0 < α) (a c d k : ℕ) : α * Lam α (a + 1) 0 c d (k + 2) = a * (Lam α a 0 c d (k + 2) + LamU α (a - 1) c d k) - α * LamU α a c d k +
    2 * (k + 2) * (Lam α (a + 2) 0 c d k - Lam α a 2 c d k) := by
  have L := lam_int h
  --> L : ∀ (a b c d k : ℕ), HasInt (fun x => wt x * mon α a b c d k x) (16 * π ^ 2 * Lam α a b c d k) volume
  have := slices0 (((((L a 0 c d (k + 2)).add (lamU_int h (a - 1) c d k)).mul a).sub (((L (a + 1) 0 c d (k + 2)).add (lamU_int h a c d k)).mul α)).add
    (((L (a + 2) 0 c d k).sub (L a 2 c d k)).mul (2 * (k + 2)))) fun y hy =>
    (((reg_mon α y a 0 (k + 2)).delta hy (bd_ee h) (bd_ee h) (bd_ee h) (bd_ee h)).mul (2 * xi y ^ c * eta y ^ d * ee α (xi y) * (DD y)⁻¹ ^ 2)).ae
      ((ae_good hy).mono fun x g => by
        --> y : Space;  hy : y.ofLp 1 ≠ 0;  x : Space;  g : Good y x  ⊢ (long)
        have := g.r; have := g.A; have := g.B
        --> this✝¹ : 0 < rr y x;  this✝ : 0 < xi x + eta x;  this : 0 < xi x - eta x  ⊢ (long)
        simp only [wt, mon]; generalize (DD y)⁻¹ = s; rw [DD_fac]
        --> s : ℝ  ⊢ (long)
        rcases a with _ | a <;> push_cast <;> field_simp <;> ring) (by simp [rr_self])
  --> this : ↑a * (16 * π ^ 2 * Lam α a 0 c d (k + 2) + 16 * π ^ 2 * LamU α (a - 1) c d k) - α * (16 * π ^ 2 * Lam α (a + 1) 0 c d (k + 2) + 16 * π ^ 2 * LamU α a c d k) + 2 * (↑k + 2) * (16 * π ^ 2 * Lam α (a + 2) 0 c d k - 16 * π ^ 2 * Lam α a 2 c d k) = 0
  apply mul_left_cancel₀ (by positivity : 16 * π ^ 2 ≠ 0); /-> ⊢ 16 * π ^ 2 * (α * Lam α (a + 1) 0 c d (k + 2)) = 16 * π ^ 2 * (… + …) -/ linear_combination -this
lemma Mesh.level0 (m : Mesh p) (a b c d) (h : a + b + c + d ≤ deg p) : Enc (Lam (al p) a b c d 0) fun e => ∑ l ∈ Finset.range (b + 1),
    cf e (unleg b l) * ∑ i ∈ Finset.range (d + l + 1), cf e (gaml l d i) * Numerics.mX p l a (c + i) ((i + 1) % 2) e := by
  have K (l) (k : l < b + 1) := (eta_leg l d).enc (c := c) fun i _ => m.mX l a (c + i) ((i + 1) % 2) (by omega) (by omega)
  --> K : ∀ l < b + 1, ∃ s, HasInt (fun x => xi x ^ c * (ee (al p) (xi x) * UL l (fun t => t ^ a * ee (al p) t) (xi x)) * (eta x ^ d * lp 0 l (eta x)) / DD x ^ 2) (4 * π * s) volume ∧ Enc s fun e => ∑ i ∈ Finset.range (d + l + 1), cf e (gaml l d i) * Numerics.mX p l a (c + i) ((i + 1) % 2) e
  choose! s I E using K
  --> s : ℕ → ℝ
  --> I : ∀ l < b + 1, HasInt (fun x => xi x ^ c * (ee (al p) (xi x) * UL l (fun t => t ^ a * ee (al p) t) (xi x)) * (eta x ^ d * lp 0 l (eta x)) / DD x ^ 2) (4 * π * s l) volume
  --> E : ∀ l < b + 1, Enc (s l) fun e => ∑ i ∈ Finset.range (d + l + 1), cf e (gaml l d i) * Numerics.mX p l a (c + i) ((i + 1) % 2) e
  refine (Enc.sum _ fun l k => (E l k).mul (unleg b l)).congr ?_ fun _ => rfl
  --> ⊢ ∑ i ∈ Finset.range (b + 1), unleg b i * s i = Lam (al p) a b c d 0
  have := slices (lam_int m.pos a b c d 0) (HasInt.sum (Finset.range (b + 1)) fun l k => (I l (Finset.mem_range.1 k)).mul (4 * π * unleg b l)) fun y hy =>
    (HasInt.sum (Finset.range (b + 1)) fun l _ => (potential_eq l ((dk_ee m.pos).pow a) hy).mul (unleg b l * xi y ^ c * eta y ^ d * ee (al p) (xi y) * (DD y)⁻¹ ^ 2)).congr
      (fun x => by simp only [wt, mon, unleg_sum b (eta x), Finset.mul_sum, Finset.sum_mul]; /-> y : Space;  hy : y.ofLp 1 ≠ 0;  x : Space  ⊢ ∑ i ∈ Finset.range (b + 1), unleg b i * xi y ^ c * eta y ^ d * ee (al p) (xi y) * (DD y)⁻¹ ^ 2 * (xi x ^ a * ee (al p) (xi x) * lp 0 i (eta x) / (DD x * rr y x)) = ∑ i ∈ Finset.range (b + 1), (DD x)⁻¹ * (rr y x)⁻¹ * (DD y)⁻¹ ^ 2 * (xi x ^ a * (unleg b i * lp 0 i (eta x)) * xi y ^ c * eta y ^ d * rr y x ^ 0 * (ee (al p) (xi x) * ee (al p) (xi y))) -/ exact Finset.sum_congr rfl fun l _ => by ring)
      (Finset.sum_congr rfl fun l _ => by ring)
  --> this : 16 * π ^ 2 * Lam (al p) a b c d 0 = ∑ i ∈ Finset.range (b + 1), 4 * π * unleg b i * (4 * π * s i)
  apply mul_left_cancel₀ (by positivity : 16 * π ^ 2 ≠ 0)
  --> ⊢ 16 * π ^ 2 * ∑ i ∈ Finset.range (b + 1), unleg b i * s i = 16 * π ^ 2 * Lam (al p) a b c d 0
  rw [this, Finset.mul_sum]; /-> ⊢ ∑ i ∈ Finset.range (b + 1), 16 * π ^ 2 * (unleg b i * s i) = ∑ i ∈ Finset.range (b + 1), 4 * π * unleg b i * (4 * π * s i) -/ exact Finset.sum_congr rfl fun l _ => by ring
lemma Mesh.level1 (m : Mesh p) (a b c d) :
    Enc (Lam (al p) a b c d 1) fun e => cf e (Numerics.total p a * if b % 2 = 0 then 1 / ((b : ℝ) + 1) else 0) * Numerics.one p c d e := by
  obtain ⟨s, I, E⟩ := m.one c d
  --> s : ℝ;  I : HasInt (fun x => xi x ^ c * ee (al p) (xi x) * eta x ^ d / DD x ^ 2) (4 * π * s) volume
  --> E : Enc s (Numerics.one p c d)
  have J := int_plain ((dk_ee m.pos).pow a) b
  --> J : HasInt (fun x => xi x ^ a * ee (al p) (xi x) * eta x ^ b / DD x) (4 * π * ((N0 fun x => x ^ a * ee (al p) x) * if b % 2 = 0 then 1 / (↑b + 1) else 0)) volume
  rw [m.total] at J
  --> J : HasInt … (4 * π * (Numerics.total p a * …)) volume
  generalize (Numerics.total p a * if b % 2 = 0 then 1 / ((b : ℝ) + 1) else 0) = t at J
  --> t : ℝ;  J : HasInt (fun x => xi x ^ a * ee (al p) (xi x) * eta x ^ b / DD x) (4 * π * t) volume
  --> ⊢ Enc (Lam (al p) a b c d 1) fun e => cf e t * Numerics.one p c d e
  refine (E.mul t).congr ?_ fun _ => rfl
  --> ⊢ t * s = Lam (al p) a b c d 1
  have := slices (lam_int m.pos a b c d 1) (I.mul (4 * π * t)) fun y hy => (J.mul (xi y ^ c * eta y ^ d * ee (al p) (xi y) * (DD y)⁻¹ ^ 2)).ae
    ((ae_good hy).mono fun x g => by have := g.r; simp only [wt, mon]; field_simp) (by ring)
  --> this : 16 * π ^ 2 * Lam (al p) a b c d 1 = 4 * π * t * (4 * π * s)
  apply mul_left_cancel₀ (by positivity : 16 * π ^ 2 ≠ 0); /-> ⊢ 16 * π ^ 2 * (t * s) = 16 * π ^ 2 * Lam (al p) a b c d 1 -/ linear_combination -this
lemma ite_one {c : Prop} [Decidable c] : (if c then 1 else 0) = 1 ↔ c := by simp
lemma Mesh.two (m : Mesh p) (H : ∀ i < tlen p, ex i 0 + ex i 1 + ex i 2 + ex i 3 ≤ deg p ∧ okStep i (ex i 0) (ex i 1) (ex i 2) (ex i 3) (ex i 4) = 1)
    {a b c d k} (h : ok (tlen p) a b c d k = 1) : Enc (Lam (al p) a b c d k) (two p (enc a b c d k)) := by
  have a0 := m.pos
  --> a0 : 0 < al p
  simp only [ok, ite_one] at h
  --> h : enc a b c d k < tlen p ∧ ex (enc a b c d k) 0 = a ∧ ex (enc a b c d k) 1 = b ∧ ex (enc a b c d k) 2 = c ∧ ex (enc a b c d k) 3 = d ∧ ex (enc a b c d k) 4 = k
  generalize enc a b c d k = i at h
  --> i : ℕ;  h : i < tlen p ∧ ex i 0 = a ∧ ex i 1 = b ∧ ex i 2 = c ∧ ex i 3 = d ∧ ex i 4 = k
  --> ⊢ Enc (Lam (al p) a b c d k) (Numerics.two p i)
  induction i using Nat.strong_induction_on generalizing a b c d k with | _ i ih =>
  --> ih : ∀ m < i, ∀ {a b c d k : ℕ}, m < tlen p ∧ ex m 0 = a ∧ ex m 1 = b ∧ ex m 2 = c ∧ ex m 3 = d ∧ ex m 4 = k → Enc (Lam (al p) a b c d k) (Numerics.two p m)
  obtain ⟨hi, e0, e1, e2, e3, e4⟩ := h
  --> hi : i < tlen p;  e0 : ex i 0 = a;  e1 : ex i 1 = b;  e2 : ex i 2 = c;  e3 : ex i 3 = d
  --> e4 : ex i 4 = k
  obtain ⟨dg, st⟩ := H i hi
  --> dg : ex i 0 + ex i 1 + ex i 2 + ex i 3 ≤ deg p
  --> st : okStep i (ex i 0) (ex i 1) (ex i 2) (ex i 3) (ex i 4) = 1
  let g := fun a b c d k e => if enc a b c d k < i then Numerics.two p (enc a b c d k) e else 0
  have G {a b c d k} (h : ok i a b c d k = 1) : Enc (Lam (al p) a b c d k) (g a b c d k) := by
    simp only [ok, ite_one] at h
    --> h : enc a b c d k < i ∧ ex (enc a b c d k) 0 = a ∧ ex (enc a b c d k) 1 = b ∧ ex (enc a b c d k) 2 = c ∧ ex (enc a b c d k) 3 = d ∧ ex (enc a b c d k) 4 = k
    exact (ih _ h.1 ⟨h.1.trans hi, h.2⟩).congr rfl fun e => if_pos h.1
  have U {a c d k} (h : okU i a c d k = 1) : Enc (LamU (al p) a c d k) _ :=
    have h := ite_one.1 h
    ((G h.1).add ((((G h.2.1).add (G h.2.2.1)).add (G h.2.2.2.1)).mul (-1))).add ((G h.2.2.2.2).mul 2)
  --> U : ∀ {a c d k : ℕ}, okU i a c d k = 1 → Enc (LamU (al p) a c d k) fun e => g (a + 3) 0 c d k e + cf e (-1) * (g (a + 1) 2 c d k e + g (a + 1) 0 (c + 2) d k e + g (a + 1) 0 c (d + 2) k e) + cf e 2 * g a 1 (c + 1) (d + 1) k e
  have T (e) := Numerics.two.eq_1 p i e
  simp only [e0, e1, e2, e3, e4, hi.not_ge, if_false, neumann, hi, true_and, cf_skip] at T dg st
  --> dg : a + b + c + d ≤ deg p;  st : okStep i a b c d k = 1
  clear e0 e1 e2 e3 e4
  rcases k with _ | _ | k
  --> st : okStep i a b c d 0 = 1  ⊢ Enc (Lam (al p) a b c d 0) (Numerics.two p i)
  · exact (m.level0 a b c d dg).congr rfl T
  --> st : okStep i a b c d (0 + 1) = 1  ⊢ Enc (Lam (al p) a b c d (0 + 1)) (Numerics.two p i)
  · exact (m.level1 a b c d).congr rfl T
  --> st : okStep i a b c d (k + 1 + 1) = 1  ⊢ Enc (Lam (al p) a b c d (k + 1 + 1)) (Numerics.two p i)
  rw [okStep, if_neg (by omega)] at st
  rcases b with _ | b
  swap
  --> dg : a + (b + 1) + c + d ≤ deg p  ⊢ Enc (Lam (al p) a (b + 1) c d (k + 1 + 1)) (Numerics.two p i)
  · rw [if_pos (by omega), ite_one] at st
    --> st : (b + 1 = 1 ∨ ok i a (b + 1 - 2) c d (k + 1 + 1) = 1) ∧ ok i (a + 2) (b + 1) c d (k + 1 + 1 - 2) = 1 ∧ ok i a (b + 1) (c + 2) d (k + 1 + 1 - 2) = 1 ∧ ok i a (b + 1) c (d + 2) (k + 1 + 1 - 2) = 1 ∧ ok i a (b + 1 + 2) c d (k + 1 + 1 - 2) = 1 ∧ ok i (a + 1) (b + 1 - 1) (c + 1) (d + 1) (k + 1 + 1 - 2) = 1
    obtain ⟨s0, s1, s2, s3, s4, s5⟩ := st
    --> s0 : b + 1 = 1 ∨ ok i a (b + 1 - 2) c d (k + 1 + 1) = 1
    --> s1 : ok i (a + 2) (b + 1) c d (k + 1 + 1 - 2) = 1;  s2 : ok i a (b + 1) (c + 2) d (k + 1 + 1 - 2) = 1
    --> s3 : ok i a (b + 1) c (d + 2) (k + 1 + 1 - 2) = 1;  s4 : ok i a (b + 1 + 2) c d (k + 1 + 1 - 2) = 1
    --> s5 : ok i (a + 1) (b + 1 - 1) (c + 1) (d + 1) (k + 1 + 1 - 2) = 1
    have F : Enc (2 * b * Lam (al p) a (b - 1) c d (k + 2)) fun e => if b + 1 = 1 then 0 else cf e (2 * b : ℕ) * g a (b + 1 - 2) c d (k + 2) e := by
      split_ifs with z
      --> z : b + 1 = 1  ⊢ Enc (2 * ↑b * Lam (al p) a (b - 1) c d (k + 2)) fun e => 0
      · simp [Enc, show b = 0 by omega]
      --> z : ¬b + 1 = 1
      --> ⊢ Enc (2 * ↑b * Lam (al p) a (b - 1) c d (k + 2)) fun e => cf e ↑(2 * b) * g a (b + 1 - 2) c d (k + 2) e
      · exact ((G (s0.resolve_left z)).mul _).congr (by simp) fun _ => rfl
    refine ((F.add ((((((G s1).add (G s2)).add (G s3)).add ((G s4).mul (-1))).add ((G s5).mul (-2))).mul (k + 1 : ℕ))).mul (1 / (2 * (b + 1) + 1 + (k + 2) : ℕ))).congr ?_ T
    --> ⊢ 1 / ↑(2 * (b + 1) + 1 + (k + 2)) * (2 * ↑b * Lam (al p) a (b - 1) c d (k + 2) + ↑(k + 1) * (Lam (al p) (a + 2) (b + 1) c d (k + 1 + 1 - 2) + Lam (al p) a (b + 1) (c + 2) d (k + 1 + 1 - 2) + Lam (al p) a (b + 1) c (d + 2) (k + 1 + 1 - 2) + -1 * Lam (al p) a (b + 1 + 2) c d (k + 1 + 1 - 2) + -2 * Lam (al p) (a + 1) (b + 1 - 1) (c + 1) (d + 1) (k + 1 + 1 - 2))) = Lam (al p) a (b + 1) c d (k + 1 + 1)
    rw [one_div_mul_eq_div, div_eq_iff (by positivity)]; push_cast
    --> ⊢ … + (↑k + 1) * (Lam (al p) (a + 2) (b + 1) c d k + Lam (al p) a (b + 1) (c + 2) d k + Lam (al p) a (b + 1) c (d + 2) k + -1 * Lam (al p) a (b + 1 + 2) c d k + -2 * Lam (al p) (a + 1) b (c + 1) (d + 1) k) = … * (2 * (↑b + 1) + 1 + (↑k + 2))
    linear_combination -rel_eta a0 a b c d k
  --> dg : a + 0 + c + d ≤ deg p  ⊢ Enc (Lam (al p) a 0 c d (k + 1 + 1)) (Numerics.two p i)
  rcases a with _ | a
  --> dg : 0 + 0 + c + d ≤ deg p  ⊢ Enc (Lam (al p) 0 0 c d (k + 1 + 1)) (Numerics.two p i)
  · rw [if_neg (by omega), if_pos rfl, ite_one] at st
    --> st : ok i 2 0 c d (k + 1 + 1) = 1 ∧ ok i 1 0 c d (k + 1 + 1) = 1 ∧ okU i 0 c d (k + 1 + 1 - 2) = 1
    refine ((G st.1).add ((((G st.2.1).mul (k + 5 : ℕ)).add ((U st.2.2).mul (k + 1 : ℕ))).mul (-1 / (2 * al p)))).congr ?_ T
    --> ⊢ Lam (al p) 2 0 c d (k + 1 + 1) + -1 / (2 * al p) * (↑(k + 5) * Lam (al p) 1 0 c d (k + 1 + 1) + ↑(k + 1) * LamU (al p) 0 c d (k + 1 + 1 - 2)) = Lam (al p) 0 0 c d (k + 1 + 1)
    push_cast; field_simp; /-> ⊢ Lam (al p) 2 0 c d (k + 1 + 1) * 2 * al p + -((↑k + 5) * Lam (al p) 1 0 c d (k + 1 + 1) + (↑k + 1) * LamU (al p) 0 c d k) = 2 * al p * Lam (al p) 0 0 c d (k + 1 + 1) -/ linear_combination -rel_xi a0 c d k
  --> dg : a + 1 + 0 + c + d ≤ deg p  ⊢ Enc (Lam (al p) (a + 1) 0 c d (k + 1 + 1)) (Numerics.two p i)
  · rw [if_neg (by omega), if_neg (by omega), ite_one] at st
    --> st : okU i (a + 1 - 1) c d (k + 1 + 1 - 2) = 1 ∧ (a + 1 = 1 ∨ ok i (a + 1 - 1) 0 c d (k + 1 + 1) = 1 ∧ okU i (a + 1 - 2) c d (k + 1 + 1 - 2) = 1) ∧ ok i (a + 1 + 1) 0 c d (k + 1 + 1 - 2) = 1 ∧ ok i (a + 1 - 1) 2 c d (k + 1 + 1 - 2) = 1
    obtain ⟨s1, s0, s2, s3⟩ := st
    --> s1 : okU i (a + 1 - 1) c d (k + 1 + 1 - 2) = 1
    --> s0 : a + 1 = 1 ∨ ok i (a + 1 - 1) 0 c d (k + 1 + 1) = 1 ∧ okU i (a + 1 - 2) c d (k + 1 + 1 - 2) = 1
    --> s2 : ok i (a + 1 + 1) 0 c d (k + 1 + 1 - 2) = 1;  s3 : ok i (a + 1 - 1) 2 c d (k + 1 + 1 - 2) = 1
    have F : Enc (a * (Lam (al p) a 0 c d (k + 2) + LamU (al p) (a - 1) c d k)) fun e => if a + 1 = 1 then 0 else cf e a * (g a 0 c d (k + 2) e +
        (g (a + 1 - 2 + 3) 0 c d k e + cf e (-1) * (g (a + 1 - 2 + 1) 2 c d k e + g (a + 1 - 2 + 1) 0 (c + 2) d k e + g (a + 1 - 2 + 1) 0 c (d + 2) k e) + cf e 2 * g (a + 1 - 2) 1 (c + 1) (d + 1) k e)) := by
      split_ifs with z
      --> z : a + 1 = 1  ⊢ Enc (↑a * (Lam (al p) a 0 c d (k + 2) + LamU (al p) (a - 1) c d k)) fun e => 0
      · simp [Enc, show a = 0 by omega]
      --> z : ¬a + 1 = 1  ⊢ Enc … fun e => …
      · exact (((G (s0.resolve_left z).1).add (U (s0.resolve_left z).2)).mul a).congr (by simp) fun _ => rfl
    refine (((U s1).mul (-1)).add ((F.add (((G s2).add ((G s3).mul (-1))).mul (2 * (k + 2) : ℕ))).mul (1 / al p))).congr ?_ T
    --> ⊢ -1 * LamU (al p) (a + 1 - 1) c d (k + 1 + 1 - 2) + 1 / al p * (↑a * (Lam (al p) a 0 c d (k + 2) + LamU (al p) (a - 1) c d k) + ↑(2 * (k + 2)) * (Lam (al p) (a + 1 + 1) 0 c d (k + 1 + 1 - 2) + -1 * Lam (al p) (a + 1 - 1) 2 c d (k + 1 + 1 - 2))) = Lam (al p) (a + 1) 0 c d (k + 1 + 1)
    push_cast; field_simp; /-> ⊢ -(LamU (al p) a c d k * al p) + (… + 2 * (↑k + 2) * (Lam (al p) (a + 1 + 1) 0 c d k + -Lam (al p) a 2 c d k)) = al p * … -/ linear_combination -rel_r a0 a c d k
end

/-! The hydrogen atom has only one level below its second. -/
lemma sturm {a b : ℝ} (l : a ≤ b) {P V w w' c c' : ℝ → ℝ} (cP : Continuous P) (cV : Continuous V) (cc : Continuous c')
    (dw : ∀ x, HasDerivAt w (w' x) x) (dm : ∀ x, HasDerivAt (fun x => P x * w' x) (V x * w x) x) (dc : ∀ x, HasDerivAt c (c' x) x)
    (P0 : ∀ x ∈ Icc a b, 0 ≤ P x) (z : ∀ x ∈ Icc a b, w x = 0 → w' x ≠ 0 ∧ c x = 0)
    (e : P b * w' b * c b ^ 2 / w b = P a * w' a * c a ^ 2 / w a) : 0 ≤ ∫ x in Icc a b, P x * c' x ^ 2 + V x * c x ^ 2 := by
  have : ∀ x ∈ Icc a b, ∃ d, HasDerivAt (fun x => P x * w' x * c x ^ 2 / w x) d x ∧ d ≤ P x * c' x ^ 2 + V x * c x ^ 2 := fun x h => by
    --> x : ℝ;  h : x ∈ Icc a b
    --> ⊢ ∃ d, HasDerivAt (fun x => P x * w' x * c x ^ 2 / w x) d x ∧ d ≤ P x * c' x ^ 2 + V x * c x ^ 2
    by_cases k : w x = 0
    --> k : w x = 0
    · obtain ⟨n, c0⟩ := z x h k
      --> n : w' x ≠ 0;  c0 : c x = 0
      refine ⟨P x * w' x * c' x ^ 2 / w' x, hasDerivAt_iff_tendsto_slope.2 ?_, by simp [c0]; field_simp; /-> ⊢ P x * c' x ^ 2 ≤ P x * c' x ^ 2 -/ rfl⟩
      --> ⊢ Tendsto (slope (fun x => P x * w' x * c x ^ 2 / w x) x) (𝓝[≠] x) (𝓝 (P x * w' x * c' x ^ 2 / w' x))
      refine ((((dm x).continuousAt.tendsto.mono_left nhdsWithin_le_nhds).mul ((dc x).tendsto_slope.pow 2)).div (dw x).tendsto_slope n).congr'
        (eventually_nhdsWithin_of_forall fun t (m : t ≠ x) => ?_)
      --> t : ℝ;  m : t ≠ x  ⊢ ((fun x_1 => P x_1 * w' x_1 * slope c x x_1 ^ 2) / slope w x) t = slope … x t
      have := sub_ne_zero.2 m
      --> this : t - x ≠ 0
      simp [slope_def_field, k, c0]; /-> ⊢ P t * w' t * (c t / (t - x)) ^ 2 / (w t / (t - x)) = P t * w' t * c t ^ 2 / w t / (t - x) -/ field_simp
    --> k : ¬w x = 0
    · refine ⟨_, ((dm x).fun_mul ((dc x).fun_pow 2)).fun_div (dw x) k, ?_⟩
      --> ⊢ ((V x * w x * c x ^ 2 + P x * w' x * (↑2 * c x ^ (2 - 1) * c' x)) * w x - P x * w' x * c x ^ 2 * w' x) / w x ^ 2 ≤ P x * c' x ^ 2 + V x * c x ^ 2
      rw [div_le_iff₀ (by positivity)]; push_cast
      --> ⊢ (V x * w x * c x ^ 2 + P x * w' x * (2 * c x ^ 1 * c' x)) * w x - P x * w' x * c x ^ 2 * w' x ≤ (P x * c' x ^ 2 + V x * c x ^ 2) * w x ^ 2
      linarith [mul_nonneg (P0 x h) (sq_nonneg (c' x * w x - c x * w' x))]
  choose! d D L using this
  --> d : ℝ → ℝ;  D : ∀ x ∈ Icc a b, HasDerivAt (fun x => P x * w' x * c x ^ 2 / w x) (d x) x
  --> L : ∀ x ∈ Icc a b, d x ≤ P x * c' x ^ 2 + V x * c x ^ 2
  have := cont_of_deriv dc
  --> this : Continuous c
  rw [integral_Icc_eq_integral_Ioc, ← intervalIntegral.integral_of_le l, ← sub_eq_zero.2 e]
  --> ⊢ P b * w' b * c b ^ 2 / w b - P a * w' a * c a ^ 2 / w a ≤ ∫ (x : ℝ) in a..b, P x * c' x ^ 2 + V x * c x ^ 2
  exact intervalIntegral.sub_le_integral_of_hasDeriv_right_of_le l (fun x h => (D x h).continuousAt.continuousWithinAt)
    (fun x h => (D x (Ioo_subset_Icc_self h)).hasDerivWithinAt) (Continuous.integrableOn_Icc (by fun_prop)) fun x h => L x (Ioo_subset_Icc_self h)
section
variable {Q : Type*} [NormedAddCommGroup Q] [MeasureSpace Q] [BorelSpace Q] [SecondCountableTopology Q]
  [IsLocallyFiniteMeasure (volume : Measure Q)] [LocallyCompactSpace Q] {K : Set Q} {w F : Q → ℝ} {U U' : ℝ → Q → ℝ}
def av (K : Set Q) (w F : Q → ℝ) : ℝ := ∫ p in K, w p * F p
lemma av_deriv (hK : IsCompact K) (hw : IntegrableOn w K) (c : Continuous fun p : ℝ × Q => U p.1 p.2) (c' : Continuous fun p : ℝ × Q => U' p.1 p.2)
    (d : ∀ t p, HasDerivAt (U · p) (U' t p) t) (t) : HasDerivAt (fun t => av K w (U t)) (av K w (U' t)) t := by
  obtain ⟨C, b⟩ := ((isCompact_closedBall t 1).prod hK).exists_bound_of_continuousOn c'.continuousOn
  --> C : ℝ;  b : ∀ x ∈ Metric.closedBall t 1 ×ˢ K, ‖U' x.1 x.2‖ ≤ C
  have i (t) : IntegrableOn (fun p => w p * U t p) K := hw.mul_continuousOn (c.comp (.prodMk_right t)).continuousOn hK
  exact (hasDerivAt_integral_of_dominated_loc_of_deriv_le (F' := fun t p => w p * U' t p) (bound := fun p => ‖w p‖ * C) (Metric.closedBall_mem_nhds t one_pos)
    (.of_forall fun t => (i t).1) (i t) (hw.mul_continuousOn (c'.comp (.prodMk_right t)).continuousOn hK).1
    (ae_restrict_of_forall_mem hK.measurableSet fun p h s k => norm_mul_le_of_le le_rfl (b (s, p) ⟨k, h⟩)) (hw.norm.mul_const C)
    (.of_forall fun p s _ => (d s p).const_mul _)).2
structure Wt (K : Set Q) (w : Q → ℝ) : Prop where
  cpt : IsCompact K
  cont : Continuous w
  pos : ∀ p ∈ K, 0 ≤ w p
  mass : 0 < av K w fun _ => 1
def vr (K : Set Q) (w F : Q → ℝ) : ℝ := av K w (fun p => F p ^ 2) - av K w F ^ 2 / av K w fun _ => 1
lemma Wt.int (h : Wt K w) (F : Q → ℝ) (c : Continuous F := by fun_prop) : HasInt (fun p => w p * F p) (av K w F) (volume.restrict K) :=
  hasInt ((h.2.mul c).continuousOn.integrableOn_compact h.1)
lemma Wt.cts (h : Wt K w) (U : ℝ → Q → ℝ) (c : Continuous fun p : ℝ × Q => U p.1 p.2 := by fun_prop) : Continuous fun t => av K w (U t) :=
  continuous_parametric_integral_of_continuous (h.2.snd'.mul c) h.1
lemma Wt.vr_le (h : Wt K w) (c : Continuous F) (k : ℝ) : vr K w F ≤ av K w fun p => (F p - k) ^ 2 := by
  rw [(h.int fun p => (F p - k) ^ 2).eq (((h.int fun p => F p ^ 2).sub ((h.int F).mul (2 * k))).add ((h.int fun _ => 1).mul (k ^ 2))) (.of_forall fun p => by ring), vr]
  --> ⊢ ((av K w fun p => F p ^ 2) - av K w F ^ 2 / av K w fun x => 1) ≤ (av K w fun p => F p ^ 2) - 2 * k * av K w F + k ^ 2 * av K w fun x => 1
  have := h.mass
  --> this : 0 < av K w fun x => 1
  exact le_of_sub_nonneg ((by positivity : 0 ≤ (av K w F - k * av K w fun _ => 1) ^ 2 / av K w fun _ => 1).trans_eq (by field_simp; /-> ⊢ (av K w F - k * av K w fun x => 1) ^ 2 = (av K w fun x => 1) * ((av K w fun p => F p ^ 2) - av K w F * k * 2 + k ^ 2 * av K w fun x => 1) - (((av K w fun x => 1) * av K w fun p => F p ^ 2) - av K w F ^ 2) -/ ring))
lemma Wt.vr_nonneg (h : Wt K w) (c : Continuous F) : 0 ≤ vr K w F := by
  let k := av K w F / av K w fun _ => 1
  have := h.mass
  --> this : 0 < av K w fun x => 1
  exact ((((h.int fun p => F p ^ 2).sub ((h.int F).mul (2 * k))).add ((h.int fun _ => 1).mul (k ^ 2))).nonneg
    (ae_restrict_of_forall_mem h.1.measurableSet fun p m => by linarith [mul_nonneg (h.pos p m) (sq_nonneg (F p - k))])).trans_eq (by simp only [vr, k]; field_simp; /-> ⊢ ((av K w fun p => F p ^ 2) * av K w fun x => 1) - 2 * av K w F ^ 2 + av K w F ^ 2 = ((av K w fun p => F p ^ 2) * av K w fun x => 1) - av K w F ^ 2 -/ ring)
/-- Splitting a function into its average over `K` and the rest, which obeys a Riccati inequality. -/
lemma Wt.step (h : Wt K w) {a b : ℝ} (l : a ≤ b) {P V α α' T : ℝ → ℝ} (cP : Continuous P) (cV : Continuous V) (cT : Continuous T)
    (c : Continuous fun p : ℝ × Q => U p.1 p.2) (c' : Continuous fun p : ℝ × Q => U' p.1 p.2) (d : ∀ t p, HasDerivAt (U · p) (U' t p) t)
    (dα : ∀ t, HasDerivAt α (α' t) t) (k : ∀ t ∈ Ioo a b, 0 < P t ∧ (α' t + α t ^ 2 / P t - V t) * vr K w (U t) ≤ T t)
    (e : α a * vr K w (U a) ≤ α b * vr K w (U b)) (m : 0 ≤ ∫ t in Icc a b, P t * av K w (U' t) ^ 2 + V t * av K w (U t) ^ 2) :
    0 ≤ ∫ t in Icc a b, P t * av K w (fun p => U' t p ^ 2) + V t * av K w (fun p => U t p ^ 2) + T t := by
  have hw : IntegrableOn w K := h.2.continuousOn.integrableOn_compact h.1
  have D (t) : HasDerivAt (fun t => α t * vr K w (U t)) _ t := (dα t).fun_mul ((av_deriv (U := fun t p => U t p ^ 2) (U' := fun t p => 2 * U t p * U' t p) h.1 hw (c.pow 2)
    ((c.const_mul 2).mul c') (fun t p => ((d t p).fun_pow 2).congr_deriv (by simp)) t).fun_sub (((av_deriv h.1 hw c c' d t).fun_pow 2).div_const _))
  --> D : ∀ (t : ℝ), HasDerivAt (fun t => α t * vr K w (U t)) (α' t * vr K w (U t) + α t * ((av K w fun p => 2 * U t p * U' t p) - ↑2 * av K w (U t) ^ (2 - 1) * av K w (U' t) / av K w fun x => 1)) t
  have c1 := h.cts U c; have c2 := h.cts U' c'; have c3 := h.cts (fun t p => U t p ^ 2) (c.pow 2); have c4 := h.cts (fun t p => U' t p ^ 2) (c'.pow 2)
  --> c1 : Continuous fun t => av K w (U t);  c2 : Continuous fun t => av K w (U' t)
  --> c3 : Continuous fun t => av K w fun p => U t p ^ 2
  --> c4 : Continuous fun t => av K w fun p => U' t p ^ 2
  have I := (hasInt (((cP.fun_mul c4).fun_add (cV.fun_mul c3)).fun_add cT).integrableOn_Icc).sub
    ((hasInt (μ := volume.restrict (Icc a b)) ((cP.fun_mul (c2.fun_pow 2)).fun_add (cV.fun_mul (c1.fun_pow 2))).integrableOn_Icc).mul (av K w fun _ => 1)⁻¹)
  --> I : HasInt (fun x => ((P x * av K w fun p => U' x p ^ 2) + V x * av K w fun p => U x p ^ 2) + T x - (av K w fun x => 1)⁻¹ * (P x * av K w (U' x) ^ 2 + V x * av K w (U x) ^ 2)) (∫ (x : ℝ) in Icc a b, ((P x * av K w fun p => U' x p ^ 2) + V x * av K w fun p => U x p ^ 2) + T x ∂volume - (av K w fun x => 1)⁻¹ * ∫ (x : ℝ) in Icc a b, P x * av K w (U' x) ^ 2 + V x * av K w (U x) ^ 2) (volume.restrict (Icc a b))
  have := intervalIntegral.sub_le_integral_of_hasDeriv_right_of_le l (fun x _ => (D x).continuousAt.continuousWithinAt) (fun x _ => (D x).hasDerivWithinAt) I.1 fun t m => ?_
  --> this : α b * vr K w (U b) - α a * vr K w (U a) ≤ ∫ (y : ℝ) in a..b, ((P y * av K w fun p => U' y p ^ 2) + V y * av K w fun p => U y p ^ 2) + T y - (av K w fun x => 1)⁻¹ * (P y * av K w (U' y) ^ 2 + V y * av K w (U y) ^ 2)
  · rw [intervalIntegral.integral_of_le l, ← integral_Icc_eq_integral_Ioc, I.2] at this
    --> this : … ≤ ∫ (x : ℝ) in Icc a b, ((P x * av K w fun p => U' x p ^ 2) + V x * av K w fun p => U x p ^ 2) + T x ∂volume - (av K w fun x => 1)⁻¹ * ∫ (x : ℝ) in Icc a b, P x * av K w (U' x) ^ 2 + V x * av K w (U x) ^ 2
    linarith [mul_nonneg (inv_pos.2 h.mass).le m]
  --> t : ℝ;  m : t ∈ Ioo a b
  --> ⊢ α' t * vr K w (U t) + α t * ((av K w fun p => 2 * U t p * U' t p) - ↑2 * av K w (U t) ^ (2 - 1) * av K w (U' t) / av K w fun x => 1) ≤ … - (av K w fun x => 1)⁻¹ * (P t * av K w (U' t) ^ 2 + V t * av K w (U t) ^ 2)
  obtain ⟨p, r⟩ := k t m
  --> p : 0 < P t;  r : (α' t + α t ^ 2 / P t - V t) * vr K w (U t) ≤ T t
  obtain ⟨s, e⟩ : ∃ s, α t = P t * s := ⟨α t / P t, by field_simp⟩
  have u : Continuous (U t) := c.comp (.prodMk_right t); have u' : Continuous (U' t) := c'.comp (.prodMk_right t)
  have n := mul_nonneg p.le (h.vr_nonneg (F := fun p => U' t p - s * U t p) (by fun_prop))
  --> n : 0 ≤ P t * vr K w fun p => U' t p - s * U t p
  rw [vr, (h.int fun p => U' t p - s * U t p).eq ((h.int (U' t)).sub ((h.int (U t)).mul s)) (.of_forall fun p => by ring),
    (h.int fun p => (U' t p - s * U t p) ^ 2).eq (((h.int fun p => U' t p ^ 2).sub ((h.int fun p => 2 * U t p * U' t p).mul s)).add
      ((h.int fun p => U t p ^ 2).mul (s ^ 2))) (.of_forall fun p => by ring)] at n
  --> n : 0 ≤ P t * ((((av K w fun p => U' t p ^ 2) - s * av K w fun p => 2 * U t p * U' t p) + s ^ 2 * av K w fun p => U t p ^ 2) - (av K w (U' t) - s * av K w (U t)) ^ 2 / av K w fun x => 1)
  rw [show α t ^ 2 / P t = P t * s ^ 2 by rw [e]; field_simp] at r
  --> r : (α' t + P t * s ^ 2 - V t) * vr K w (U t) ≤ T t
  simp only [vr, e] at r ⊢; push_cast; /-> r : (α' t + P t * s ^ 2 - V t) * ((av K w fun p => U t p ^ 2) - av K w (U t) ^ 2 / av K w fun x => 1) ≤ T t  ⊢ α' t * ((av K w fun p => U t p ^ 2) - av K w (U t) ^ 2 / av K w fun x => 1) + P t * s * (… - 2 * av K w (U t) ^ 1 * av K w (U' t) / av K w fun x => 1) ≤ … -/ linear_combination n + r
end

lemma wt_circle : Wt (Icc (-π) π) fun _ => 1 := ⟨isCompact_Icc, continuous_const, by simp, by simp [av, pi_pos]⟩
lemma av_box {F : ℝ × ℝ → ℝ} (c : Continuous F) : av box (fun p => sin p.1) F = ∫ t in Icc 0 π, sin t * av (Icc (-π) π) (fun _ => 1) fun s => F (t, s) := by
  refine (setIntegral_prod _ ((by fun_prop : Continuous fun p : ℝ × ℝ => sin p.1 * F p).continuousOn.integrableOn_compact (isCompact_Icc.prod isCompact_Icc))).trans ?_
  --> ⊢ ∫ (x : ℝ) in Icc 0 π, ∫ (y : ℝ) in Icc (-π) π, sin (x, y).1 * F (x, y) ∂volume ∂volume = …
  simp [av, integral_const_mul]
lemma wt_box : Wt box fun p => sin p.1 := ⟨isCompact_Icc.prod isCompact_Icc, by fun_prop, fun p h => sin_nonneg_of_mem_Icc h.1, by
  --> ⊢ 0 < av box (fun p => sin p.1) fun x => 1
  rw [av_box continuous_const, integral_mul_const, integral_Icc_eq_integral_Ioc, ← intervalIntegral.integral_of_le pi_pos.le]
  --> ⊢ 0 < (∫ (x : ℝ) in 0..π, sin x) * av (Icc (-π) π) (fun x => 1) fun s => 1
  exact mul_pos (by simp) wt_circle.mass⟩
lemma wirtinger {c c' : ℝ → ℝ} (cc : Continuous c') (d : ∀ x, HasDerivAt c (c' x) x) (p : Function.Periodic c (2 * π)) :
    vr (Icc (-π) π) (fun _ => 1) c ≤ av (Icc (-π) π) (fun _ => 1) fun x => c' x ^ 2 := by
  have k := cont_of_deriv d
  --> k : Continuous c
  have e : c π = c (-π) := by rw [← p (-π)]; /-> ⊢ c π = c (-π + 2 * π) -/ ring_nf
  obtain ⟨s, -, z⟩ := intermediate_value_uIcc (a := -π) (b := 0) (f := fun x => c (x + π) - c x) (by fun_prop)
    (show 0 ∈ _ by simp [mem_uIcc, e, le_total])
  --> s : ℝ;  z : (fun x => c (x + π) - c x) s = 0
  have := sturm (a := -π) (b := π) (P := fun _ => 1) (V := fun _ => -1) (w := fun x => sin (x - s)) (w' := fun x => cos (x - s)) (by linarith [pi_pos]) continuous_const continuous_const cc
    (fun x => by simpa using ((hasDerivAt_id' x).sub_const s).sin) (fun x => by simpa using ((hasDerivAt_id' x).sub_const s).cos)
    (fun x => (d x).sub_const (c s)) (by simp) (fun x _ h => ⟨fun n => by simpa [h, n] using sin_sq_add_cos_sq (x - s), ?_⟩) (by simp [e, sin_sub, cos_sub])
  --> this : 0 ≤ ∫ (x : ℝ) in Icc (-π) π, 1 * c' x ^ 2 + -1 * (c x - c s) ^ 2
  · rw [(((wt_circle.int fun x => c' x ^ 2).sub (wt_circle.int fun x => (c x - c s) ^ 2)).congr (g := fun x => 1 * c' x ^ 2 + -1 * (c x - c s) ^ 2) (fun x => by ring) rfl).2] at this
    --> this : 0 ≤ (av (Icc (-π) π) (fun x => 1) fun x => c' x ^ 2) - av (Icc (-π) π) (fun x => 1) fun x => (c x - c s) ^ 2
    linarith [wt_circle.vr_le k (c s)]
  --> x : ℝ;  x✝ : x ∈ Icc (-π) π;  h : sin (x - s) = 0  ⊢ c x - c s = 0
  obtain ⟨n, h⟩ := sin_eq_zero_iff.1 h
  --> n : ℤ;  h : ↑n * π = x - s
  obtain ⟨m, rfl | rfl⟩ := n.even_or_odd' <;> push_cast at h
  --> m : ℤ;  h : 2 * ↑m * π = x - s
  · rw [sub_eq_zero, ← p.int_mul m s]; congr 1; /-> ⊢ x = s + ↑m * (2 * π) -/ linarith
  --> m : ℤ;  h : (2 * ↑m + 1) * π = x - s
  · rw [sub_eq_zero, ← sub_eq_zero.1 z, ← p.int_mul m (s + π)]; congr 1; /-> ⊢ x = s + π + ↑m * (2 * π) -/ linarith
lemma sphere_gap {U A T : ℝ × ℝ → ℝ} (cU : Continuous U) (cA : Continuous A) (cT : Continuous T) (d1 : ∀ t s, HasDerivAt (fun t => U (t, s)) (A (t, s)) t)
    (d2 : ∀ t s, HasDerivAt (fun s => U (t, s)) (sin t * T (t, s)) s) (p : ∀ t s, U (t, s + 2 * π) = U (t, s)) :
    2 * vr box (fun p => sin p.1) U ≤ av box (fun p => sin p.1) fun p => A p ^ 2 + T p ^ 2 := by
  have C := wt_circle
  --> C : Wt (Icc (-π) π) fun x => 1
  obtain ⟨k, z⟩ : ∃ k, av (Icc (-π) π) (fun _ => 1) (fun s => U (π / 2, s) - k) = 0 :=
    ⟨av (Icc (-π) π) (fun _ => 1) (fun s => U (π / 2, s)) / av (Icc (-π) π) (fun _ => 1) fun _ => 1,
      (((C.int fun s => U (π / 2, s)).sub ((C.int fun _ => 1).mul (av (Icc (-π) π) (fun _ => 1) (fun s => U (π / 2, s)) / av (Icc (-π) π) (fun _ => 1) fun _ => 1))).congr
        (fun _ => by ring) (by rw [div_mul_cancel₀ _ C.mass.ne', sub_self])).2⟩
  --> k : ℝ;  z : (av (Icc (-π) π) (fun x => 1) fun s => U (π / 2, s) - k) = 0
  have W (t) : vr (Icc (-π) π) (fun _ => 1) (fun s => U (t, s) - k) ≤ sin t ^ 2 * av (Icc (-π) π) (fun _ => 1) fun s => T (t, s) ^ 2 :=
    (wirtinger (by fun_prop) (fun s => (d2 t s).sub_const k) fun s => by simp only [p]).trans_eq (((C.int fun s => T (t, s) ^ 2).mul _).congr (fun _ => by ring) rfl).2
  --> W : ∀ (t : ℝ), (vr (Icc (-π) π) (fun x => 1) fun s => U (t, s) - k) ≤ sin t ^ 2 * av (Icc (-π) π) (fun x => 1) fun s => T (t, s) ^ 2
  have := C.step (U := fun t s => U (t, s) - k) (U' := fun t s => A (t, s)) (V := fun t => -2 * sin t) pi_pos.le continuous_sin (by fun_prop)
    (continuous_sin.fun_mul (C.cts fun t s => T (t, s) ^ 2)) (by fun_prop) (by fun_prop) (fun t s => (d1 t s).sub_const k) hasDerivAt_cos (fun t m => ?_) ?_ ?_
  --> this : 0 ≤ ∫ (t : ℝ) in Icc 0 π, ((sin t * av (Icc (-π) π) (fun x => 1) fun p => A (t, p) ^ 2) + -2 * sin t * av (Icc (-π) π) (fun x => 1) fun p => (U (t, p) - k) ^ 2) + sin t * av (Icc (-π) π) (fun x => 1) fun s => T (t, s) ^ 2
  · have e := (wt_box.int fun p => A p ^ 2 + T p ^ 2 - 2 * (U p - k) ^ 2).eq ((wt_box.int fun p => A p ^ 2 + T p ^ 2).sub ((wt_box.int fun p => (U p - k) ^ 2).mul 2))
      (.of_forall fun p => by ring)
    --> e : (av box (fun p => sin p.1) fun p => A p ^ 2 + T p ^ 2 - 2 * (U p - k) ^ 2) = (av box (fun p => sin p.1) fun p => A p ^ 2 + T p ^ 2) - 2 * av box (fun p => sin p.1) fun p => (U p - k) ^ 2
    suffices 0 ≤ av box (fun p => sin p.1) fun p => A p ^ 2 + T p ^ 2 - 2 * (U p - k) ^ 2 by linarith [wt_box.vr_le cU k]
    rw [av_box (by fun_prop)]
    --> ⊢ 0 ≤ ∫ (t : ℝ) in Icc 0 π, sin t * av (Icc (-π) π) (fun x => 1) fun s => A (t, s) ^ 2 + T (t, s) ^ 2 - 2 * (U (t, s) - k) ^ 2
    refine this.trans_eq (integral_congr_ae (.of_forall fun t => ?_))
    --> t : ℝ
    --> ⊢ (fun t => ((sin t * av (Icc (-π) π) (fun x => 1) fun p => A (t, p) ^ 2) + -2 * sin t * av (Icc (-π) π) (fun x => 1) fun p => (U (t, p) - k) ^ 2) + sin t * av (Icc (-π) π) (fun x => 1) fun s => T (t, s) ^ 2) t = (fun t => …) t
    exact ((((C.int fun s => A (t, s) ^ 2).mul _).add ((C.int fun s => (U (t, s) - k) ^ 2).mul _)).add ((C.int fun s => T (t, s) ^ 2).mul _)).eq
      ((C.int fun s => A (t, s) ^ 2 + T (t, s) ^ 2 - 2 * (U (t, s) - k) ^ 2).mul _) (.of_forall fun s => by ring)
  --> t : ℝ;  m : t ∈ Ioo 0 π
  --> ⊢ 0 < sin t ∧ ((-sin t + cos t ^ 2 / sin t - -2 * sin t) * vr (Icc (-π) π) (fun x => 1) fun s => U (t, s) - k) ≤ sin t * av (Icc (-π) π) (fun x => 1) fun s => T (t, s) ^ 2
  · have s := sin_pos_of_mem_Ioo m
    --> s : 0 < sin t
    refine ⟨s, ?_⟩
    --> ⊢ ((-sin t + cos t ^ 2 / sin t - -2 * sin t) * vr (Icc (-π) π) (fun x => 1) fun s => U (t, s) - k) ≤ sin t * av (Icc (-π) π) (fun x => 1) fun s => T (t, s) ^ 2
    rw [show -sin t + cos t ^ 2 / sin t - -2 * sin t = (sin t)⁻¹ by rw [cos_sq']; field_simp; ring, inv_mul_le_iff₀ s]
    --> ⊢ (vr (Icc (-π) π) (fun x => 1) fun s => U (t, s) - k) ≤ sin t * (sin t * …)
    linarith [W t]
  --> ⊢ (cos 0 * vr (Icc (-π) π) (fun x => 1) fun s => U (0, s) - k) ≤ cos π * vr (Icc (-π) π) (fun x => 1) fun s => U (π, s) - k
  · have a := W 0; have b := W π; simp at a b ⊢; /-> a : (vr (Icc (-π) π) (fun x => 1) fun s => U (0, s) - k) ≤ 0;  b : (vr (Icc (-π) π) (fun x => 1) fun s => U (π, s) - k) ≤ 0  ⊢ (vr (Icc (-π) π) (fun x => 1) fun s => U (0, s) - k) ≤ -vr (Icc (-π) π) (fun x => 1) fun s => U (π, s) - k -/ linarith
  --> ⊢ 0 ≤ ∫ (t : ℝ) in Icc 0 π, sin t * (av (Icc (-π) π) (fun x => 1) fun s => A (t, s)) ^ 2 + -2 * sin t * (av (Icc (-π) π) (fun x => 1) fun s => U (t, s) - k) ^ 2
  · refine sturm (w := cos) pi_pos.le continuous_sin (by fun_prop) (C.cts fun t s => A (t, s)) hasDerivAt_cos
      (fun x => ((hasDerivAt_sin x).fun_mul (hasDerivAt_sin x).fun_neg).congr_deriv (by ring))
      (av_deriv isCompact_Icc continuous_const.integrableOn_Icc (by fun_prop) (by fun_prop) fun t s => (d1 t s).sub_const k)
      (fun _ => sin_nonneg_of_mem_Icc) (fun x m h => ?_) (by simp)
    --> x : ℝ;  m : x ∈ Icc 0 π;  h : cos x = 0
    --> ⊢ -sin x ≠ 0 ∧ (av (Icc (-π) π) (fun x => 1) fun s => U (x, s) - k) = 0
    obtain rfl : x = π / 2 := by rw [← arccos_cos m.1 m.2, h, arccos_zero]
    --> ⊢ -sin (π / 2) ≠ 0 ∧ (av (Icc (-π) π) (fun x => 1) fun s => U (π / 2, s) - k) = 0
    exact ⟨by simp, z⟩
lemma hydrogen0 {u : Space → ℝ} (hu : Test u) {κ : ℝ} (hk : 0 < κ) (z : av box (fun p => sin p.1) (fun p => u (κ⁻¹ • om p)) = 0) :
    0 ≤ Bf ax (fun x => κ ^ 2 - 4 * κ * (rr 0 x)⁻¹) u u := by
  obtain ⟨b, b0, hb⟩ := hu.2.isCompact.isBounded.subset_ball_lt 0 0
  --> b : ℝ;  b0 : 0 < b;  hb : tsupport u ⊆ Metric.ball 0 b
  have c0 := hu.cont; have c1 := hu.1.continuous_fderiv (by simp); have B := wt_box
  --> c0 : Continuous u;  c1 : Continuous (fderiv ℝ u);  B : Wt box fun p => sin p.1
  have no (p) : ‖om p‖ = 1 := (sq_eq_sq₀ (norm_nonneg _) zero_le_one).1 (by rw [nsq]; simp [om, cy, ax, mul_pow, cos_sq']; /-> p : ℝ × ℝ  ⊢ sin p.1 ^ 2 * (1 - sin p.2 ^ 2) + sin p.1 ^ 2 * sin p.2 ^ 2 + (1 - sin p.1 ^ 2) = 1 -/ ring)
  have out (r) (h : b ≤ r) (p) : r • om p ∉ tsupport u := fun m => by
    --> r : ℝ;  h : b ≤ r;  p : ℝ × ℝ;  m : r • om p ∈ tsupport u  ⊢ False
    have := hb m; simp [norm_smul, no] at this; /-> this : |r| < b -/ linarith [le_abs_self r]
  let e1 := fun p : ℝ × ℝ => cy p.2 (-sin p.1, cos p.1)
  let e2 := fun p : ℝ × ℝ => -sin p.2 • ax 0 + cos p.2 • ax 1
  have ce1 : Continuous e1 := by simp only [e1, cy]; /-> ⊢ Continuous fun p => (cos p.1 * cos p.2) • ax 0 + (cos p.1 * sin p.2) • ax 1 + -sin p.1 • ax 2 -/ fun_prop
  have ce2 : Continuous e2 := by fun_prop
  have dr (r : ℝ) (p) : HasDerivAt (fun r : ℝ => u (r • om p)) (fderiv ℝ u (r • om p) (om p)) r :=
    (hu.diff _).hasFDerivAt.comp_hasDerivAt r (by simpa using (hasDerivAt_id' r).smul_const (om p))
  have S (r : ℝ) := sphere_gap (U := fun p => u (r • om p)) (A := fun p => r * fderiv ℝ u (r • om p) (e1 p)) (T := fun p => r * fderiv ℝ u (r • om p) (e2 p))
    (by fun_prop) (by fun_prop) (by fun_prop) (fun t s => by
      --> r t s : ℝ  ⊢ HasDerivAt (fun t => u (r • om (t, s))) (r * (fderiv ℝ u (r • om (t, s))) (e1 (t, s))) t
      have := ((((hasDerivAt_sin t).mul_const (cos s)).smul_const (ax 0)).fun_add
        (((hasDerivAt_sin t).mul_const (sin s)).smul_const (ax 1))).fun_add ((hasDerivAt_cos t).smul_const (ax 2))
      --> this : HasDerivAt (fun i => (sin i * cos s) • ax 0 + (sin i * sin s) • ax 1 + cos i • ax 2) ((cos t * cos s) • ax 0 + (cos t * sin s) • ax 1 + -sin t • ax 2) t
      have : HasDerivAt (fun t => om (t, s)) (e1 (t, s)) t := this
      exact ((hu.diff _).hasFDerivAt.comp_hasDerivAt t (this.fun_const_smul r)).congr_deriv (by simp)) (fun t s => by
      --> r t s : ℝ
      --> ⊢ HasDerivAt (fun s => u (r • om (t, s))) (sin t * (r * (fderiv ℝ u (r • om (t, s))) (e2 (t, s)))) s
      have : HasDerivAt (fun s => om (t, s)) (sin t • e2 (t, s)) s := (((((hasDerivAt_cos s).const_mul (sin t)).smul_const (ax 0)).fun_add
        (((hasDerivAt_sin s).const_mul (sin t)).smul_const (ax 1))).add_const (cos t • ax 2)).congr_deriv (by simp only [e2]; /-> ⊢ (sin t * -sin s) • ax 0 + (sin t * cos s) • ax 1 = sin t • (-sin s • ax 0 + cos s • ax 1) -/ module)
      exact ((hu.diff _).hasFDerivAt.comp_hasDerivAt s (this.fun_const_smul r)).congr_deriv (by simp; ring)) (by simp [om, cy])
  --> S : ∀ (r : ℝ), (2 * vr box (fun p => sin p.1) fun p => u (r • om p)) ≤ av box (fun p => sin p.1) fun p => (r * (fderiv ℝ u (r • om p)) (e1 p)) ^ 2 + (r * (fderiv ℝ u (r • om p)) (e2 p)) ^ 2
  have := B.step (U := fun r p => u (r • om p)) (P := fun r => r ^ 2) (V := fun r => κ ^ 2 * r ^ 2 - 4 * κ * r) b0.le (by fun_prop) (by fun_prop)
    (B.cts fun r p => (r * fderiv ℝ u (r • om p) (e1 p)) ^ 2 + (r * fderiv ℝ u (r • om p) (e2 p)) ^ 2) (by fun_prop) (by fun_prop) dr
    (fun r => (hasDerivAt_id' r).fun_sub ((hasDerivAt_pow 2 r).const_mul κ)) (fun r m => ?_)
    (by simp [image_eq_zero_of_notMem_tsupport (out b le_rfl _), vr, av]) ?_
  --> this : 0 ≤ ∫ (t : ℝ) in Icc 0 b, ((t ^ 2 * av box (fun p => sin p.1) fun p => (fderiv ℝ u (t • om p)) (om p) ^ 2) + (κ ^ 2 * t ^ 2 - 4 * κ * t) * av box (fun p => sin p.1) fun p => u (t • om p) ^ 2) + av box (fun p => sin p.1) fun p => (t * (fderiv ℝ u (t • om p)) (e1 p)) ^ 2 + (t * (fderiv ℝ u (t • om p)) (e2 p)) ^ 2
  · rw [Bf, spherical (by unfold dens; fun_prop) (hu.adm.form hu.adm ax ((Slow.const _).pot.sub ((pot_r 0).cmul _))).1,
      setIntegral_eq_of_subset_of_forall_sdiff_eq_zero (s := Ioc 0 b) measurableSet_Ioi Ioc_subset_Ioi_self fun r m => by
        --> r : ℝ;  m : r ∈ Ioi 0 \ Ioc 0 b
        --> ⊢ ∫ (p : ℝ × ℝ) in box, sin p.1 * r ^ 2 * dens ax (fun x => κ ^ 2 - 4 * κ * (rr 0 x)⁻¹) u u (r • om p) = 0
        have := out r (by grind)
        --> this : ∀ (p : ℝ × ℝ), r • om p ∉ tsupport u
        simp [dens, image_eq_zero_of_notMem_tsupport (this _), fderiv_of_notMem_tsupport ℝ (this _)]]
    --> ⊢ 0 ≤ ∫ (x : ℝ) in Ioc 0 b, ∫ (p : ℝ × ℝ) in box, sin p.1 * x ^ 2 * dens ax … u u (x • om p) ∂volume
    rw [integral_Icc_eq_integral_Ioc] at this
    --> this : 0 ≤ ∫ (t : ℝ) in Ioc 0 b, …
    refine this.trans_eq (setIntegral_congr_fun measurableSet_Ioc fun r m => ?_)
    --> r : ℝ;  m : r ∈ Ioc 0 b
    --> ⊢ (((r ^ 2 * av box (fun p => sin p.1) fun p => (fderiv ℝ u (r • om p)) (om p) ^ 2) + (κ ^ 2 * r ^ 2 - 4 * κ * r) * av box (fun p => sin p.1) fun p => u (r • om p) ^ 2) + av box (fun p => sin p.1) fun p => (r * (fderiv ℝ u (r • om p)) (e1 p)) ^ 2 + (r * (fderiv ℝ u (r • om p)) (e2 p)) ^ 2) = ∫ (p : ℝ × ℝ) in box, sin p.1 * r ^ 2 * dens ax … u u (r • om p)
    refine (((((B.int fun p => fderiv ℝ u (r • om p) (om p) ^ 2).mul _).add ((B.int fun p => u (r • om p) ^ 2).mul _)).add
      (B.int fun p => (r * fderiv ℝ u (r • om p) (e1 p)) ^ 2 + (r * fderiv ℝ u (r • om p) (e2 p)) ^ 2)).congr (fun p => ?_) rfl).2.symm
    --> p : ℝ × ℝ
    --> ⊢ r ^ 2 * (sin p.1 * (fderiv ℝ u (r • om p)) (om p) ^ 2) + (κ ^ 2 * r ^ 2 - 4 * κ * r) * (sin p.1 * u (r • om p) ^ 2) + sin p.1 * (… + …) = …
    have := m.1
    --> this : 0 < r
    simp only [dens, rr, sub_zero, norm_smul, no, norm_of_nonneg this.le]
    --> ⊢ … = sin p.1 * r ^ 2 * (∑ i, (fderiv ℝ u (r • om p)) (ax i) * (fderiv ℝ u (r • om p)) (ax i) + (κ ^ 2 - 4 * κ * (r * 1)⁻¹) * (u (r • om p) * u (r • om p)))
    generalize fderiv ℝ u (r • om p) = L, u (r • om p) = v
    --> L : Space →L[ℝ] ℝ;  v : ℝ
    --> ⊢ r ^ 2 * (sin p.1 * L (om p) ^ 2) + (κ ^ 2 * r ^ 2 - 4 * κ * r) * (sin p.1 * v ^ 2) + sin p.1 * ((r * L (e1 p)) ^ 2 + (r * L (e2 p)) ^ 2) = sin p.1 * r ^ 2 * (∑ i, L (ax i) * L (ax i) + (κ ^ 2 - 4 * κ * (r * 1)⁻¹) * (v * v))
    simp only [om, e1, e2, cy, map_add, map_smul, smul_eq_mul, Fin.sum_univ_three]
    --> ⊢ r ^ 2 * (sin p.1 * (sin p.1 * cos p.2 * L (ax 0) + sin p.1 * sin p.2 * L (ax 1) + cos p.1 * L (ax 2)) ^ 2) + … + sin p.1 * ((r * (cos p.1 * cos p.2 * L (ax 0) + cos p.1 * sin p.2 * L (ax 1) + -sin p.1 * L (ax 2))) ^ 2 + (r * (-sin p.2 * L (ax 0) + cos p.2 * L (ax 1))) ^ 2) = sin p.1 * r ^ 2 * (L (ax 0) * L (ax 0) + L (ax 1) * L (ax 1) + L (ax 2) * L (ax 2) + …)
    field_simp; ring_nf; simp only [cos_sq']; ring
  --> r : ℝ;  m : r ∈ Ioo 0 b
  --> ⊢ 0 < r ^ 2 ∧ ((1 - κ * (↑2 * r ^ (2 - 1)) + (r - κ * r ^ 2) ^ 2 / r ^ 2 - (κ ^ 2 * r ^ 2 - 4 * κ * r)) * vr box (fun p => sin p.1) fun p => u (r • om p)) ≤ av box (fun p => sin p.1) fun p => (r * (fderiv ℝ u (r • om p)) (e1 p)) ^ 2 + (r * (fderiv ℝ u (r • om p)) (e2 p)) ^ 2
  · have := m.1
    --> this : 0 < r
    exact ⟨by positivity, le_of_eq_of_le (by congr 1; push_cast; field_simp; ring) (S r)⟩
  --> ⊢ 0 ≤ ∫ (t : ℝ) in Icc 0 b, t ^ 2 * (av box (fun p => sin p.1) fun p => (fderiv ℝ u (t • om p)) (om p)) ^ 2 + (κ ^ 2 * t ^ 2 - 4 * κ * t) * (av box (fun p => sin p.1) fun p => u (t • om p)) ^ 2
  · have E (r : ℝ) := ((hasDerivAt_id' r).const_mul (-κ)).exp
    --> E : ∀ (r : ℝ), HasDerivAt (fun x => rexp (-κ * x)) (rexp (-κ * r) * (-κ * 1)) r
    refine sturm (w := fun r => (1 - κ * r) * exp (-κ * r)) (w' := fun r => (κ ^ 2 * r - 2 * κ) * exp (-κ * r)) b0.le (by fun_prop) (by fun_prop)
      (B.cts fun r p => fderiv ℝ u (r • om p) (om p)) (fun r => ((((hasDerivAt_id' r).const_mul κ).const_sub 1).fun_mul (E r)).congr_deriv (by ring))
      (fun r => ((hasDerivAt_pow 2 r).fun_mul ((((hasDerivAt_id' r).const_mul (κ ^ 2)).sub_const (2 * κ)).fun_mul (E r))).congr_deriv (by push_cast; /-> r : ℝ  ⊢ 2 * r ^ 1 * ((κ ^ 2 * r - 2 * κ) * rexp (-κ * r)) + r ^ 2 * (κ ^ 2 * 1 * rexp (-κ * r) + (κ ^ 2 * r - 2 * κ) * (rexp (-κ * r) * (-κ * 1))) = (κ ^ 2 * r ^ 2 - 4 * κ * r) * ((1 - κ * r) * rexp (-κ * r)) -/ ring))
      (av_deriv B.1 (B.2.continuousOn.integrableOn_compact B.1) (by fun_prop) (by fun_prop) dr) (fun _ _ => sq_nonneg _) (fun r _ h => ?_)
      (by simp [image_eq_zero_of_notMem_tsupport (out b le_rfl _), av])
    --> r : ℝ;  x✝ : r ∈ Icc 0 b;  h : (1 - κ * r) * rexp (-κ * r) = 0
    --> ⊢ (κ ^ 2 * r - 2 * κ) * rexp (-κ * r) ≠ 0 ∧ (av box (fun p => sin p.1) fun p => u (r • om p)) = 0
    have h := (mul_eq_zero.1 h).resolve_right (exp_ne_zero _)
    --> h : 1 - κ * r = 0
    refine ⟨mul_ne_zero (by nlinarith) (exp_ne_zero _), ?_⟩
    --> ⊢ (av box (fun p => sin p.1) fun p => u (r • om p)) = 0
    rwa [show r = κ⁻¹ by field_simp; /-> ⊢ r * κ = 1 -/ linarith]

def VN (R : ℝ) (x : Space) : ℝ := -R * ((rr (-ax 2) x)⁻¹ + (rr (ax 2) x)⁻¹)
def V1 (R : ℝ) (x : Space) : ℝ := VN R x + (R / 2) ^ 2
lemma pot_VN (R) : Pot (VN R) := ((pot_r _).add (pot_r _)).cmul _
lemma pot_V1 (R) : Pot (V1 R) := (pot_VN R).add (Slow.const _).pot
lemma VN_neg (R x) : VN R (-x) = VN R x := by simp [VN, rr_neg, add_comm]
/-- On even or odd functions, the molecular ion has the form of a helium ion. -/
lemma ion_index {R σ : ℝ} (hR : 0 < R) (hσ : σ ^ 2 = 1) : Index ax (V1 R) σ := by
  refine ⟨fun u => av box (fun p => sin p.1) fun p => u ((R / 2)⁻¹ • om p + ax 2), fun u v hu hv s t => ?_, fun u hu pu z => ?_⟩
  --> u v : Space → ℝ;  hu : Test u;  hv : Test v;  s t : ℝ
  --> ⊢ ((fun u => av box (fun p => sin p.1) fun p => u ((R / 2)⁻¹ • om p + ax 2)) fun x => s * u x + t * v x) = s * (fun u => av box (fun p => sin p.1) fun p => u ((R / 2)⁻¹ • om p + ax 2)) u + t * (fun u => av box (fun p => sin p.1) fun p => u ((R / 2)⁻¹ • om p + ax 2)) v
  · have := hu.cont; have := hv.cont
    --> this✝ : Continuous u;  this : Continuous v
    exact ((((wt_box.int fun p => u ((R / 2)⁻¹ • om p + ax 2)).mul s).add ((wt_box.int fun p => v ((R / 2)⁻¹ • om p + ax 2)).mul t)).congr (fun _ => by ring) rfl).2
  --> u : Space → ℝ;  hu : Test u;  pu : Par σ u
  --> z : (fun u => av box (fun p => sin p.1) fun p => u ((R / 2)⁻¹ • om p + ax 2)) u = 0
  --> ⊢ 0 ≤ Bf ax (V1 R) u u
  have a := hydrogen0 (u := fun x => u (x + ax 2)) ⟨hu.1.comp (by fun_prop), hu.2.comp_homeomorph (.addRight _)⟩ (half_pos hR) z
  --> a : 0 ≤ Bf ax (fun x => (R / 2) ^ 2 - 4 * (R / 2) * (rr 0 x)⁻¹) (fun x => u (x + ax 2)) fun x => u (x + ax 2)
  have b := (hu.adm.pot hu.adm ax (pot_V1 R) ((Slow.const ((R / 2) ^ 2)).pot.sub ((pot_r (ax 2)).cmul (4 * (R / 2))))).2
  --> b : ∫ (x : Space), (fun x => (V1 R x - ((R / 2) ^ 2 - 4 * (R / 2) * (rr (ax 2) x)⁻¹)) * (u x * u x)) x = Bf ax (V1 R) u u - Bf ax (fun x => (R / 2) ^ 2 - 4 * (R / 2) * (rr (ax 2) x)⁻¹) u u
  rw [int_odd fun x => by
    --> x : Space
    --> ⊢ (V1 R (-x) - ((R / 2) ^ 2 - 4 * (R / 2) * (rr (ax 2) (-x))⁻¹)) * (u (-x) * u (-x)) = -((V1 R x - ((R / 2) ^ 2 - 4 * (R / 2) * (rr (ax 2) x)⁻¹)) * (u x * u x))
    rw [show u (-x) * u (-x) = u x * u x by rw [pu]; /-> ⊢ σ * u x * (σ * u x) = u x * u x -/ linear_combination u x ^ 2 * hσ]
    --> ⊢ … * (u x * u x) = …
    simp only [V1, VN, rr_neg, neg_neg]; ring, eq_comm, sub_eq_zero] at b
  --> b : Bf ax (V1 R) u u = Bf ax (fun x => (R / 2) ^ 2 - 4 * (R / 2) * (rr (ax 2) x)⁻¹) u u
  rw [b, Bf, ← integral_add_right_eq_self _ (ax 2)]
  --> ⊢ 0 ≤ ∫ (x : Space), dens ax (fun x => (R / 2) ^ 2 - 4 * (R / 2) * (rr (ax 2) x)⁻¹) u u (x + ax 2) ∂volume
  simpa [Bf, dens, fderiv_comp_add_right, rr] using a

/-! Without (most of) the electrons' repulsion, the Hamiltonian has only one even level below the ground state of the full one. -/
abbrev Pair := Space × Space
abbrev Full := Pair × ℝ
section
variable {X Y ι : Type*} [NormedAddCommGroup X] [NormedSpace ℝ X] [MeasureSpace X] [FiniteDimensional ℝ X] [BorelSpace X]
  [(volume : Measure X).IsAddHaarMeasure] [NormedAddCommGroup Y] [NormedSpace ℝ Y] [MeasureSpace Y]
  [FiniteDimensional ℝ Y] [BorelSpace Y] [(volume : Measure Y).IsAddHaarMeasure] [Fintype ι] {u : X × Y → ℝ} {f g v W : X → ℝ} {σ : ℝ}
lemma Test.swap (h : Test u) : Test fun p : Y × X => u p.swap := ⟨h.1.comp (contDiff_snd.prodMk contDiff_fst), h.2.comp_homeomorph (.prodComm Y X)⟩
lemma Test.slice (h : Test u) (y : Y) : Test fun x => u (x, y) := ⟨h.1.comp (by fun_prop),
  .intro (h.2.isCompact.image continuous_fst) fun x k => image_eq_zero_of_notMem_tsupport fun m => k ⟨_, m, rfl⟩⟩
lemma fderiv_slice {x y} (h : DifferentiableAt ℝ u (x, y)) (a) : fderiv ℝ (fun x => u (x, y)) x a = fderiv ℝ u (x, y) (a, 0) := by
  have : HasFDerivAt (fun x => u (x, y)) _ x := h.hasFDerivAt.comp x (hasFDerivAt_prodMk_left x y)
  --> this : HasFDerivAt (fun x => u (x, y)) (fderiv ℝ u (x, y) ∘SL ContinuousLinearMap.inl ℝ X Y) x
  rw [this.fderiv]; /-> ⊢ (fderiv ℝ u (x, y) ∘SL ContinuousLinearMap.inl ℝ X Y) a = (fderiv ℝ u (x, y)) (a, 0) -/ rfl
lemma fderiv_swap (u : X × Y → ℝ) (p a : Y × X) : fderiv ℝ (fun p : Y × X => u p.swap) p a = fderiv ℝ u p.swap a.swap :=
  congrArg (· a) ((ContinuousLinearEquiv.prodComm ℝ Y X).comp_right_fderiv (f := u) (x := p))
lemma HasInt.swap {a} (h : HasInt u a) : HasInt (fun p : Y × X => u p.swap) a := ⟨h.1.swap, (integral_prod_swap u).trans h.2⟩
lemma HasInt.inner {a} (h : HasInt u a) : HasInt (fun y => ∫ x, u (x, y)) a := ⟨h.1.integral_prod_right, (integral_prod_symm u h.1).symm.trans h.2⟩
lemma int_neg (f : X → ℝ) : ∫ x, f (-x) = ∫ x, f x := integral_neg_eq_self f _
def ip (f g : X → ℝ) : ℝ := ∫ x, f x * g x
lemma ip_comm (f g : X → ℝ) : ip f g = ip g f := by simp only [ip, mul_comm]
lemma ip_int (h : MemLp f 2) (k : MemLp g 2) : HasInt (fun x => f x * g x) (ip f g) := hasInt (h.integrable_mul k)
lemma Test.lp (h : Test v) : MemLp v 2 := h.cont.memLp_of_hasCompactSupport h.2
def sl (f : X → ℝ) (u : X × Y → ℝ) (y : Y) : ℝ := ip f fun x => u (x, y)
lemma Test.sl_cont (h : Test u) (k : Integrable f) : Continuous (sl f u) := by
  obtain ⟨C, b⟩ := h.dec.bound; have := h.cont
  --> C : ℝ;  b : ∀ (x : X × Y), |u x| ≤ C
  --> this : Continuous[PseudoMetricSpace.toUniformSpace.toTopologicalSpace, _] u
  exact continuous_of_dominated (fun y => ((h.slice y).pair k).1.1) (fun y => .of_forall fun x => norm_mul_le_of_le le_rfl (b _)) (k.norm.mul_const C) (.of_forall fun x => by fun_prop)
lemma Test.sl_supp (h : Test u) (f : X → ℝ) : HasCompactSupport (sl f u) := .intro (h.2.isCompact.image continuous_snd) fun y k => by
  --> ⊢ sl f u y = 0
  simp [sl, ip, fun x => image_eq_zero_of_notMem_tsupport (x := (x, y)) fun m => k ⟨_, m, rfl⟩]
def part (σ : ℝ) (v : X → ℝ) (x : X) : ℝ := 1 / 2 * v x + σ / 2 * v (-x)
lemma Test.part (h : Test v) (σ) : Test (part σ v) := h.lin h.refl _ _
lemma ip_part (h : Test v) (hσ : σ ^ 2 = 1) (k : Integrable f) (p : Par σ f) : ip f (part σ v) = ip f v := by
  refine ((((h.pair k).mul (1 / 2)).add ((h.refl.pair k).mul (σ / 2))).congr (fun x => by rw [part]; ring) ?_).2
  --> ⊢ (1 / 2 * ∫ (x : X), f x * v x) + σ / 2 * ∫ (x : X), f x * v (-x) = ip f v
  rw [← integral_neg_eq_self fun x => f x * v (-x)]
  --> ⊢ (1 / 2 * ∫ (x : X), f x * v x) + σ / 2 * ∫ (x : X), f (-x) * v (- -x) = ip f v
  simp only [p _, neg_neg, mul_assoc, integral_const_mul, ip]; /-> ⊢ (1 / 2 * ∫ (x : X), f x * v x) + σ / 2 * (σ * ∫ (a : X), f a * v a) = ∫ (x : X), f x * v x -/ linear_combination (∫ x, f x * v x) / 2 * hσ
lemma Bf_part {e : ι → X} (h : Test v) (hW : Pot W) (ev : ∀ x, W (-x) = W x) :
    Bf e W v v = Bf e W (part 1 v) (part 1 v) + Bf e W (part (-1) v) (part (-1) v) := by
  unfold part; rw [Bf_lin h h.refl hW, Bf_lin h h.refl hW, Bf_refl h ev]; /-> ⊢ Bf e W v v = ((1 / 2) ^ 2 * Bf e W v v + 2 * (1 / 2) * (1 / 2) * Bf e W v fun x => v (-x)) + (1 / 2) ^ 2 * Bf e W v v + (((1 / 2) ^ 2 * Bf e W v v + 2 * (1 / 2) * (-1 / 2) * Bf e W v fun x => v (-x)) + (-1 / 2) ^ 2 * Bf e W v v) -/ ring
def wn (W v : X → ℝ) : ℝ := ∫ x, W x * (v x * v x)
lemma Test.wn (h : Test v) (hW : Pot W) : HasInt (fun x => W x * (v x * v x)) (wn W v) := hasInt (hW.2 (h.mul h.1).dec)
lemma wn_part (h : Test v) (hW : Pot W) (ev : ∀ x, W (-x) = W x) : wn W v = wn W (part 1 v) + wn W (part (-1) v) := by
  simpa [Bf, dens, wn] using Bf_part (e := (Empty.elim : Empty → X)) h hW ev
lemma bessel2 {ρ : X → ℝ} {a b m L : ℝ} (h : Test v) (hW : Pot W) (w : ∀ᵐ x, 0 < ρ x ∧ 1 ≤ W x * ρ x) (hσ : σ ^ 2 = 1)
    (hf : Integrable f ∧ Par σ f) (hg : Integrable g ∧ Par σ g) (A : HasInt (fun x => ρ x * (f x * f x)) a)
    (B : HasInt (fun x => ρ x * (g x * g x)) b) (M : HasInt (fun x => ρ x * (f x * g x)) m) (L0 : 0 < L) (m0 : 0 ≤ m) (la : a + m ≤ L) (lb : b + m ≤ L) :
    ip f v ^ 2 + ip g v ^ 2 ≤ L * wn W (part σ v) := by
  rw [← ip_part h hσ hf.1 hf.2, ← ip_part h hσ hg.1 hg.2]
  --> ⊢ ip f (part σ v) ^ 2 + ip g (part σ v) ^ 2 ≤ L * wn W (part σ v)
  replace h := h.part σ; generalize part σ v = v at h
  --> ⊢ ip f v ^ 2 + ip g v ^ 2 ≤ L * wn W v
  have F : HasInt _ (ip f v) volume := h.pair hf.1; have G : HasInt _ (ip g v) volume := h.pair hg.1
  --> F : HasInt (fun x => f x * v x) (ip f v) volume;  G : HasInt (fun x => g x * v x) (ip g v) volume
  generalize ip f v = s, ip g v = t at F G
  --> s t : ℝ;  F : HasInt (fun x => f x * v x) s volume;  G : HasInt (fun x => g x * v x) t volume
  --> ⊢ s ^ 2 + t ^ 2 ≤ L * wn W v
  have := (((F.mul s).add (G.mul t)).mul (2 * L)).le ((((A.mul (s ^ 2)).add (B.mul (t ^ 2))).add (M.mul (2 * s * t))).add ((h.wn hW).mul (L ^ 2)))
    (w.mono fun x p => le_of_mul_le_mul_left (by
      --> x : X;  p : 0 < ρ x ∧ 1 ≤ W x * ρ x
      --> ⊢ ρ x * (2 * L * (s * (f x * v x) + t * (g x * v x))) ≤ ρ x * (s ^ 2 * (ρ x * (f x * f x)) + t ^ 2 * (ρ x * (g x * g x)) + 2 * s * t * (ρ x * (f x * g x)) + L ^ 2 * (W x * (v x * v x)))
      linarith [sq_nonneg (ρ x * (s * f x + t * g x) - L * v x), mul_nonneg (sub_nonneg.2 p.2) (sq_nonneg (L * v x))]) p.1)
  --> this : 2 * L * (s * s + t * t) ≤ s ^ 2 * a + t ^ 2 * b + 2 * s * t * m + L ^ 2 * wn W v
  refine le_of_mul_le_mul_left ?_ L0
  --> ⊢ L * (s ^ 2 + t ^ 2) ≤ L * (L * wn W v)
  linarith [mul_nonneg m0 (sq_nonneg (s - t)), mul_nonneg (sub_nonneg.2 la) (sq_nonneg s), mul_nonneg (sub_nonneg.2 lb) (sq_nonneg t)]
lemma bessel1 {ρ : X → ℝ} {a L : ℝ} (h : Test v) (hW : Pot W) (w : ∀ᵐ x, 0 < ρ x ∧ 1 ≤ W x * ρ x) (hσ : σ ^ 2 = 1)
    (hf : Integrable f ∧ Par σ f) (A : HasInt (fun x => ρ x * (f x * f x)) a) (L0 : 0 < L) (la : a ≤ L) : ip f v ^ 2 ≤ L * wn W (part σ v) := by
  linarith [bessel2 (L := 2 * L) h hW w hσ hf hf A A A (by linarith) (A.nonneg (w.mono fun x p => mul_nonneg p.1.le (mul_self_nonneg _))) (by linarith) (by linarith)]
lemma Test.total (h : Test v) (a : X) : HasInt (fun x => fderiv ℝ v x a) 0 := ⟨(h.D a).dec.int, by
  --> ⊢ ∫ (x : X), (fun x => (fderiv ℝ v x) a) x = 0
  simpa using integral_mul_fderiv_eq_neg_fderiv_mul_of_integrable (μ := volume) (f := fun _ => (1 : ℝ)) (g := v) (v := a) (by simp)
    (by simpa using (h.D a).dec.int) (by simpa using h.dec.int) (by simp) (fun x _ => h.diff x)⟩
end

section
variable {f g f' g' f0 f1 : Space → ℝ} {u : Pair → ℝ} {R σ τ d d0 d1 s s0 s1 r r0 r1 : ℝ}
def Sing (f : Space → ℝ) : Prop := ∃ g, Dec g ∧ f = fun x => (DD x)⁻¹ * g x
lemma Sing.int (h : Sing f) : Integrable f := by obtain ⟨g, k, rfl⟩ := h; /-> g : Space → ℝ;  k : Dec g  ⊢ Integrable (fun x => (DD x)⁻¹ * g x) volume -/ exact pot_D.2 k
lemma Sing.lp (h : Sing f) : MemLp f 2 := (memLp_two_iff_integrable_sq h.int.1).2 (by
  --> ⊢ Integrable (fun x => f x ^ 2) volume
  obtain ⟨g, k, rfl⟩ := h; /-> g : Space → ℝ;  k : Dec g  ⊢ Integrable (fun x => (fun x => (DD x)⁻¹ * g x) x ^ 2) volume -/ exact (pot_D2.2 (k.slow.dec k)).congr (.of_forall fun x => by ring))
lemma Sing.mul (h : Sing f) (s : Slow g) : Sing fun x => g x * f x := by
  obtain ⟨_, k, rfl⟩ := h; /-> k : Dec w✝  ⊢ Sing fun x => g x * (fun x => (DD x)⁻¹ * w✝ x) x -/ exact ⟨_, s.dec k, funext fun x => by ring⟩
def mo (w f g : Space → ℝ) : ℝ := ∫ x, w x * f x * g x
lemma Sing.mo (h : Sing f) (k : Sing g) {w} (s : Slow w) : HasInt (fun x => w x * f x * g x) (mo w f g) := ip_int (h.mul s).lp k.lp
lemma slow_co (k : Fin 3) : Slow fun x : Space => x k := .lin (by fun_prop) 0 1 fun x => by simpa using PiLp.norm_apply_le x k
macro_rules | `(tactic| slow_step) => `(tactic| with_reducible exact slow_co _)
/-- A normalised function that, with depth `d`, bounds the ion's form from below, and bounds on its second moments. -/
structure Orb (R σ d s r : ℝ) (f : Space → ℝ) : Prop where
  sing : Sing f
  par : Par σ f
  norm : ip f f = 1
  low : ∀ u, Test u → Par σ u → -d * ip f u ^ 2 ≤ Bf ax (V1 R) u u
  zz : mo (fun x => x 2 ^ 2) f f ≤ s
  rr : mo (fun x => ‖x‖ ^ 2) f f ≤ r
def ten (f g : Space → ℝ) (p : Pair) : ℝ := f p.1 * g p.2
lemma ten_lp (h : MemLp f 2) (k : MemLp g 2) : MemLp (ten f g) 2 :=
  (memLp_two_iff_integrable_sq (h.1.comp_fst.mul k.1.comp_snd)).2 (((ip_int h h).prod (ip_int k k)).1.congr (.of_forall fun p => by simp only [Pi.mul_apply]; /-> ⊢ f p.1 * f p.1 * (g p.2 * g p.2) = (f p.1 * g p.2) ^ 2 -/ ring))
lemma ten_sl (hu : Test u) (h : MemLp f 2) (k : MemLp g 2) : ip (ten f g) u = ip g (sl f u) :=
  ((ip_int (ten_lp h k) hu.lp).inner.congr (fun y => by simp only [sl, ip, ten, ← integral_const_mul]; congr 1; ext; ring) rfl).2.symm
lemma ten_swap (f g) (u : Pair → ℝ) : ip (ten f g) (fun p => u p.swap) = ip (ten g f) u :=
  Eq.trans (by simp only [ip, ten, mul_comm (f _)]; rfl) (integral_prod_swap _)
lemma ten_bessel {n} (hu : Test u) (t : Fin n → ℝ) (p q : Fin n → Space → ℝ) (h : ∀ i, MemLp (p i) 2 ∧ MemLp (q i) 2) :
    2 * ∑ i, t i * ip (ten (p i) (q i)) u ≤ ip u u + ∑ i, ∑ j, t i * t j * (ip (p i) (p j) * ip (q i) (q j)) := by
  refine ((HasInt.sum _ fun i _ => (ip_int (ten_lp (h i).1 (h i).2) hu.lp).mul _).mul 2).le ((ip_int hu.lp hu.lp).add
    (.sum _ fun i _ => .sum _ fun j _ => ((ip_int (h i).1 (h j).1).prod (ip_int (h i).2 (h j).2)).mul _)) (.of_forall fun x => ?_)
  --> x : Pair
  --> ⊢ 2 * ∑ i, t i * (ten (p i) (q i) x * u x) ≤ u x * u x + ∑ i, ∑ i_1, t i * t i_1 * (p i x.1 * p i_1 x.1 * (q i x.2 * q i_1 x.2))
  have : ∑ i, ∑ j, t i * t j * (p i x.1 * p j x.1 * (q i x.2 * q j x.2)) = (∑ i, t i * ten (p i) (q i) x) ^ 2 := by
    rw [sq, Finset.sum_mul_sum]; congr! 2; simp only [ten]; /-> x✝¹ : Fin n;  a✝¹ : x✝¹ ∈ Finset.univ;  x✝ : Fin n;  a✝ : x✝ ∈ Finset.univ  ⊢ t x✝¹ * t x✝ * (p x✝¹ x.1 * p x✝ x.1 * (q x✝¹ x.2 * q x✝ x.2)) = t x✝¹ * (p x✝¹ x.1 * q x✝¹ x.2) * (t x✝ * (p x✝ x.1 * q x✝ x.2)) -/ ring
  rw [this]; simp only [← mul_assoc, ← Finset.sum_mul]; /-> ⊢ (2 * ∑ i, t i * ten (p i) (q i) x) * u x ≤ u x * u x + (∑ i, t i * ten (p i) (q i) x) ^ 2 -/ linarith [sq_nonneg (u x - ∑ i, t i * ten (p i) (q i) x)]
lemma Orb.orth (a : Orb R 1 d0 s0 r0 f0) (b : Orb R (-1) d1 s1 r1 f1) : ip f0 f1 = 0 := int_odd fun x => by rw [a.par, b.par]; /-> ⊢ 1 * f0 x * (-1 * f1 x) = -(f0 x * f1 x) -/ ring
def e2 : Fin 3 ⊕ Fin 3 → Pair := Sum.elim (fun k => (ax k, 0)) fun k => (0, ax k)
def VC (p : Pair) : ℝ := (rr p.2 p.1)⁻¹
def V2 (R J ε : ℝ) (p : Pair) : ℝ := VN R p.1 + VN R p.2 + J * VC p - ε
lemma pot_VC : Pot VC := ((pot_r 0).shear (Slow.const 1).pot).congr fun p => by simp [VC, rr]
lemma pot_V2 (R J ε) : Pot (V2 R J ε) := (((pot_VN R).fst.add (pot_VN R).snd).add (pot_VC.cmul J)).sub (Slow.const ε).pot
lemma VC_neg (p) : VC (-p) = VC p := by simp [VC, rr_neg]
lemma ae_pair : ∀ᵐ p : Pair, Good p.2 p.1 := by
  have m : MeasurableSet {p : Pair | Good p.2 p.1} := by unfold Good; /-> ⊢ MeasurableSet {p | p.1.ofLp 0 * p.2.ofLp 1 - p.1.ofLp 1 * p.2.ofLp 0 ≠ 0} -/ measurability
  exact (Measure.ae_prod_iff_ae_ae m).2 ((Measure.ae_ae_comm m).2 (ae_off.mono fun _ => ae_good))
lemma electronic (a : Orb R 1 d0 s0 r0 f0) (b : Orb R (-1) d1 s1 r1 f1) (h1 : 0 ≤ d1) (h0 : 2 * d1 ≤ d0) (hu : Test u) (J ε : ℝ) :
    (-R ^ 2 / 2 - d0 - ε) * ip u u + J * wn VC u - d0 * ip (ten f0 f0) u ^ 2 - d1 * (ip (ten f0 f1) u ^ 2 + ip (ten f1 f0) u ^ 2) ≤ Bf e2 (V2 R J ε) u u := by
  have L {u : Pair → ℝ} (hu : Test u) {f} (h : Sing f) : MemLp (sl f u) 2 := (hu.sl_cont h.int).memLp_of_hasCompactSupport (hu.sl_supp f)
  have l0 := a.sing.lp; have l1 := b.sing.lp
  --> l0 : MemLp f0 2 volume;  l1 : MemLp f1 2 volume
  have A {u : Pair → ℝ} (hu : Test u) : -d0 * ip (sl f0 u) (sl f0 u) + -d1 * ip (sl f1 u) (sl f1 u) ≤ Bf (fun k => (ax k, 0)) (fun p => V1 R p.1) u u := by
    refine (((ip_int (L hu a.1) (L hu a.1)).mul _).add ((ip_int (L hu b.1) (L hu b.1)).mul _)).le (hu.adm.form hu.adm _ (pot_V1 R).fst).inner (.of_forall fun y => ?_)
    --> y : Space
    --> ⊢ -d0 * (sl f0 u y * sl f0 u y) + -d1 * (sl f1 u y * sl f1 u y) ≤ ∫ (x : Space), dens (fun k => (ax k, 0)) (fun p => V1 R p.1) u u (x, y)
    have t := hu.slice y
    --> t : Test fun x => u (x, y)
    have := add_le_add (a.low _ (t.part 1) fun x => by simp only [part, neg_neg]; ring) (b.low _ (t.part (-1)) fun x => by simp only [part, neg_neg]; /-> x : Space  ⊢ 1 / 2 * u (-x, y) + -1 / 2 * u (x, y) = -1 * (1 / 2 * u (x, y) + -1 / 2 * u (-x, y)) -/ ring)
    --> this : -d0 * ip f0 (part 1 fun x => u (x, y)) ^ 2 + -d1 * ip f1 (part (-1) fun x => u (x, y)) ^ 2 ≤ Bf ax (V1 R) (part 1 fun x => u (x, y)) (part 1 fun x => u (x, y)) + Bf ax (V1 R) (part (-1) fun x => u (x, y)) (part (-1) fun x => u (x, y))
    rw [← Bf_part t (pot_V1 R) (by simp [V1, VN_neg]), ip_part t (by simp) a.1.int a.par, ip_part t (by simp) b.1.int b.par] at this
    --> this : -d0 * (ip f0 fun x => u (x, y)) ^ 2 + -d1 * (ip f1 fun x => u (x, y)) ^ 2 ≤ Bf ax (V1 R) (fun x => u (x, y)) fun x => u (x, y)
    simpa only [Bf, dens, fderiv_slice (hu.diff _), sq, sl] using this
  have B {u : Pair → ℝ} (hu : Test u) (t : ℝ) : ip (sl f0 u) (sl f0 u) + ip (sl f0 fun p => u p.swap) (sl f0 fun p => u p.swap) +
      (2 * t - t ^ 2) * (ip (sl f1 u) (sl f1 u) - ip (ten f1 f0) u ^ 2) ≤ ip u u + ip (ten f0 f0) u ^ 2 := by
    have k0 := L hu a.1; have k1 := L hu b.1; have k2 := L hu.swap a.1
    --> k0 : MemLp (sl f0 u) 2 volume;  k1 : MemLp (sl f1 u) 2 volume
    --> k2 : MemLp (sl f0 fun p => u p.swap) 2 volume
    have := ten_bessel hu ![1, t, 1, -ip (ten f0 f0) u, -t * ip (ten f1 f0) u] ![f0, f1, sl f0 fun p => u p.swap, f0, f1] ![sl f0 u, sl f1 u, f0, f0, f0]
      (by intro i; /-> i : Fin (Nat.succ 0).succ.succ.succ.succ  ⊢ MemLp (![f0, f1, sl f0 fun p => u p.swap, f0, f1] i) 2 volume ∧ MemLp (![sl f0 u, sl f1 u, f0, f0, f0] i) 2 volume -/ fin_cases i <;> exact ⟨by assumption, by assumption⟩)
    simp only [Fin.sum_univ_succ, Fin.sum_univ_zero, Matrix.cons_val_zero, Matrix.cons_val_succ, a.norm, b.norm, ip_comm f1 f0, a.orth b,
      ip_comm (sl _ _) f0, ip_comm (sl _ _) f1, ← ten_sl hu l0 l0, ← ten_sl hu l1 l0, ← ten_sl hu.swap l0 l0, ← ten_sl hu.swap l0 l1, ten_swap,
      ten_sl hu l0 k0, ten_sl hu l1 k1, (ten_swap _ _ u).symm.trans (ten_sl hu.swap l0 k2)] at this
    linarith
  have E := (hu.adm.form hu.adm e2 (pot_V2 R J ε)).eq ((((hu.adm.form hu.adm (fun k => (ax k, 0)) (pot_V1 R).fst).add
    (hu.swap.adm.form hu.swap.adm (fun k => (ax k, 0)) (pot_V1 R).fst).swap).add ((hu.wn pot_VC).mul J)).add ((ip_int hu.lp hu.lp).mul (-R ^ 2 / 2 - ε)))
    (.of_forall fun p => by simp [dens, fderiv_swap, e2, V2, V1]; /-> p : Pair  ⊢ (long) -/ ring)
  --> E : Bf e2 (V2 R J ε) u u = (Bf (fun k => (ax k, 0)) (fun p => V1 R p.1) u u + Bf (fun k => (ax k, 0)) (fun p => V1 R p.1) (fun p => u p.swap) fun p => u p.swap) + J * wn VC u + (-R ^ 2 / 2 - ε) * ip u u
  have B' := B hu.swap
  --> B' : ∀ (t : ℝ), ip (sl f0 fun p => u p.swap) (sl f0 fun p => u p.swap) + ip (sl f0 fun p => u p.swap.swap) (sl f0 fun p => u p.swap.swap) + (2 * t - t ^ 2) * (ip (sl f1 fun p => u p.swap) (sl f1 fun p => u p.swap) - (ip (ten f1 f0) fun p => u p.swap) ^ 2) ≤ (ip (fun p => u p.swap) fun p => u p.swap) + (ip (ten f0 f0) fun p => u p.swap) ^ 2
  simp only [ten_swap, Prod.swap_swap, show ip (fun p : Pair => u p.swap) (fun p => u p.swap) = ip u u from (ip_int hu.lp hu.lp).swap.2] at B'
  --> B' : ∀ (t : ℝ), … + ip (sl f0 fun p => u p) (sl f0 fun p => u p) + (2 * t - t ^ 2) * (… - ip (ten f0 f1) u ^ 2) ≤ ip u u + ip (ten f0 f0) u ^ 2
  linarith [A hu, A hu.swap, mul_le_mul_of_nonneg_left (add_le_add (B hu 1) (B' 1)) h1, mul_le_mul_of_nonneg_left (B hu 0) (sub_nonneg.2 h0)]

def ZZ (p : Pair) : ℝ := p.1 2 + p.2 2
def zten (f g : Space → ℝ) (p : Pair) : ℝ := ZZ p * ten f g p
lemma ten_ok (a : Sing f) (b : Sing g) (p : Par σ f) (q : Par τ g) {π' : ℝ} (e : σ * τ = π') : Integrable (ten f g) ∧ Par π' (ten f g) :=
  ⟨a.int.mul_prod b.int, fun x => by simp only [ten, Prod.fst_neg, Prod.snd_neg, p _, q _, ← e]; /-> ⊢ σ * f x.1 * (τ * g x.2) = σ * τ * (f x.1 * g x.2) -/ ring⟩
lemma zten_ok (a : Sing f) (b : Sing g) (p : Par σ f) (q : Par τ g) {π' : ℝ} (e : -(σ * τ) = π') : Integrable (zten f g) ∧ Par π' (zten f g) :=
  ⟨(((a.mul (slow_co 2)).int.mul_prod b.int).add (a.int.mul_prod (b.mul (slow_co 2)).int)).congr (.of_forall fun x => by simp only [Pi.add_apply, zten, ZZ, ten]; /-> ⊢ x.1.ofLp 2 * f x.1 * g x.2 + f x.1 * (x.2.ofLp 2 * g x.2) = (x.1.ofLp 2 + x.2.ofLp 2) * (f x.1 * g x.2) -/ ring),
    fun x => by simp only [zten, ZZ, ten, Prod.fst_neg, Prod.snd_neg, p _, q _, ← e, PiLp.neg_apply]; /-> ⊢ (-x.1.ofLp 2 + -x.2.ofLp 2) * (σ * f x.1 * (τ * g x.2)) = -(σ * τ) * ((x.1.ofLp 2 + x.2.ofLp 2) * (f x.1 * g x.2)) -/ ring⟩
lemma sectors (a : Orb R 1 d0 s0 r0 f0) (b : Orb R (-1) d1 s1 r1 f1) (p0 : 0 < s0) (p1 : 0 < s1) {b0 b1 : ℝ} (q0 : 0 < b0) (q1 : 0 < b1)
    (h0 : 2 * r0 ≤ b0 ^ 2) (h1 : 2 * (r0 + r1) ≤ b1 ^ 2) (hu : Test u) : ∃ Ne No, ip u u = Ne + No ∧ ip (ten f0 f0) u ^ 2 ≤ Ne ∧
    ip (ten f0 f1) u ^ 2 + ip (ten f1 f0) u ^ 2 ≤ No ∧ ip (zten f0 f0) u ^ 2 ≤ 2 * s0 * No ∧ ip (zten f0 f1) u ^ 2 + ip (zten f1 f0) u ^ 2 ≤ (3 * s0 + s1) * Ne ∧
    ip (ten f0 f0) u ^ 2 / b0 + (ip (ten f0 f1) u ^ 2 + ip (ten f1 f0) u ^ 2) / b1 ≤ wn VC u := by
  have P1 : Pot fun _ : Pair => 1 := (Slow.const 1).pot
  --> P1 : Pot fun x => 1
  have w1 : ∀ᵐ _ : Pair, (0 : ℝ) < 1 ∧ (1 : ℝ) ≤ 1 * 1 := by simp
  --> w1 : ∀ᵐ (x : Pair), 0 < 1 ∧ 1 ≤ 1 * 1
  have A := a.sing; have B := b.sing
  --> A : Sing f0;  B : Sing f1
  have G0 {f g f' g'} (a : Sing f) (b : Sing g) (c : Sing f') (d : Sing g') : HasInt (fun x => 1 * (ten f g x * ten f' g' x)) (ip f f' * ip g g') :=
    ((ip_int a.lp c.lp).prod (ip_int b.lp d.lp)).congr (fun x => by simp only [ten]; ring) rfl
  have G1 {f g f' g' w} (a : Sing f) (b : Sing g) (c : Sing f') (d : Sing g') (s : Slow w) :
      HasInt (fun x => (w x.1 + w x.2) * (ten f g x * ten f' g' x)) (mo w f f' * ip g g' + ip f f' * mo w g g') :=
    (((a.mo c s).prod (ip_int b.lp d.lp)).add ((ip_int a.lp c.lp).prod (b.mo d s))).congr (fun x => by simp only [ten]; ring) rfl
  have G2 {f g f' g'} (a : Sing f) (b : Sing g) (c : Sing f') (d : Sing g') := ((G1 a b c d ((slow_co 2).pow 2)).add
    (((a.mo c (slow_co 2)).prod (b.mo d (slow_co 2))).mul 2)).congr (g := fun x => 1 * (zten f g x * zten f' g' x)) (fun x => by simp only [zten, ten, ZZ]; ring) rfl
  --> G2 : ∀ {f g f' g' : Space → ℝ}, Sing f → Sing g → Sing f' → Sing g' → HasInt (fun x => 1 * (zten f g x * zten f' g' x)) (mo (fun x => x.ofLp 2 ^ 2) f f' * ip g g' + ip f f' * mo (fun x => x.ofLp 2 ^ 2) g g' + 2 * (mo (fun x => x.ofLp 2) f f' * mo (fun x => x.ofLp 2) g g')) volume
  have G3 {f g f' g'} (a : Sing f) (b : Sing g) (c : Sing f') (d : Sing g') := (((G1 a b c d (Slow.norm.pow 2)).mul b1⁻¹).add ((G0 a b c d).mul (b1 / 2))).congr
    (g := fun x => (2 * (‖x.1‖ ^ 2 + ‖x.2‖ ^ 2) / b1 + b1) / 2 * (ten f g x * ten f' g' x)) (fun x => by ring) rfl
  --> G3 : ∀ {f g f' g' : Space → ℝ}, Sing f → Sing g → Sing f' → Sing g' → HasInt (fun x => (2 * (‖x.1‖ ^ 2 + ‖x.2‖ ^ 2) / b1 + b1) / 2 * (ten f g x * ten f' g' x)) (b1⁻¹ * (mo (fun x => ‖x‖ ^ 2) f f' * ip g g' + ip f f' * mo (fun x => ‖x‖ ^ 2) g g') + b1 / 2 * (ip f f' * ip g g')) volume
  have z (k) : mo (fun x => x k) f0 f0 = 0 := int_odd fun x => by simp [a.par x]
  have o := a.orth b; have o' := (ip_comm _ _).trans o
  --> o : ip f0 f1 = 0;  o' : ip f1 f0 = 0
  have ms : mo (fun x => x 2) f1 f0 = mo (fun x => x 2) f0 f1 := by simp only [mo, mul_right_comm]
  have mu : mo (fun x => x 2) f0 f1 * mo (fun x => x 2) f0 f1 ≤ s0 := by
    have M := A.mo B (slow_co 2); generalize mo (fun x => x 2) f0 f1 = m at M
    --> m : ℝ;  M : HasInt (fun x => x.ofLp 2 * f0 x * f1 x) m volume  ⊢ m * m ≤ s0
    have := (M.mul (2 * m)).le ((A.mo A ((slow_co 2).pow 2)).add ((ip_int B.lp B.lp).mul (m ^ 2))) (.of_forall fun x => by linarith [sq_nonneg (x 2 * f0 x - m * f1 x)])
    --> this : 2 * m * m ≤ mo (fun x => x.ofLp 2 ^ 2) f0 f0 + m ^ 2 * ip f1 f1
    rw [b.norm] at this; /-> this : 2 * m * m ≤ mo (fun x => x.ofLp 2 ^ 2) f0 f0 + m ^ 2 * 1 -/ linarith [a.zz]
  have wC {c : ℝ} (q : 0 < c) {S : Pair → ℝ} (h : ∀ x, rr x.2 x.1 ^ 2 ≤ S x) : ∀ᵐ x, 0 < (S x / c + c) / 2 ∧ 1 ≤ VC x * ((S x / c + c) / 2) := ae_pair.mono fun x g => by
    --> c : ℝ;  q : 0 < c;  S : Pair → ℝ;  h : ∀ (x : Pair), rr x.2 x.1 ^ 2 ≤ S x;  x : Pair
    --> g : Good x.2 x.1  ⊢ 0 < (S x / c + c) / 2 ∧ 1 ≤ VC x * ((S x / c + c) / 2)
    have : rr x.2 x.1 ≤ (S x / c + c) / 2 := by field_simp; /-> ⊢ rr x.2 x.1 * c * 2 ≤ S x + c ^ 2 -/ linarith [h x, sq_nonneg (rr x.2 x.1 - c)]
    exact ⟨g.r.trans_le this, (one_le_inv_mul₀ g.r).2 this⟩
  have T00 := ten_ok A A a.par a.par (one_mul 1); have T01 := ten_ok A B a.par b.par (one_mul _); have T10 := ten_ok B A b.par a.par (mul_one _)
  --> T00 : Integrable (ten f0 f0) volume ∧ Par 1 (ten f0 f0)
  --> T01 : Integrable (ten f0 f1) volume ∧ Par (-1) (ten f0 f1)
  --> T10 : Integrable (ten f1 f0) volume ∧ Par (-1) (ten f1 f0)
  refine ⟨wn (fun _ => 1) (part 1 u), wn (fun _ => 1) (part (-1) u), ?_, ?_, ?_, ?_, ?_, ?_⟩
  --> ⊢ ip u u = wn (fun x => 1) (part 1 u) + wn (fun x => 1) (part (-1) u)
  · rw [← wn_part hu P1 fun _ => rfl]; /-> ⊢ ip u u = wn (fun x => 1) u -/ simp [wn, ip]
  --> ⊢ ip (ten f0 f0) u ^ 2 ≤ wn (fun x => 1) (part 1 u)
  · simpa using bessel1 hu P1 w1 (by simp) T00 (G0 A A A A) one_pos (by simp [a.norm])
  --> ⊢ ip (ten f0 f1) u ^ 2 + ip (ten f1 f0) u ^ 2 ≤ wn (fun x => 1) (part (-1) u)
  · rw [← one_mul (wn _ _)]
    --> ⊢ ip (ten f0 f1) u ^ 2 + ip (ten f1 f0) u ^ 2 ≤ 1 * wn (fun x => 1) (part (-1) u)
    apply bessel2 hu P1 w1 (by simp) T01 T10 (G0 A B A B) (G0 B A B A) (G0 A B B A) <;> simp [a.norm, b.norm, o]
  --> ⊢ ip (zten f0 f0) u ^ 2 ≤ 2 * s0 * wn (fun x => 1) (part (-1) u)
  · exact bessel1 hu P1 w1 (by simp) (zten_ok A A a.par a.par (by simp)) (G2 A A A A) (by positivity) (by simp only [a.norm, z]; /-> ⊢ mo (fun x => x.ofLp 2 ^ 2) f0 f0 * 1 + 1 * mo (fun x => x.ofLp 2 ^ 2) f0 f0 + 2 * (0 * 0) ≤ 2 * s0 -/ linarith [a.zz])
  --> ⊢ ip (zten f0 f1) u ^ 2 + ip (zten f1 f0) u ^ 2 ≤ (3 * s0 + s1) * wn (fun x => 1) (part 1 u)
  · apply bessel2 hu P1 w1 (by simp) (zten_ok A B a.par b.par (by simp)) (zten_ok B A b.par a.par (by simp)) (G2 A B A B) (G2 B A B A) (G2 A B B A) (by positivity) <;>
      simp only [a.norm, b.norm, o, o', z, ms] <;> linarith [a.zz, b.zz, mul_self_nonneg (mo (fun x => x 2) f0 f1)]
  --> ⊢ ip (ten f0 f0) u ^ 2 / b0 + (ip (ten f0 f1) u ^ 2 + ip (ten f1 f0) u ^ 2) / b1 ≤ wn VC u
  rw [wn_part hu pot_VC VC_neg]
  --> ⊢ … ≤ wn VC (part 1 u) + wn VC (part (-1) u)
  refine add_le_add ((div_le_iff₀' q0).2 ?_) ((div_le_iff₀' q1).2 ?_)
  --> ⊢ ip (ten f0 f0) u ^ 2 ≤ b0 * wn VC (part 1 u)
  · refine bessel1 hu pot_VC (wC q0 fun x => le_rfl) (by simp) T00 (((((G1 A A A A (Slow.norm.pow 2)).sub
      ((HasInt.sum .univ fun k _ => (A.mo A (slow_co k)).prod (A.mo A (slow_co k))).mul 2)).mul (b0⁻¹ / 2)).add ((G0 A A A A).mul (b0 / 2))).congr
      (fun x => by simp only [rr_sq, nsq, ten, Fin.sum_univ_three]; ring) rfl) q0 ?_
    --> ⊢ b0⁻¹ / 2 * (mo (fun x => ‖x‖ ^ 2) f0 f0 * ip f0 f0 + ip f0 f0 * mo (fun x => ‖x‖ ^ 2) f0 f0 - 2 * ∑ i, mo (fun x => x.ofLp i) f0 f0 * mo (fun x => x.ofLp i) f0 f0) + b0 / 2 * (ip f0 f0 * ip f0 f0) ≤ b0
    simp [z, a.norm]; field_simp; /-> ⊢ mo (fun x => ‖x‖ ^ 2) f0 f0 * (1 + 1) + b0 ^ 2 ≤ b0 ^ 2 * 2 -/ linarith [a.rr]
  --> ⊢ ip (ten f0 f1) u ^ 2 + ip (ten f1 f0) u ^ 2 ≤ b1 * wn VC (part (-1) u)
  · refine bessel2 hu pot_VC (wC q1 fun x => ?_) (by simp) T01 T10 (G3 A B A B) (G3 B A B A) (G3 A B B A) q1 (by simp [o, o']) ?_ ?_
    --> x : Pair  ⊢ rr x.2 x.1 ^ 2 ≤ 2 * (‖x.1‖ ^ 2 + ‖x.2‖ ^ 2)
    · simp only [rr_sq, nsq]; /-> ⊢ (x.1.ofLp 0 - x.2.ofLp 0) ^ 2 + (x.1.ofLp 1 - x.2.ofLp 1) ^ 2 + (x.1.ofLp 2 - x.2.ofLp 2) ^ 2 ≤ 2 * (x.1.ofLp 0 ^ 2 + x.1.ofLp 1 ^ 2 + x.1.ofLp 2 ^ 2 + (x.2.ofLp 0 ^ 2 + x.2.ofLp 1 ^ 2 + x.2.ofLp 2 ^ 2)) -/ linarith [sq_nonneg (x.1 0 + x.2 0), sq_nonneg (x.1 1 + x.2 1), sq_nonneg (x.1 2 + x.2 2)]
    --> ⊢ b1⁻¹ * (mo (fun x => ‖x‖ ^ 2) f0 f0 * ip f1 f1 + ip f0 f0 * mo (fun x => ‖x‖ ^ 2) f1 f1) + b1 / 2 * (ip f0 f0 * ip f1 f1) + (b1⁻¹ * (mo (fun x => ‖x‖ ^ 2) f0 f1 * ip f1 f0 + ip f0 f1 * mo (fun x => ‖x‖ ^ 2) f1 f0) + b1 / 2 * (ip f0 f1 * ip f1 f0)) ≤ b1
    all_goals simp [a.norm, b.norm, o, o']; field_simp; linarith [a.rr, b.rr]

def eY (Ω : ℝ) : (Fin 3 ⊕ Fin 3) ⊕ Unit → Full := Sum.elim (fun k => (e2 k, 0)) fun _ => √Ω • (0, 1)
def VY (R J Ω g ε : ℝ) (y : Full) : ℝ := V2 R J ε y.1 + Ω * ((y.2 - g * ZZ y.1) ^ 2 - 1)
lemma slow_q (g : ℝ) : Slow fun y : Full => y.2 - g * ZZ y.1 := Slow.id.snd.sub ((Slow.const g).mul ((slow_co 2).fst.add (slow_co 2).snd).fst)
lemma pot_VY (R J Ω g ε) : Pot (VY R J Ω g ε) := (pot_V2 R J ε).fst.add ((Slow.const Ω).mul (((slow_q g).pow 2).sub (.const 1))).pot
lemma dens_Y {Ω} (h : 0 ≤ Ω) (V u v : Full → ℝ) (y) : dens (eY Ω) V u v y =
    ∑ k, fderiv ℝ u y (e2 k, 0) * fderiv ℝ v y (e2 k, 0) + Ω * (fderiv ℝ u y (0, 1) * fderiv ℝ v y (0, 1)) + V y * (u y * v y) := by
  rw [dens, Fintype.sum_sum_type]; simp only [eY, Sum.elim_inl, Sum.elim_inr, map_smul, smul_eq_mul, Finset.univ_unique, Finset.sum_singleton]
  --> ⊢ ∑ a₁, (fderiv ℝ u y) (e2 a₁, 0) * (fderiv ℝ v y) (e2 a₁, 0) + √Ω * (fderiv ℝ u y) (0, 1) * (√Ω * (fderiv ℝ v y) (0, 1)) + V y * (u y * v y) = …
  rw [mul_mul_mul_comm, mul_self_sqrt h]
def qL (g : ℝ) : Full →L[ℝ] ℝ := LinearMap.toContinuousLinearMap
  { toFun y := y.2 - g * ZZ y.1, map_add' x y := by simp [ZZ]; ring, map_smul' c x := by simp [ZZ]; ring }
lemma qL_apply (g y) : qL g y = y.2 - g * ZZ y.1 := rfl
def lower (g : ℝ) (u : Full → ℝ) (y : Full) : ℝ := fderiv ℝ u y (0, 1) + qL g y * u y
lemma Test.lower {u : Full → ℝ} (h : Test u) (g) : Test (lower g u) := (h.D _).add (h.mul (qL g).contDiff)
lemma form_slices {u : Full → ℝ} (hu : Test u) (R J g ε) {Ω} (h : 0 ≤ Ω) : HasInt (fun q => Bf e2 (V2 R J ε) (fun x => u (x, q)) (fun x => u (x, q)) +
    Ω * ip (fun x => lower g u (x, q)) fun x => lower g u (x, q)) (Bf (eY Ω) (VY R J Ω g ε) u u) := by
  refine ((hu.adm.form hu.adm (eY Ω) (pot_VY R J Ω g ε)).add ((((hu.mul hu.1).mul (qL g).contDiff).total (0, 1)).mul Ω)).inner.congr (fun q => ?_) (by simp)
  --> q : ℝ
  --> ⊢ ∫ (x : Pair), dens (eY Ω) (VY R J Ω g ε) u u (x, q) + Ω * (fderiv ℝ (fun x => (qL g) x * (u x * u x)) (x, q)) (0, 1) = …
  have t := (hu.slice q).adm; have l := ((hu.lower g).slice q).lp
  --> t : Adm fun x => u (x, q);  l : MemLp (fun x => lower g u (x, q)) 2 volume
  refine (((t.form t e2 (pot_V2 R J ε)).add ((ip_int l l).mul Ω)).congr (fun x => ?_) rfl).2
  --> x : Pair
  --> ⊢ dens e2 (V2 R J ε) (fun x => u (x, q)) (fun x => u (x, q)) x + Ω * (lower g u (x, q) * lower g u (x, q)) = …
  rw [dens_Y h, ((qL g).hasFDerivAt.fun_mul ((hu.diff _).hasFDerivAt.fun_mul (hu.diff _).hasFDerivAt)).fderiv]
  --> ⊢ … = ∑ k, (fderiv ℝ u (x, q)) (e2 k, 0) * (fderiv ℝ u (x, q)) (e2 k, 0) + Ω * ((fderiv ℝ u (x, q)) (0, 1) * (fderiv ℝ u (x, q)) (0, 1)) + VY R J Ω g ε (x, q) * (u (x, q) * u (x, q)) + Ω * ((qL g) (x, q) • (u (x, q) • fderiv ℝ u (x, q) + u (x, q) • fderiv ℝ u (x, q)) + (u (x, q) * u (x, q)) • qL g) (0, 1)
  simp [dens, fderiv_slice (hu.diff _), lower, qL_apply, VY, ZZ]; ring
lemma oscillator {u : Full → ℝ} (hu : Test u) {F : Pair → ℝ} (hF : Integrable F) {w w' : ℝ → ℝ} {n : ℝ} (d0 : ∀ x, HasDerivAt w (w' x) x)
    (d1 : ∀ x, HasDerivAt w' (2 * x * w' x - n * w x) x) (z : ∀ x, w x = 0 → w' x ≠ 0 ∧ sl F u x = 0) :
    ∃ v ≥ 0, HasInt (fun q => (sl F (fun y => fderiv ℝ u y (0, 1)) q + q * sl F u q) ^ 2 - n * sl F u q ^ 2) v := by
  have hd := hu.D (0, 1)
  --> hd : Test fun x => (fderiv ℝ u x) (0, 1)
  have D (q) : HasDerivAt (sl F u) (sl F (fun y => fderiv ℝ u y (0, 1)) q) q := by
    have := av_deriv (U := fun q x => u (x, q)) (U' := fun q x => fderiv ℝ u (x, q) (0, 1)) (hu.2.isCompact.image continuous_fst) hF.integrableOn hu.swap.cont hd.swap.cont
      (fun q x => (hu.diff _).hasFDerivAt.comp_hasDerivAt q ((hasDerivAt_const q x).prodMk (hasDerivAt_id' q))) q
    --> this : HasDerivAt (fun t => av (Prod.fst '' tsupport u) F fun x => u (x, t)) (av (Prod.fst '' tsupport u) F fun x => (fderiv ℝ u (x, q)) (0, 1)) q
    refine (this.congr_deriv ?_).congr_of_eventuallyEq (.of_forall fun q => Eq.symm ?_) <;> refine setIntegral_eq_integral_of_forall_compl_eq_zero fun x k => ?_
    --> x : Pair;  k : x ∉ Prod.fst '' tsupport u  ⊢ F x * (fun x => (fderiv ℝ u (x, q)) (0, 1)) x = 0
    · simp [fderiv_of_notMem_tsupport ℝ (x := (x, q)) fun m => k ⟨_, m, rfl⟩]
    --> this : HasDerivAt … (av (Prod.fst '' tsupport u) F fun x => (fderiv ℝ u (x, q✝)) (0, 1)) q✝;  x : Pair
    --> k : x ∉ Prod.fst '' tsupport u  ⊢ F x * (fun x => u (x, q)) x = 0
    · simp [image_eq_zero_of_notMem_tsupport (x := (x, q)) fun m => k ⟨_, m, rfl⟩]
  have c0 := hu.sl_cont hF; have c1 := hd.sl_cont hF
  --> c0 : Continuous (sl F u);  c1 : Continuous (sl F fun x => (fderiv ℝ u x) (0, 1))
  obtain ⟨a, a0, ha⟩ := (hu.sl_supp F).exists_pos_le_norm; obtain ⟨b, b0, hb⟩ := (hd.sl_supp F).exists_pos_le_norm
  --> a : ℝ;  a0 : 0 < a;  ha : ∀ (x : ℝ), a ≤ ‖x‖ → sl F u x = 0;  b : ℝ;  b0 : 0 < b
  --> hb : ∀ (x : ℝ), b ≤ ‖x‖ → sl F (fun x => (fderiv ℝ u x) (0, 1)) x = 0
  generalize sl F u = c, (sl F fun y => fderiv ℝ u y (0, 1)) = c' at *
  --> c c' : ℝ → ℝ;  z : ∀ (x : ℝ), w x = 0 → w' x ≠ 0 ∧ c x = 0;  D : ∀ (q : ℝ), HasDerivAt c (c' q) q
  --> c0 : Continuous c;  c1 : Continuous c';  ha : ∀ (x : ℝ), a ≤ ‖x‖ → c x = 0
  --> hb : ∀ (x : ℝ), b ≤ ‖x‖ → c' x = 0
  --> ⊢ ∃ v ≥ 0, HasInt (fun q => (c' q + q * c q) ^ 2 - n * c q ^ 2) v volume
  have out (q) (h : q ∉ Icc (-(a + b)) (a + b)) : (c' q + q * c q) ^ 2 - n * c q ^ 2 = 0 := by
    rw [mem_Icc, ← abs_le, ← norm_eq_abs] at h
    --> h : ¬‖q‖ ≤ a + b
    simp [ha q (by linarith), hb q (by linarith)]
  refine ⟨_, ?_, hasInt (Continuous.integrable_of_hasCompactSupport (by fun_prop) (.intro isCompact_Icc out))⟩
  --> ⊢ ∫ (x : ℝ), (c' x + x * c x) ^ 2 - n * c x ^ 2 ∂volume ≥ 0
  rw [← setIntegral_eq_integral_of_forall_compl_eq_zero out]
  --> ⊢ ∫ (x : ℝ) in Icc (-(a + b)) (a + b), (c' x + x * c x) ^ 2 - n * c x ^ 2 ∂volume ≥ 0
  refine (sturm (a := -(a + b)) (b := a + b) (P := fun x => exp (-x ^ 2)) (V := fun x => -n * exp (-x ^ 2)) (c := fun x => c x * exp (x ^ 2 / 2))
    (c' := fun x => (c' x + x * c x) * exp (x ^ 2 / 2)) (by linarith) (by fun_prop) (by fun_prop) (by fun_prop) d0
    (fun x => ((hasDerivAt_pow 2 x).fun_neg.exp.fun_mul (d1 x)).congr_deriv (by push_cast; /-> x : ℝ  ⊢ rexp (-x ^ 2) * -(2 * x ^ 1) * w' x + rexp (-x ^ 2) * (2 * x * w' x - n * w x) = -n * rexp (-x ^ 2) * w x -/ ring))
    (fun x => ((D x).fun_mul ((hasDerivAt_pow 2 x).div_const 2).exp).congr_deriv (by push_cast; ring)) (fun _ _ => exp_nonneg _) (fun x _ h => by simpa using z x h) ?_).trans_eq ?_
  --> ⊢ rexp (-(a + b) ^ 2) * w' (a + b) * (c (a + b) * rexp ((a + b) ^ 2 / 2)) ^ 2 / w (a + b) = rexp (-(-(a + b)) ^ 2) * w' (-(a + b)) * (c (-(a + b)) * rexp ((-(a + b)) ^ 2 / 2)) ^ 2 / w (-(a + b))
  · have : a ≤ ‖a + b‖ := le_trans (by linarith) (le_abs_self _)
    rw [ha _ this, ha (-(a + b)) (by rwa [norm_neg])]; /-> ⊢ rexp (-(a + b) ^ 2) * w' (a + b) * (0 * rexp ((a + b) ^ 2 / 2)) ^ 2 / w (a + b) = … * (0 * rexp ((-(a + b)) ^ 2 / 2)) ^ 2 / w (-(a + b)) -/ simp
  --> ⊢ ∫ (x : ℝ) in Icc (-(a + b)) (a + b), rexp (-x ^ 2) * ((c' x + x * c x) * rexp (x ^ 2 / 2)) ^ 2 + -n * rexp (-x ^ 2) * (c x * rexp (x ^ 2 / 2)) ^ 2 = …
  · congr 1; ext x
    --> x : ℝ  ⊢ … = (c' x + x * c x) ^ 2 - n * c x ^ 2
    have : exp (-x ^ 2) * (exp (x ^ 2 / 2) * exp (x ^ 2 / 2)) = 1 := by simp [← exp_add]
    linear_combination ((c' x + x * c x) ^ 2 - n * c x ^ 2) * this

theorem gap {b0 b1 t0 t1 J Ω g ε : ℝ} (a : Orb R 1 d0 s0 r0 f0) (b : Orb R (-1) d1 s1 r1 f1) (hΩ : 0 ≤ Ω)
    (H : 0 ≤ d1 ∧ 2 * d1 ≤ d0 ∧ 0 < s0 ∧ 0 < s1 ∧ 0 < b0 ∧ 0 < b1 ∧ 2 * r0 ≤ b0 ^ 2 ∧ 2 * (r0 + r1) ≤ b1 ^ 2 ∧ 0 ≤ t0 ∧ 0 ≤ t1 ∧ 0 ≤ J ∧
      max 0 (d0 - 4 * Ω * (t0 / (1 + t0)) - J / b0) ≤ -R ^ 2 / 2 - d0 - ε - Ω * g ^ 2 * t1 * (3 * s0 + s1) ∧
      max 0 (d1 - 2 * Ω * (t1 / (1 + t1)) - J / b1) ≤ -R ^ 2 / 2 - d0 - ε - Ω * g ^ 2 * t0 * (2 * s0)) : Index (eY Ω) (VY R J Ω g ε) 1 := by
  obtain ⟨h1, h0, p0, p1, q0, q1, k0, k1, T0, T1, J0, He, Ho⟩ := H
  --> h1 : 0 ≤ d1;  h0 : 2 * d1 ≤ d0;  p0 : 0 < s0;  p1 : 0 < s1;  q0 : 0 < b0;  q1 : 0 < b1
  --> k0 : 2 * r0 ≤ b0 ^ 2;  k1 : 2 * (r0 + r1) ≤ b1 ^ 2;  T0 : 0 ≤ t0;  T1 : 0 ≤ t1;  J0 : 0 ≤ J
  --> He : max 0 (d0 - 4 * Ω * (t0 / (1 + t0)) - J / b0) ≤ -R ^ 2 / 2 - d0 - ε - Ω * g ^ 2 * t1 * (3 * s0 + s1)
  --> Ho : max 0 (d1 - 2 * Ω * (t1 / (1 + t1)) - J / b1) ≤ -R ^ 2 / 2 - d0 - ε - Ω * g ^ 2 * t0 * (2 * s0)
  have A := a.sing; have B := b.sing
  --> A : Sing f0;  B : Sing f1
  have T00 := ten_ok A A a.par a.par (one_mul 1); have T01 := ten_ok A B a.par b.par (one_mul _); have T10 := ten_ok B A b.par a.par (mul_one _)
  --> T00 : Integrable (ten f0 f0) volume ∧ Par 1 (ten f0 f0)
  --> T01 : Integrable (ten f0 f1) volume ∧ Par (-1) (ten f0 f1)
  --> T10 : Integrable (ten f1 f0) volume ∧ Par (-1) (ten f1 f0)
  refine ⟨fun u => sl (ten f0 f0) u √(1 / 2), fun u v hu hv s t => ?_, fun u hu pu z => ?_⟩
  --> u v : Full → ℝ;  hu : Test u;  hv : Test v;  s t : ℝ
  --> ⊢ ((fun u => sl (ten f0 f0) u √(1 / 2)) fun x => s * u x + t * v x) = s * (fun u => sl (ten f0 f0) u √(1 / 2)) u + t * (fun u => sl (ten f0 f0) u √(1 / 2)) v
  · exact (((((hu.slice _).pair T00.1).mul s).add (((hv.slice _).pair T00.1).mul t)).congr (fun _ => by ring) rfl).2
  --> u : Full → ℝ;  hu : Test u;  pu : Par 1 u;  z : (fun u => sl (ten f0 f0) u √(1 / 2)) u = 0
  --> ⊢ 0 ≤ Bf (eY Ω) (VY R J Ω g ε) u u
  have par {F σ} (h : Par σ F) (q : ℝ) : sl F u (-q) = σ * sl F u q := by
    rw [sl, ip, ← int_neg, sl, ip, ← integral_const_mul]
    --> ⊢ ∫ (x : Pair), F (-x) * u (-x, -q) = ∫ (a : Pair), σ * (F a * u (a, q))
    congr 1; ext x; rw [h, ← Prod.neg_mk, pu]; /-> x : Pair  ⊢ σ * F x * (1 * u (x, q)) = σ * (F x * u (x, q)) -/ ring
  have odd {F : Pair → ℝ} (h : Integrable F ∧ Par (-1) F) := oscillator (n := 2) hu h.1 hasDerivAt_id' (fun x => (hasDerivAt_const x _).congr_deriv (by ring))
    fun x k => ⟨one_ne_zero, by have := par h.2 0; rw [neg_zero] at this; rw [k]; /-> F : Pair → ℝ;  h : Integrable F volume ∧ Par (-1) F;  x : ℝ;  k : x = 0;  this : sl F u 0 = -1 * sl F u 0  ⊢ sl F u 0 = 0 -/ linarith⟩
  --> odd : ∀ {F : Pair → ℝ}, Integrable F volume ∧ Par (-1) F → ∃ v ≥ 0, HasInt (fun q => (sl F (fun y => (fderiv ℝ u y) (0, 1)) q + q * sl F u q) ^ 2 - 2 * sl F u q ^ 2) v volume
  obtain ⟨v0, V0, I0⟩ := oscillator (n := 4) (w := fun x => x ^ 2 - 1 / 2) (w' := fun x => 2 * x) hu T00.1 (fun x => by simpa using hasDerivAt_pow 2 x)
    (fun x => ((hasDerivAt_id' x).const_mul 2).congr_deriv (by ring)) fun x k => ⟨by nlinarith, by
      --> x : ℝ;  k : x ^ 2 - 1 / 2 = 0  ⊢ sl (ten f0 f0) u x = 0
      rw [← sub_eq_zero.1 k, sqrt_sq_eq_abs] at z
      --> z : (fun u => sl (ten f0 f0) u |x|) u = 0
      rcases abs_choice x with e | e <;> simpa [e, par T00.2] using z⟩
  --> v0 : ℝ;  V0 : v0 ≥ 0
  --> I0 : HasInt (fun q => (sl (ten f0 f0) (fun y => (fderiv ℝ u y) (0, 1)) q + q * sl (ten f0 f0) u q) ^ 2 - 4 * sl (ten f0 f0) u q ^ 2) v0 volume
  obtain ⟨v1, V1, I1⟩ := odd T01; obtain ⟨v2, V2, I2⟩ := odd T10
  --> v1 : ℝ;  V1 : v1 ≥ 0
  --> I1 : HasInt (fun q => (sl (ten f0 f1) (fun y => (fderiv ℝ u y) (0, 1)) q + q * sl (ten f0 f1) u q) ^ 2 - 2 * sl (ten f0 f1) u q ^ 2) v1 volume
  --> v2 : ℝ;  V2 : v2 ≥ 0
  --> I2 : HasInt (fun q => (sl (ten f1 f0) (fun y => (fderiv ℝ u y) (0, 1)) q + q * sl (ten f1 f0) u q) ^ 2 - 2 * sl (ten f1 f0) u q ^ 2) v2 volume
  refine le_trans (by positivity) ((((I0.mul (t0 / (1 + t0))).add ((I1.add I2).mul (t1 / (1 + t1)))).mul Ω).le (form_slices hu R J g ε hΩ) (.of_forall fun q => ?_))
  --> q : ℝ  ⊢ (long)
  have L {f f' σ τ t} (a : Sing f) (b : Sing f') (p : Par σ f) (p' : Par τ f') (h : 0 ≤ t) :
      t / (1 + t) * (sl (ten f f') (fun y => fderiv ℝ u y (0, 1)) q + q * sl (ten f f') u q) ^ 2 - g ^ 2 * t * sl (zten f f') u q ^ 2 ≤ sl (ten f f') (lower g u) q ^ 2 := by
    have i := (ten_ok a b p p' rfl).1
    --> i : Integrable (ten f f') volume
    rw [show sl (ten f f') (lower g u) q = sl (ten f f') (fun y => fderiv ℝ u y (0, 1)) q + q * sl (ten f f') u q - g * sl (zten f f') u q from
      ((((((hu.D (0, 1)).slice q).pair i).add (((hu.slice q).pair i).mul q)).sub (((hu.slice q).pair (zten_ok a b p p' rfl).1).mul g)).congr
        (fun x => by simp only [lower, zten, qL_apply]; ring) rfl).2]
    --> ⊢ … ≤ (sl (ten f f') (fun y => (fderiv ℝ u y) (0, 1)) q + q * sl (ten f f') u q - g * sl (zten f f') u q) ^ 2
    generalize sl (ten f f') (fun y => fderiv ℝ u y (0, 1)) q + q * sl (ten f f') u q = X, sl (zten f f') u q = Y
    --> X Y : ℝ  ⊢ t / (1 + t) * X ^ 2 - g ^ 2 * t * Y ^ 2 ≤ (X - g * Y) ^ 2
    exact le_of_sub_nonneg ((by positivity : 0 ≤ (X - (1 + t) * g * Y) ^ 2 / (1 + t)).trans_eq (by field_simp; /-> ⊢ (X - (1 + t) * g * Y) ^ 2 = (1 + t) * (X - g * Y) ^ 2 - t * (X ^ 2 - (1 + t) * g ^ 2 * Y ^ 2) -/ ring))
  obtain ⟨Me, Mo, m, m0, m1, -⟩ := sectors a b p0 p1 q0 q1 k0 k1 ((hu.lower g).slice q)
  --> Me Mo : ℝ;  m : (ip (fun x => lower g u (x, q)) fun x => lower g u (x, q)) = Me + Mo
  --> m0 : (ip (ten f0 f0) fun x => lower g u (x, q)) ^ 2 ≤ Me
  --> m1 : (ip (ten f0 f1) fun x => lower g u (x, q)) ^ 2 + (ip (ten f1 f0) fun x => lower g u (x, q)) ^ 2 ≤ Mo
  --> ⊢ (long)
  obtain ⟨Ne, No, n, n0, n1, y0, y1, c⟩ := sectors a b p0 p1 q0 q1 k0 k1 (hu.slice q)
  --> Ne No : ℝ;  n : (ip (fun x => u (x, q)) fun x => u (x, q)) = Ne + No
  --> n0 : (ip (ten f0 f0) fun x => u (x, q)) ^ 2 ≤ Ne
  --> n1 : (ip (ten f0 f1) fun x => u (x, q)) ^ 2 + (ip (ten f1 f0) fun x => u (x, q)) ^ 2 ≤ No
  --> y0 : (ip (zten f0 f0) fun x => u (x, q)) ^ 2 ≤ 2 * s0 * No
  --> y1 : (ip (zten f0 f1) fun x => u (x, q)) ^ 2 + (ip (zten f1 f0) fun x => u (x, q)) ^ 2 ≤ (3 * s0 + s1) * Ne
  --> c : (ip (ten f0 f0) fun x => u (x, q)) ^ 2 / b0 + ((ip (ten f0 f1) fun x => u (x, q)) ^ 2 + (ip (ten f1 f0) fun x => u (x, q)) ^ 2) / b1 ≤ wn VC fun x => u (x, q)
  --> ⊢ (long)
  have E := electronic a b h1 h0 (hu.slice q) J ε
  --> E : (((-R ^ 2 / 2 - d0 - ε) * ip (fun x => u (x, q)) fun x => u (x, q)) + J * wn VC fun x => u (x, q)) - d0 * (ip (ten f0 f0) fun x => u (x, q)) ^ 2 - d1 * ((ip (ten f0 f1) fun x => u (x, q)) ^ 2 + (ip (ten f1 f0) fun x => u (x, q)) ^ 2) ≤ Bf e2 (H2.V2 R J ε) (fun x => u (x, q)) fun x => u (x, q)
  --> ⊢ (long)
  rw [max_le_iff] at He Ho
  --> He : 0 ≤ … ∧ d0 - 4 * Ω * (t0 / (1 + t0)) - J / b0 ≤ -R ^ 2 / 2 - d0 - ε - Ω * g ^ 2 * t1 * (3 * s0 + s1)
  --> Ho : 0 ≤ … ∧ d1 - 2 * Ω * (t1 / (1 + t1)) - J / b1 ≤ -R ^ 2 / 2 - d0 - ε - Ω * g ^ 2 * t0 * (2 * s0)
  --> ⊢ (long)
  have P := mul_le_mul_of_nonneg_left ((add_le_add (L A A a.par a.par T0) (add_le_add (L A B a.par b.par T1) (L B A b.par a.par T1))).trans (add_le_add m0 m1)) hΩ
  rw [n] at E; rw [m]; simp only [sl] at P ⊢
  --> E : ((-R ^ 2 / 2 - d0 - ε) * (Ne + No) + J * wn VC fun x => u (x, q)) - … - … ≤ …  ⊢ (long)
  linear_combination E + P + mul_le_mul_of_nonneg_left c J0 + mul_le_mul_of_nonneg_left y0 (by positivity : 0 ≤ Ω * g ^ 2 * t0) +
    mul_le_mul_of_nonneg_left y1 (by positivity : 0 ≤ Ω * g ^ 2 * t1) + mul_le_mul_of_nonneg_left n0 He.1 + mul_le_mul_of_nonneg_left n1 Ho.1 +
    (ip (ten f0 f0) fun x => u (x, q)) ^ 2 * He.2 + ((ip (ten f0 f1) fun x => u (x, q)) ^ 2 + (ip (ten f1 f0) fun x => u (x, q)) ^ 2) * Ho.2
end

/-! The Hamiltonian applied to the basis functions. -/
def hh : ℕ → ℝ → ℝ
  | 0, s => exp (-s ^ 2 / 2)
  | n + 1, s => 2 * s * hh n s + -2 * n * hh (n - 1) s
def hd (n : ℕ) (s : ℝ) : ℝ := s * hh n s - hh (n + 1) s
lemma hh_deriv (n s) : HasDerivAt (hh n) (hd n s) s ∧ HasDerivAt (hd n) ((s ^ 2 - 2 * n - 1) * hh n s) s := by
  induction n generalizing s with
  | zero =>
    --> ⊢ HasDerivAt (hh 0) (hd 0 s) s ∧ HasDerivAt (hd 0) ((s ^ 2 - 2 * ↑0 - 1) * hh 0 s) s
    have d : HasDerivAt (hh 0) (-s * hh 0 s) s := by
      rw [show hh 0 = fun s => exp (-s ^ 2 / 2) from funext hh.eq_1]
      --> ⊢ HasDerivAt (fun s => rexp (-s ^ 2 / 2)) (-s * (fun s => rexp (-s ^ 2 / 2)) s) s
      exact ((hasDerivAt_pow 2 s).fun_neg.div_const 2).exp.congr_deriv (by push_cast; /-> ⊢ rexp (-s ^ 2 / 2) * (-(2 * s ^ 1) / 2) = -s * rexp (-s ^ 2 / 2) -/ ring)
    have e : hd 0 = fun s => -s * hh 0 s := funext fun s => by rw [hd, hh.eq_2]; push_cast; /-> d : HasDerivAt (hh 0) (-s✝ * hh 0 s✝) s✝  ⊢ s * hh 0 s - (2 * s * hh 0 s + -2 * 0 * hh 0 s) = -s * hh 0 s -/ ring
    rw [e]; /-> ⊢ HasDerivAt (hh 0) ((fun s => -s * hh 0 s) s) s ∧ HasDerivAt (fun s => -s * hh 0 s) ((s ^ 2 - 2 * ↑0 - 1) * hh 0 s) s -/ exact ⟨d, ((hasDerivAt_neg' s).fun_mul d).congr_deriv (by push_cast; /-> ⊢ -1 * hh 0 s + -s * (-s * hh 0 s) = (s ^ 2 - 2 * 0 - 1) * hh 0 s -/ ring)⟩
  | succ n ih =>
    --> ih : ∀ (s : ℝ), HasDerivAt (hh n) (hd n s) s ∧ HasDerivAt (hd n) ((s ^ 2 - 2 * ↑n - 1) * hh n s) s
    --> ⊢ HasDerivAt (hh (n + 1)) (hd (n + 1) s) s ∧ HasDerivAt (hd (n + 1)) ((s ^ 2 - 2 * ↑(n + 1) - 1) * hh (n + 1) s) s
    have e : hd (n + 1) = fun s => 2 * (n + 1) * hh n s - s * hh (n + 1) s := funext fun s => by rw [hd, hh.eq_2 _ (n + 1)]; push_cast; /-> ⊢ s * hh (n + 1) s - (2 * s * hh (n + 1) s + -2 * (↑n + 1) * hh n s) = 2 * (↑n + 1) * hh n s - s * hh (n + 1) s -/ ring
    have d : HasDerivAt (hh (n + 1)) (hd (n + 1) s) s :=
      ((((hasDerivAt_id' s).fun_mul (ih s).1).fun_sub (ih s).2).congr_deriv (by rw [e]; simp only [hd]; ring)).congr_of_eventuallyEq (.of_forall fun t => by simp [hd])
    refine ⟨d, ?_⟩
    --> ⊢ HasDerivAt (hd (n + 1)) ((s ^ 2 - 2 * ↑(n + 1) - 1) * hh (n + 1) s) s
    rw [e] at d ⊢; /-> d : HasDerivAt (hh (n + 1)) ((fun s => 2 * (↑n + 1) * hh n s - s * hh (n + 1) s) s) s  ⊢ HasDerivAt (fun s => 2 * (↑n + 1) * hh n s - s * hh (n + 1) s) ((s ^ 2 - 2 * ↑(n + 1) - 1) * hh (n + 1) s) s -/ exact (((ih s).1.const_mul _).fun_sub ((hasDerivAt_id' s).fun_mul d)).congr_deriv (by simp only [hd]; push_cast; /-> ⊢ 2 * (↑n + 1) * (s * hh n s - hh (n + 1) s) - (1 * hh (n + 1) s + s * (2 * (↑n + 1) * hh n s - s * hh (n + 1) s)) = (s ^ 2 - 2 * (↑n + 1) - 1) * hh (n + 1) s -/ ring)
@[fun_prop] lemma cont_hh (n) : Continuous (hh n) := cont_of_deriv fun s => (hh_deriv n s).1
@[fun_prop] lemma cont_hd (n) : Continuous (hd n) := cont_of_deriv fun s => (hh_deriv n s).2
lemma hh_ind {X} (s : X → ℝ) (P : (X → ℝ) → Prop) (h0 : P fun x => exp (-s x ^ 2 / 2))
    (h : ∀ f g (c : ℝ), P f → P g → P fun x => 2 * s x * f x + c * g x) (n) : P fun x => hh n (s x) := by
  induction n using Nat.strong_induction_on with | _ n ih =>
  --> ih : ∀ m < n, P fun x => hh m (s x)
  rcases n with _ | n
  --> ih : ∀ m < 0, P fun x => hh m (s x)  ⊢ P fun x => hh 0 (s x)
  · simpa only [hh.eq_1] using h0
  --> ih : ∀ m < n + 1, P fun x => hh m (s x)  ⊢ P fun x => hh (n + 1) (s x)
  · simpa only [hh.eq_2] using h _ _ (-2 * n) (ih n (by omega)) (ih (n - 1) (by omega))
lemma hh_neg (n s) : hh n (-s) = (-1) ^ n * hh n s := by
  induction n using Nat.twoStepInduction with
  --> ⊢ hh 0 (-s) = (-1) ^ 0 * hh 0 s
  | zero => simp [hh]
  --> ⊢ hh 1 (-s) = (-1) ^ 1 * hh 1 s
  | one => simp [hh]
  --> a : hh n (-s) = (-1) ^ n * hh n s;  b : hh (n + 1) (-s) = (-1) ^ (n + 1) * hh (n + 1) s
  --> ⊢ hh (n + 2) (-s) = (-1) ^ (n + 2) * hh (n + 2) s
  | more n a b => rw [hh.eq_2 _ (n + 1), hh.eq_2 _ (n + 1), Nat.add_sub_cancel, a, b]; /-> ⊢ 2 * -s * ((-1) ^ (n + 1) * hh (n + 1) s) + -2 * ↑(n + 1) * ((-1) ^ n * hh n s) = (-1) ^ (n + 2) * (2 * s * hh (n + 1) s + -2 * ↑(n + 1) * hh n s) -/ ring
lemma dec_hh (n) : Dec (hh n) := hh_ind (fun s => s) Dec (.of_exp (by fun_prop) one_pos 1 fun x => by
  --> ⊢ -x ^ 2 / 2 ≤ 1 - 1 * ‖x‖
  rw [norm_eq_abs]; nlinarith [sq_abs x, sq_nonneg (|x| - 1)]) (fun _ _ _ a b => (Slow.dec (by slow) a).add ((Slow.const _).dec b)) n
lemma hh_orth : ∃ c > 0, ∀ n m, HasInt (fun s => hh n s * hh m s) (if n = m then c * (2 ^ n * n.factorial) else 0) := by
  have I (n m) : HasInt (fun s => hh n s * hh m s) (ip (hh n) (hh m)) := hasInt ((dec_hh n).slow.dec (dec_hh m)).int
  have S (n m) : ip (hh (n + 1)) (hh m) = 2 * m * ip (hh n) (hh (m - 1)) := by
    have j := ((I n (m - 1)).mul (2 * m)).sub (I (n + 1) m)
    --> j : HasInt (fun x => 2 * ↑m * (hh n x * hh (m - 1) x) - hh (n + 1) x * hh m x) (2 * ↑m * ip (hh n) (hh (m - 1)) - ip (hh (n + 1)) (hh m)) volume
    have := integral_eq_zero_of_hasDerivAt_of_integrable (fun s => ((hh_deriv n s).1.fun_mul (hh_deriv m s).1).congr_deriv (by rw [hd, hd, hh.eq_2 _ m]; ring)) j.1 (I n m).1
    --> this : ∫ (x : ℝ), 2 * ↑m * (hh n x * hh (m - 1) x) - hh (n + 1) x * hh m x = 0
    linarith [j.2]
  refine ⟨ip (hh 0) (hh 0), ?_, fun n m => (I n m).congr (fun _ => rfl) ?_⟩
  --> ⊢ ip (hh 0) (hh 0) > 0
  · have := (I 0 0).1; simp only [ip, hh.eq_1, ← exp_add] at this ⊢; /-> this : Integrable (fun s => rexp (-s ^ 2 / 2 + -s ^ 2 / 2)) volume  ⊢ ∫ (x : ℝ), rexp (-x ^ 2 / 2 + -x ^ 2 / 2) > 0 -/ exact integral_exp_pos this
  --> n m : ℕ  ⊢ ip (hh n) (hh m) = if n = m then ip (hh 0) (hh 0) * (2 ^ n * ↑n.factorial) else 0
  induction n generalizing m with
  --> ⊢ ip (hh 0) (hh m) = if 0 = m then ip (hh 0) (hh 0) * (2 ^ 0 * ↑(Nat.factorial 0)) else 0
  | zero => rcases m with _ | m; simp; rw [ip_comm, S]; /-> ⊢ 2 * ↑0 * ip (hh m) (hh (0 - 1)) = if 0 = m + 1 then ip (hh 0) (hh 0) * (2 ^ 0 * ↑(Nat.factorial 0)) else 0 -/ simp
  --> ih : ∀ (m : ℕ), ip (hh n) (hh m) = if n = m then ip (hh 0) (hh 0) * (2 ^ n * ↑n.factorial) else 0
  --> ⊢ ip (hh (n + 1)) (hh m) = if n + 1 = m then ip (hh 0) (hh 0) * (2 ^ (n + 1) * ↑(n + 1).factorial) else 0
  | succ n ih => rw [S, ih]; rcases m with _ | m <;> simp [Nat.factorial_succ]; split_ifs with e <;> simp [e]; /-> e : n = m  ⊢ 2 * (↑m + 1) * (ip (hh 0) (hh 0) * (2 ^ m * ↑m.factorial)) = ip (hh 0) (hh 0) * (2 ^ (m + 1) * ((↑m + 1) * ↑m.factorial)) -/ ring

section
variable {X ι : Type*} [NormedAddCommGroup X] [NormedSpace ℝ X] [MeasureSpace X] [FiniteDimensional ℝ X] [BorelSpace X]
  [(volume : Measure X).IsAddHaarMeasure] [Fintype ι] {f g R S V : X → ℝ} {e : ι → X}
def Lip (f : X → ℝ) : Prop := ∃ (F : ℕ → X → ℝ) (C : ℝ) (M : X → ℝ), Slow M ∧ (∀ n, ContDiff ℝ (⊤ : ℕ∞) (F n)) ∧
  (∀ n x, |F n x - f x| ≤ C ∧ ‖fderiv ℝ (F n) x‖ ≤ M x) ∧ ∀ᵐ x, ∀ᶠ n in atTop, F n =ᶠ[𝓝 x] f
lemma Lip.lin (h : Lip f) (k : Lip g) (s t : ℝ) (e : ∀ x, s * f x + t * g x = R x) : Lip R := by
  obtain ⟨F, C, M, a, b, c, d⟩ := h; obtain ⟨G, D, N, a', b', c', d'⟩ := k
  --> F : ℕ → X → ℝ;  C : ℝ;  M : X → ℝ;  a : Slow M;  b : ∀ (n : ℕ), ContDiff ℝ (↑⊤) (F n)
  --> c : ∀ (n : ℕ) (x : X), |F n x - f x| ≤ C ∧ ‖fderiv ℝ (F n) x‖ ≤ M x
  --> d : ∀ᵐ (x : X), ∀ᶠ (n : ℕ) in atTop, F n =ᶠ[𝓝 x] f;  G : ℕ → X → ℝ;  D : ℝ;  N : X → ℝ;  a' : Slow N
  --> b' : ∀ (n : ℕ), ContDiff ℝ (↑⊤) (G n)
  --> c' : ∀ (n : ℕ) (x : X), |G n x - g x| ≤ D ∧ ‖fderiv ℝ (G n) x‖ ≤ N x
  --> d' : ∀ᵐ (x : X), ∀ᶠ (n : ℕ) in atTop, G n =ᶠ[𝓝 x] g
  refine ⟨fun n x => s * F n x + t * G n x, |s| * C + |t| * D, fun x => |s| * M x + |t| * N x, by slow,
    fun n => by have := b n; have := b' n; fun_prop, fun n x => ⟨?_, ?_⟩, ?_⟩
  --> n : ℕ;  x : X  ⊢ |(fun n x => s * F n x + t * G n x) n x - R x| ≤ |s| * C + |t| * D
  · rw [← e, add_sub_add_comm, ← mul_sub, ← mul_sub]; /-> ⊢ |s * (F n x - f x) + t * (G n x - g x)| ≤ |s| * C + |t| * D -/ grw [abs_add_le, abs_mul, abs_mul, (c n x).1, (c' n x).1]
  --> n : ℕ;  x : X
  --> ⊢ ‖fderiv ℝ ((fun n x => s * F n x + t * G n x) n) x‖ ≤ (fun x => |s| * M x + |t| * N x) x
  · rw [((((b n).differentiable (by simp) x).hasFDerivAt.const_mul s).fun_add (((b' n).differentiable (by simp) x).hasFDerivAt.const_mul t)).fderiv]
    --> ⊢ ‖s • fderiv ℝ (F n) x + t • fderiv ℝ (G n) x‖ ≤ (fun x => |s| * M x + |t| * N x) x
    grw [norm_add_le, norm_smul, norm_smul, (c n x).2, (c' n x).2]; /-> ⊢ ‖s‖ * M x + ‖t‖ * N x ≤ (fun x => |s| * M x + |t| * N x) x -/ rfl
  --> ⊢ ∀ᵐ (x : X), ∀ᶠ (n : ℕ) in atTop, (fun n x => s * F n x + t * G n x) n =ᶠ[𝓝 x] R
  · filter_upwards [d, d'] with x p q
    --> x : X;  p : ∀ᶠ (n : ℕ) in atTop, F n =ᶠ[𝓝 x] f;  q : ∀ᶠ (n : ℕ) in atTop, G n =ᶠ[𝓝 x] g
    --> ⊢ ∀ᶠ (n : ℕ) in atTop, (fun x => s * F n x + t * G n x) =ᶠ[𝓝 x] R
    filter_upwards [p, q] with n p q
    --> n : ℕ;  p : F n =ᶠ[𝓝 x] f;  q : G n =ᶠ[𝓝 x] g
    filter_upwards [p, q] with y p q; /-> y : X;  p : F n y = f y;  q : G n y = g y  ⊢ s * F n y + t * G n y = R y -/ rw [p, q, e]
lemma Lip.smooth {M} (h : ContDiff ℝ (⊤ : ℕ∞) f) (s : Slow M) (b : ∀ x, ‖fderiv ℝ f x‖ ≤ M x) : Lip f :=
  ⟨fun _ => f, 0, M, s, fun _ => h, by simpa using b, by simp⟩
lemma Lip.clm (L : X →L[ℝ] ℝ) : Lip L := .smooth L.contDiff (.const ‖L‖) (by simp)
lemma Lip.sq (L : X →L[ℝ] ℝ) : Lip fun x => L x ^ 2 := .smooth (M := fun x => 2 * (‖L‖ * ‖x‖) * ‖L‖) (L.contDiff.pow 2) (by slow) fun x => by
  --> ⊢ ‖fderiv ℝ (fun x => L x ^ 2) x‖ ≤ 2 * (‖L‖ * ‖x‖) * ‖L‖
  rw [(L.hasFDerivAt.pow 2).fderiv, norm_smul]; gcongr; /-> ⊢ ‖2 • L x ^ (2 - 1)‖ ≤ 2 * (‖L‖ * ‖x‖) -/ simpa using L.le_opNorm x
lemma Lip.rr (L : X →L[ℝ] Space) (a : Space) (h : ∀ᵐ x, 0 < rr a (L x)) : Lip fun x => rr a (L x) := by
  let b : ContDiffBump (0 : Space) := ⟨1, 2, one_pos, one_lt_two⟩
  let N := fun z => ‖z‖ * (1 - b z)
  have far (z) (h : 2 ≤ ‖z‖) : N z = ‖z‖ := by simp [N, b.zero_of_le_dist (x := z) (by simpa using h)]
  have sm : ContDiff ℝ (⊤ : ℕ∞) N := contDiff_iff_contDiffAt.2 fun z => by
    --> z : Space  ⊢ ContDiffAt ℝ (↑⊤) N z
    by_cases k : z = 0
    --> k : z = 0
    · exact (contDiffAt_const (c := (0 : ℝ))).congr_of_eventuallyEq (k ▸ b.eventuallyEq_one.mono fun z h => by simp [N, h])
    --> k : ¬z = 0
    · exact (contDiffAt_norm ℝ k).mul (contDiffAt_const.sub b.contDiffAt)
  obtain ⟨C, k⟩ := (isCompact_closedBall (0 : Space) 2).exists_bound_of_continuousOn (sm.continuous_fderiv (by simp)).continuousOn
  --> C : ℝ;  k : ∀ x ∈ Metric.closedBall 0 2, ‖fderiv ℝ N x‖ ≤ C
  have bd (z) : ‖fderiv ℝ N z‖ ≤ max C 1 := by
    rcases le_or_gt ‖z‖ 2 with l | l
    --> l : ‖z‖ ≤ 2
    · exact le_max_of_le_left (k z (by simpa))
    --> l : 2 < ‖z‖
    · rw [EventuallyEq.fderiv_eq (f := fun z => ‖z‖) (((continuous_norm.tendsto z).eventually_const_le l).mono far)]
      --> ⊢ ‖fderiv ℝ (fun z => ‖z‖) z‖ ≤ max C 1
      exact (norm_fderiv_le_of_lipschitz ℝ (x₀ := z) lipschitzWith_one_norm).trans (by simp)
  have near (z) : |N z - ‖z‖| ≤ 2 := by
    rcases le_total ‖z‖ 2 with l | l
    --> l : ‖z‖ ≤ 2
    · simp only [N, abs_le]; /-> ⊢ -2 ≤ ‖z‖ * (1 - ↑b z) - ‖z‖ ∧ ‖z‖ * (1 - ↑b z) - ‖z‖ ≤ 2 -/ constructor <;> nlinarith [b.nonneg' z, b.le_one (x := z), norm_nonneg z]
    --> l : 2 ≤ ‖z‖
    · simp [far z l]
  have sc (n : ℕ) (x) : H2.rr a (L x) = ((n : ℝ) + 1)⁻¹ * ‖((n : ℝ) + 1) • (L x - a)‖ := by
    rw [norm_smul, norm_of_nonneg (by positivity), H2.rr]; /-> ⊢ ‖L x - a‖ = (↑n + 1)⁻¹ * ((↑n + 1) * ‖L x - a‖) -/ field_simp
  refine ⟨fun n x => ((n : ℝ) + 1)⁻¹ * N (((n : ℝ) + 1) • (L x - a)), 2, _, .const (max C 1 * ‖L‖), fun n => contDiff_const.mul (sm.comp (by fun_prop)),
    fun n x => ⟨?_, ?_⟩, h.mono fun x p => ?_⟩
  --> n : ℕ;  x : X
  --> ⊢ |(fun n x => (↑n + 1)⁻¹ * N ((↑n + 1) • (L x - a))) n x - (fun x => H2.rr a (L x)) x| ≤ 2
  · simp only [sc n, ← mul_sub, abs_mul]
    --> ⊢ |(↑n + 1)⁻¹| * |N ((↑n + 1) • (L x - a)) - ‖(↑n + 1) • (L x - a)‖| ≤ 2
    exact (mul_le_of_le_one_left (abs_nonneg _) (by rw [abs_of_pos (by positivity)]; exact inv_le_one_of_one_le₀ (by simp))).trans (near _)
  --> n : ℕ;  x : X  ⊢ ‖fderiv ℝ ((fun n x => (↑n + 1)⁻¹ * N ((↑n + 1) • (L x - a))) n) x‖ ≤ max C 1 * ‖L‖
  · have := ((sm.differentiable (by simp) _).hasFDerivAt.comp x ((L.hasFDerivAt.sub_const a).fun_const_smul ((n : ℝ) + 1))).const_mul ((n : ℝ) + 1)⁻¹
    --> this : HasFDerivAt (fun y => (↑n + 1)⁻¹ * (N ∘ fun i => (↑n + 1) • (L i - a)) y) ((↑n + 1)⁻¹ • fderiv ℝ N ((↑n + 1) • (L x - a)) ∘SL ((↑n + 1) • L)) x
    rw [ContinuousLinearMap.comp_smul, inv_smul_smul₀ (by positivity)] at this
    --> this : HasFDerivAt … (fderiv ℝ N ((↑n + 1) • (L x - a)) ∘SL L) x
    erw [this.fderiv]; /-> ⊢ ‖fderiv ℝ N ((↑n + 1) • (L x - a)) ∘SL L‖ ≤ max C 1 * ‖L‖ -/ grw [ContinuousLinearMap.opNorm_comp_le, bd]
  --> x : X;  p : 0 < H2.rr a (L x)
  --> ⊢ ∀ᶠ (n : ℕ) in atTop, (fun n x => (↑n + 1)⁻¹ * N ((↑n + 1) • (L x - a))) n =ᶠ[𝓝 x] fun x => H2.rr a (L x)
  · filter_upwards [(tendsto_natCast_atTop_atTop.atTop_mul_const p).eventually_gt_atTop 2] with n l
    --> n : ℕ;  l : 2 < ↑n * H2.rr a (L x)
    --> ⊢ (fun x => (↑n + 1)⁻¹ * N ((↑n + 1) • (L x - a))) =ᶠ[𝓝 x] fun x => H2.rr a (L x)
    filter_upwards [((by fun_prop : Continuous fun x => n * H2.rr a (L x)).tendsto x).eventually_const_le l] with y l
    --> y : X;  l : 2 ≤ ↑n * H2.rr a (L y)  ⊢ (↑n + 1)⁻¹ * N ((↑n + 1) • (L y - a)) = H2.rr a (L y)
    rw [sc n, far]; rw [norm_smul, norm_of_nonneg (by positivity), ← H2.rr]; /-> ⊢ 2 ≤ (↑n + 1) * H2.rr a (L y) -/ linarith [rr_nonneg a (L y)]
lemma Lip.mild (h : Lip f) (s : Slow f) : Mild f := fun c hc => by
  --> ⊢ ∃ F, Conv c F f
  obtain ⟨F, C, M, a, b, k, d⟩ := h
  --> F : ℕ → X → ℝ;  C : ℝ;  M : X → ℝ;  a : Slow M;  b : ∀ (n : ℕ), ContDiff ℝ (↑⊤) (F n)
  --> k : ∀ (n : ℕ) (x : X), |F n x - f x| ≤ C ∧ ‖fderiv ℝ (F n) x‖ ≤ M x
  --> d : ∀ᵐ (x : X), ∀ᶠ (n : ℕ) in atTop, F n =ᶠ[𝓝 x] f
  obtain ⟨D, D0, l⟩ := (show Slow fun x => f x ^ 2 + M x ^ 2 + 1 + C by slow).2 c hc
  --> D : ℝ;  D0 : 0 ≤ D;  l : ∀ (x : X), |(fun x => f x ^ 2 + M x ^ 2 + 1 + C) x| ≤ D * rexp (c * ‖x‖)
  refine ⟨F, b, ⟨D, D0, fun n x => ?_⟩, d⟩
  --> n : ℕ;  x : X  ⊢ |F n x| ≤ D * rexp (c * ‖x‖) ∧ ‖fderiv ℝ (F n) x‖ ≤ D * rexp (c * ‖x‖)
  have := (le_abs_self _).trans (l x)
  --> this : (fun x => f x ^ 2 + M x ^ 2 + 1 + C) x ≤ D * rexp (c * ‖x‖)
  constructor <;> linarith [k n x, abs_le_sq_add (f x), abs_le_sq_add (M x), le_abs_self (M x), abs_sub_abs_le_abs_sub (F n x) (f x), sq_nonneg (f x), sq_nonneg (M x), abs_nonneg (F n x - f x)]
lemma Lip.exp (h : Lip f) (s : Dec fun x => exp (f x)) : Adm fun x => exp (f x) := by
  obtain ⟨F, C, M, a, b, k, d⟩ := h
  --> F : ℕ → X → ℝ;  C : ℝ;  M : X → ℝ;  a : Slow M;  b : ∀ (n : ℕ), ContDiff ℝ (↑⊤) (F n)
  --> k : ∀ (n : ℕ) (x : X), |F n x - f x| ≤ C ∧ ‖fderiv ℝ (F n) x‖ ≤ M x
  --> d : ∀ᵐ (x : X), ∀ᶠ (n : ℕ) in atTop, F n =ᶠ[𝓝 x] f
  obtain ⟨c, hc, D, D0, l⟩ := ((show Slow fun x => (1 + M x) * Real.exp C by slow).dec s).2
  --> c : ℝ;  hc : c > 0;  D : ℝ;  D0 : 0 ≤ D
  --> l : ∀ (x : X), |(fun x => (1 + M x) * rexp C * rexp (f x)) x| ≤ D * rexp (-c * ‖x‖)
  refine ⟨c, hc, fun n x => Real.exp (F n x), fun n => (b n).exp, ⟨D, D0, fun n x => ?_⟩, d.mono fun x p => p.mono fun n p => p.fun_comp Real.exp⟩
  --> n : ℕ;  x : X
  --> ⊢ |rexp (F n x)| ≤ D * rexp (-c * ‖x‖) ∧ ‖fderiv ℝ (fun x => rexp (F n x)) x‖ ≤ D * rexp (-c * ‖x‖)
  have := (le_abs_self _).trans (l x); have m := (norm_nonneg _).trans (k n x).2
  --> this : (fun x => (1 + M x) * rexp C * rexp (f x)) x ≤ D * rexp (-c * ‖x‖);  m : 0 ≤ M x
  have e : (1 + M x) * Real.exp (F n x) ≤ (1 + M x) * Real.exp C * Real.exp (f x) := by
    rw [mul_assoc, ← exp_add]; gcongr; /-> ⊢ F n x ≤ C + f x -/ linarith [(abs_le.1 (k n x).1).2]
  rw [fderiv_exp ((b n).differentiable (by simp) x), norm_smul, norm_eq_abs, abs_exp]
  --> ⊢ rexp (F n x) ≤ D * rexp (-c * ‖x‖) ∧ rexp (F n x) * ‖fderiv ℝ (F n) x‖ ≤ D * rexp (-c * ‖x‖)
  constructor <;> nlinarith [exp_pos (F n x), (k n x).2]
lemma Adm.diff (h : Adm f) : ∀ᵐ x, DifferentiableAt ℝ f x := by
  obtain ⟨_, _, _, k⟩ := h
  --> w✝¹ : ℝ;  left✝ : w✝¹ > 0;  w✝ : ℕ → X → ℝ;  k : Conv (-w✝¹) w✝ f
  exact k.3.mono fun x p => let ⟨n, p⟩ := p.exists; p.differentiableAt_iff.1 (k.diff n x)
/-- The operator of the form maps `f` to `R`. -/
structure Green (e : ι → X) (V f R : X → ℝ) : Prop where
  adm : Adm f
  int : Integrable R
  weak : ∀ u, Test u → HasInt (fun x => dens e V f u x - R x * u x) 0
lemma Green.eq (h : Green e V f R) (u) (t : Test u) : Bf e V f u = ∫ x, R x * u x :=
  (((h.3 u t).add (t.pair h.2)).congr (fun x => by ring) (zero_add _)).2
lemma Green.ae (h : Green e V f R) (a : ∀ x, f x = g x) (b : ∀ᵐ x, R x = S x) : Green e V g S :=
  funext a ▸ ⟨h.1, h.2.congr b, fun u t => (h.3 u t).ae (b.mono fun x k => by rw [k]) rfl⟩
lemma Green.sum {κ} (s : Finset κ) (c : κ → ℝ) {f R : κ → X → ℝ} (h : ∀ i ∈ s, Green e V (f i) (R i)) :
    Green e V (fun x => ∑ i ∈ s, c i * f i x) fun x => ∑ i ∈ s, c i * R i x := by
  refine ⟨.sum _ fun i m => (Mild.const _).adm (h i m).1, integrable_finsetSum _ fun i m => (h i m).2.const_mul _, fun u t =>
    (HasInt.sum s fun i m => ((h i m).3 u t).mul (c i)).ae ?_ (by simp)⟩
  --> u : X → ℝ;  t : Test u
  --> ⊢ ∀ᵐ (x : X), ∑ i ∈ s, c i * (dens e V (f i) u x - R i x * u x) = dens e V (fun x => ∑ i ∈ s, c i * f i x) u x - (∑ i ∈ s, c i * R i x) * u x
  filter_upwards [(eventually_all_finset s).2 fun i m => (h i m).1.diff] with x d
  --> x : X;  d : ∀ i ∈ s, DifferentiableAt ℝ (f i) x
  simp only [dens, (HasFDerivAt.fun_sum fun i m => (d i m).hasFDerivAt.const_mul (c i)).fderiv, ContinuousLinearMap.sum_apply, ContinuousLinearMap.smul_apply,
    smul_eq_mul, mul_sub, mul_add, Finset.sum_sub_distrib, Finset.sum_add_distrib, Finset.mul_sum, Finset.sum_mul, mul_assoc, mul_left_comm (V x)]
  --> ⊢ ∑ x_1 ∈ s, ∑ i, c x_1 * ((fderiv ℝ (f x_1) x) (e i) * (fderiv ℝ u x) (e i)) + ∑ x_1 ∈ s, c x_1 * (f x_1 x * (V x * u x)) - ∑ x_1 ∈ s, c x_1 * (R x_1 x * u x) = ∑ x_1, ∑ x_2 ∈ s, c x_2 * ((fderiv ℝ (f x_2) x) (e x_1) * (fderiv ℝ u x) (e x_1)) + ∑ x_1 ∈ s, c x_1 * (f x_1 x * (V x * u x)) - ∑ x_1 ∈ s, c x_1 * (R x_1 x * u x)
  rw [Finset.sum_comm]
lemma Adm.nonneg (h : Adm f) (hV : Pot V) (k : ∀ u, Test u → 0 ≤ Bf e V u u) : 0 ≤ Bf e V f f :=
  let ⟨_, hc, _, t, p⟩ := h.test; ge_of_tendsto' (p.form p hc hc e hV).2 fun n => k _ (t n)
lemma lip_xi (L : X →L[ℝ] Space) (h : ∀ᵐ x, ∃ y, Good y (L x)) : Lip (fun x => xi (L x)) ∧ Lip fun x => eta (L x) :=
  have a := Lip.rr L _ (h.mono fun _ ⟨_, g⟩ => g.pos badA); have b := Lip.rr L _ (h.mono fun _ ⟨_, g⟩ => g.pos badB)
  ⟨a.lin b 2⁻¹ 2⁻¹ fun x => by rw [xi]; ring, a.lin b 2⁻¹ (-2⁻¹) fun x => by rw [eta]; /-> ⊢ 2⁻¹ * rr (-ax 2) (L x) + -2⁻¹ * rr (ax 2) (L x) = (rr (-ax 2) (L x) - rr (ax 2) (L x)) / 2 -/ ring⟩
end

def p1 (n : ℕ) (t : ℝ) : ℝ := n * t ^ (n - 1)
def p2 (n : ℕ) (t : ℝ) : ℝ := n * p1 (n - 1) t
lemma p0_deriv (n t) : HasDerivAt (· ^ n) (p1 n t) t := hasDerivAt_pow n t
lemma p1_deriv (n t) : HasDerivAt (p1 n) (p2 n t) t := (hasDerivAt_pow (n - 1) t).const_mul _
lemma p1_eq (n) {t : ℝ} (h : t ≠ 0) : p1 n t = n * t ^ n / t := by rcases n with _ | n <;> simp [p1]; field_simp; /-> ⊢ t ^ n * t = t ^ (n + 1) -/ ring
lemma p2_eq (n) {t : ℝ} (h : t ≠ 0) : p2 n t = n * (n - 1) * t ^ n / t ^ 2 := by rcases n with _ | n <;> simp [p2, p1_eq _ h]; field_simp; /-> ⊢ ↑n * t ^ n * t = ↑n * t ^ (n + 1) -/ ring
@[fun_prop] lemma cont_p1 (n) : Continuous (p1 n) := by unfold p1; /-> ⊢ Continuous fun t => ↑n * t ^ (n - 1) -/ fun_prop
@[fun_prop] lemma cont_p2 (n) : Continuous (p2 n) := by unfold p2; fun_prop
def L0 (α : ℝ) (a b k : ℕ) (y x : Space) : ℝ :=
  (((xi x ^ 2 - 1) * (p2 a (xi x) - 2 * α * p1 a (xi x) + α ^ 2 * xi x ^ a) + 2 * xi x * (p1 a (xi x) - α * xi x ^ a)) * eta x ^ b +
    xi x ^ a * ((1 - eta x ^ 2) * p2 b (eta x) - 2 * eta x * p1 b (eta x))) * rr y x ^ k * rr y x +
  ((p1 a (xi x) - α * xi x ^ a) * eta x ^ b * Gx y x + xi x ^ a * p1 b (eta x) * Ge y x) * p1 k (rr y x) +
  DD x * xi x ^ a * eta x ^ b * (rr y x * p2 k (rr y x) + 2 * p1 k (rr y x))
def L1 (α : ℝ) (a b k : ℕ) (y x : Space) : ℝ :=
  (eta x * (xi x ^ 2 - 1) * (p1 a (xi x) - α * xi x ^ a) * eta x ^ b + xi x * (1 - eta x ^ 2) * xi x ^ a * p1 b (eta x)) * rr y x ^ k * rr y x +
  DD x * xi x ^ a * eta x ^ b * p1 k (rr y x) * (xi x * eta x - xi y * eta y)
lemma lap_mon (α : ℝ) (a b k : ℕ) {y : Space} (hy : y 1 ≠ 0) {H H' H'' : ℝ → ℝ} (d0 : ∀ t, HasDerivAt H (H' t) t) (d1 : ∀ t, HasDerivAt H' (H'' t) t) (c2 : Continuous H'') :
    WL (fun x => xi x ^ a * ee α (xi x) * eta x ^ b * rr y x ^ k * H (xi x * eta x)) fun x => ee α (xi x) *
      ((L0 α a b k y x * H (xi x * eta x) + 2 * L1 α a b k y x * H' (xi x * eta x)) / (DD x * rr y x) + xi x ^ a * eta x ^ b * rr y x ^ k * H'' (xi x * eta x)) := by
  have c0 := cont_of_deriv d0; have c1 := cont_of_deriv d1
  --> c0 : Continuous H;  c1 : Continuous H'
  let A := fun t => t ^ a * ee α t
  let A' := fun t => (p1 a t - α * t ^ a) * ee α t
  let A'' := fun t => (p2 a t - 2 * α * p1 a t + α ^ 2 * t ^ a) * ee α t
  have a0 (t) : HasDerivAt A (A' t) t := ((p0_deriv a t).fun_mul (ee_deriv α t)).congr_deriv (by simp only [A']; /-> t : ℝ  ⊢ p1 a t * ee α t + t ^ a * (-α * ee α t) = (p1 a t - α * t ^ a) * ee α t -/ ring)
  have a1 (t) : HasDerivAt A' (A'' t) t := (((p1_deriv a t).fun_sub ((p0_deriv a t).const_mul α)).fun_mul (ee_deriv α t)).congr_deriv (by simp only [A'']; /-> t : ℝ  ⊢ (p2 a t - α * p1 a t) * ee α t + (p1 a t - α * t ^ a) * (-α * ee α t) = (p2 a t - 2 * α * p1 a t + α ^ 2 * t ^ a) * ee α t -/ ring)
  let F := fun (A B C H : ℝ → ℝ) x => A (xi x) * B (eta x) * C (rr y x) * H (xi x * eta x)
  have D {A B C H A' B' C' H' : ℝ → ℝ} (a : ∀ t, HasDerivAt A (A' t) t) (b : ∀ t, HasDerivAt B (B' t) t) (c : ∀ t, HasDerivAt C (C' t) t) (d : ∀ t, HasDerivAt H (H' t) t)
      {x} (g : Good y x) : HasD y x (F A B C H) (F A' B C H x + eta x * F A B C H' x) (F A B' C H x + xi x * F A B C H' x) (F A B C' H x) :=
    ((((g.dxi.comp (a _)).mul (g.deta.comp (b _))).mul (g.dr.comp (c _))).mul ((g.dxi.mul g.deta).comp (d _))).congr
      (by simp only [F]; ring) (by simp only [F]; ring) (by simp only [F]; ring)
  have b0 := p0_deriv b; have k0 := p0_deriv k
  --> b0 : ∀ (t : ℝ), HasDerivAt (fun x => x ^ b) (p1 b t) t
  --> k0 : ∀ (t : ℝ), HasDerivAt (fun x => x ^ k) (p1 k t) t
  refine weak_lap hy (fun x g => D a0 b0 k0 d0 g)
    (f11 := fun x => F A'' (· ^ b) (· ^ k) H x + 2 * eta x * F A' (· ^ b) (· ^ k) H' x + eta x ^ 2 * F A (· ^ b) (· ^ k) H'' x)
    (f12 := fun x => F A' (p1 b) (· ^ k) H x + xi x * F A' (· ^ b) (· ^ k) H' x + eta x * F A (p1 b) (· ^ k) H' x + F A (· ^ b) (· ^ k) H' x + xi x * eta x * F A (· ^ b) (· ^ k) H'' x)
    (f13 := fun x => F A' (· ^ b) (p1 k) H x + eta x * F A (· ^ b) (p1 k) H' x)
    (f22 := fun x => F A (p2 b) (· ^ k) H x + 2 * xi x * F A (p1 b) (· ^ k) H' x + xi x ^ 2 * F A (· ^ b) (· ^ k) H'' x)
    (f23 := fun x => F A (p1 b) (p1 k) H x + xi x * F A (· ^ b) (p1 k) H' x) (f33 := F A (· ^ b) (p2 k) H)
    ⟨fun x g => ((D a1 b0 k0 d0 g).add (g.deta.mul (D a0 b0 k0 d1 g))).congr (by ring) (by ring) (by ring), ?_, ?_, ?_, ?_⟩
    ⟨fun x g => ((D a0 (p1_deriv b) k0 d0 g).add (g.dxi.mul (D a0 b0 k0 d1 g))).congr (by ring) (by ring) (by ring), ?_, ?_, ?_, ?_⟩
    ⟨fun x g => D a0 b0 (p1_deriv k) d0 g, ?_, ?_, ?_, ?_⟩ fun x g => ?_
  --> ⊢ Continuous fun x => F A' (fun x => x ^ b) (fun x => x ^ k) H x + eta x * F A (fun x => x ^ b) (fun x => x ^ k) H' x
  iterate 12 (simp only [F, A, A', A'']; fun_prop)
  --> x : Space;  g : Good y x  ⊢ (long)
  have := g.r; have := g.D
  --> this✝ : 0 < rr y x;  this : 0 < DD x  ⊢ (long)
  simp only [F, A, A', A'', L0, L1]; field_simp; simp only [DD, Gx, Ge]; ring

section
variable {α g μ : ℝ}
def SW : Full ≃L[ℝ] Full := (ContinuousLinearEquiv.prodComm ℝ Space Space).prodCongr (.refl ℝ ℝ)
@[simp] lemma SW_apply (y : Full) : SW y = ((y.1.2, y.1.1), y.2) := rfl
lemma SW_mp : MeasurePreserving SW := (Measure.measurePreserving_swap (μ := (volume : Measure Space)) (ν := volume)).prod (.id volume)
lemma HasInt.sw {f : Full → ℝ} {v} (h : HasInt f v) : HasInt (fun y => f (SW y)) v :=
  ⟨SW_mp.integrable_comp_of_integrable h.1, (SW_mp.integral_comp SW.toHomeomorph.measurableEmbedding f).trans h.2⟩
lemma Good.symm {x y} (h : Good y x) : Good x y := fun k => h (by linarith)
lemma ae_full : ∀ᵐ y : Full, Good y.1.2 y.1.1 := Measure.quasiMeasurePreserving_fst.ae ae_pair
def ss (g μ : ℝ) (y : Full) : ℝ := μ * (y.2 - g * (xi y.1.1 * eta y.1.1 + xi y.1.2 * eta y.1.2))
lemma ss_eq (g μ y) : ss g μ y = μ * qL g y := by simp only [ss, qL_apply, ZZ, z_eq]
lemma ss_sw (g μ) (y : Full) : ss g μ ((y.1.2, y.1.1), y.2) = ss g μ y := by simp only [ss, add_comm]
lemma slow_ss (g μ) : Slow fun y => ss g μ y := by simp only [ss_eq, qL_apply]; /-> ⊢ Slow fun y => μ * (y.2 - g * ZZ y.1) -/ exact (Slow.const μ).mul (slow_q g)
lemma mon_sw (α a b c d k) (x : Pair) : mon α a b c d k (x.2, x.1) = mon α c d a b k x := by simp only [mon, rr_comm x.1]; /-> ⊢ xi x.2 ^ a * eta x.2 ^ b * xi x.1 ^ c * eta x.1 ^ d * rr x.2 x.1 ^ k * (ee α (xi x.2) * ee α (xi x.1)) = xi x.1 ^ c * eta x.1 ^ d * xi x.2 ^ a * eta x.2 ^ b * rr x.2 x.1 ^ k * (ee α (xi x.1) * ee α (xi x.2)) -/ ring
def bas (g μ α : ℝ) (a b c d k n : ℕ) (y : Full) : ℝ := mon α a b c d k y.1 * hh n (ss g μ y)
lemma envelope (hα : 0 < α) (hμ : 0 < μ) (g n) : Dec (fun y : Full => ee α (xi y.1.1) * ee α (xi y.1.2) * hh n (ss g μ y)) ∧
    ∀ a b c d k, Adm (bas g μ α a b c d k n) := by
  let P1 : Full →L[ℝ] Space := (ContinuousLinearMap.fst ℝ _ _).comp (.fst ℝ _ _)
  let P2 : Full →L[ℝ] Space := (ContinuousLinearMap.snd ℝ _ _).comp (.fst ℝ _ _)
  have l1 : Lip (fun y : Full => xi y.1.1) ∧ Lip fun y : Full => eta y.1.1 := lip_xi P1 (ae_full.mono fun _ g => ⟨_, g⟩)
  have l2 : Lip (fun y : Full => xi y.1.2) ∧ Lip fun y : Full => eta y.1.2 := lip_xi P2 (ae_full.mono fun _ g => ⟨_, g.symm⟩)
  have e (y) : rr 0 ((P1 - P2) y) = rr y.1.2 y.1.1 := by simp [rr, P1, P2]
  have l3 := Lip.rr (P1 - P2) 0 (ae_full.mono fun y g => e y ▸ g.r)
  --> l3 : Lip fun x => rr 0 ((P1 - P2) x)
  simp only [e] at l3
  --> l3 : Lip fun x => rr x.1.2 x.1.1
  have s := slow_ss g μ
  --> s : Slow fun y => ss g μ y
  have D : Dec fun y : Full => exp (-α * (xi y.1.1 + xi y.1.2) + -ss g μ y ^ 2 / 2) := by
    obtain ⟨c, c0, hc⟩ := exists_pos_mul_lt hα (1 + |g|)
    --> c : ℝ;  c0 : 0 < c;  hc : (1 + |g|) * c < α
    refine .of_exp (by have := s.1; fun_prop) c0 ((c / μ) ^ 2 / 2) fun y => ?_
    --> y : Full  ⊢ -α * (xi y.1.1 + xi y.1.2) + -ss g μ y ^ 2 / 2 ≤ (c / μ) ^ 2 / 2 - c * ‖y‖
    have a := xi_pos y.1.1; have b := xi_pos y.1.2
    --> a : 0 < xi y.1.1;  b : 0 < xi y.1.2
    have z : |ZZ y.1| ≤ xi y.1.1 + xi y.1.2 := (abs_add_le _ _).trans (add_le_add ((PiLp.norm_apply_le y.1.1 2).trans (norm_le_xi _)) ((PiLp.norm_apply_le y.1.2 2).trans (norm_le_xi _)))
    have q : |y.2| ≤ |qL g y| + |g| * (xi y.1.1 + xi y.1.2) := by grw [← z, ← abs_mul, ← abs_add_le, qL_apply, sub_add_cancel]
    have n : ‖y‖ ≤ xi y.1.1 + xi y.1.2 + |y.2| := max_le (max_le (by linarith [norm_le_xi y.1.1, abs_nonneg y.2]) (by linarith [norm_le_xi y.1.2, abs_nonneg y.2]))
      (by rw [norm_eq_abs]; /-> ⊢ |y.2| ≤ xi y.1.1 + xi y.1.2 + |y.2| -/ linarith)
    have t : (μ * |qL g y| - c / μ) ^ 2 = ss g μ y ^ 2 - 2 * c * |qL g y| + (c / μ) ^ 2 := by rw [ss_eq, mul_pow, ← sq_abs (qL g y)]; field_simp; /-> ⊢ (μ ^ 2 * |(qL g) y| - c) ^ 2 = μ ^ 2 * |(qL g) y| * (μ ^ 2 * |(qL g) y| - c * 2) + c ^ 2 -/ ring
    linarith [sq_nonneg (μ * |qL g y| - c / μ), mul_le_mul_of_nonneg_left (add_le_add n q) c0.le, mul_lt_mul_of_pos_right hc (add_pos a b)]
  have A := (((l1.1.lin l2.1 1 1 fun _ => rfl).lin (Lip.sq (qL g)) (-α) (-μ ^ 2 / 2) fun y => by rw [ss_eq]; ring).exp D)
  --> A : Adm fun x => rexp (-α * (xi x.1.1 + xi x.1.2) + -ss g μ x ^ 2 / 2)
  have ms : Mild fun y => 2 * ss g μ y := ((Lip.clm (qL g)).lin (Lip.clm (qL g)) μ μ fun y => by rw [ss_eq]; ring).mild (by slow)
  have q (y : Full) : exp (2 * α) * exp (-α * (xi y.1.1 + xi y.1.2) + -ss g μ y ^ 2 / 2) = ee α (xi y.1.1) * ee α (xi y.1.2) * exp (-ss g μ y ^ 2 / 2) := by
    simp only [ee, ← exp_add]; /-> ⊢ rexp (2 * α + …) = rexp (-α * (xi y.1.1 - 1) + -α * (xi y.1.2 - 1) + -ss g μ y ^ 2 / 2) -/ ring_nf
  have := hh_ind (ss g μ) (fun f => Dec (fun y => ee α (xi y.1.1) * ee α (xi y.1.2) * f y) ∧ Adm fun y => ee α (xi y.1.1) * ee α (xi y.1.2) * f y)
    ⟨((Slow.const _).dec D).congr q, ((Mild.const _).adm A).congr q⟩ (fun _ _ c a b =>
      ⟨((((Slow.const 2).mul s).dec a.1).add ((Slow.const c).dec b.1)).congr fun y => by ring, ((ms.adm a.2).add ((Mild.const c).adm b.2)).congr fun y => by ring⟩) n
  --> this : (Dec fun y => ee α (xi y.1.1) * ee α (xi y.1.2) * (fun x => hh n (ss g μ x)) y) ∧ Adm fun y => ee α (xi y.1.1) * ee α (xi y.1.2) * (fun x => hh n (ss g μ x)) y
  exact ⟨this.1, fun a b c d k => (((((((l1.1.mild slow_xi.fst.fst).pow a).mul ((l1.2.mild slow_eta.fst.fst).pow b)).mul ((l2.1.mild slow_xi.snd.fst).pow c)).mul
    ((l2.2.mild slow_eta.snd.fst).pow d)).mul ((l3.mild slow_r12.fst).pow k)).adm this.2).congr fun y => by simp only [bas, mon]; /-> a b c d k : ℕ;  y : Full  ⊢ xi y.1.1 ^ a * eta y.1.1 ^ b * xi y.1.2 ^ c * eta y.1.2 ^ d * rr y.1.2 y.1.1 ^ k * (ee α (xi y.1.1) * ee α (xi y.1.2) * hh n (ss g μ y)) = xi y.1.1 ^ a * eta y.1.1 ^ b * xi y.1.2 ^ c * eta y.1.2 ^ d * rr y.1.2 y.1.1 ^ k * (ee α (xi y.1.1) * ee α (xi y.1.2)) * hh n (ss g μ y) -/ ring⟩
lemma bas_diff (g μ α a b c d k n) {y : Full} (h : Good y.1.2 y.1.1) : DifferentiableAt ℝ (bas g μ α a b c d k n) y := by
  have := h.dxi.differentiableAt; have := h.deta.differentiableAt; have := h.symm.dxi.differentiableAt; have := h.symm.deta.differentiableAt
  --> this✝² : DifferentiableAt ℝ xi y.1.1;  this✝¹ : DifferentiableAt ℝ eta y.1.1
  --> this✝ : DifferentiableAt ℝ xi y.1.2;  this : DifferentiableAt ℝ eta y.1.2
  have : Differentiable ℝ (hh n) := fun s => (hh_deriv n s).1.differentiableAt
  have r : DifferentiableAt ℝ (fun y : Full => rr y.1.2 y.1.1) y := .norm ℝ (by fun_prop) (norm_pos_iff.1 h.r)
  unfold bas mon ss ee
  --> ⊢ DifferentiableAt ℝ (fun y => xi y.1.1 ^ a * eta y.1.1 ^ b * xi y.1.2 ^ c * eta y.1.2 ^ d * rr y.1.2 y.1.1 ^ k * (rexp (-α * (xi y.1.1 - 1)) * rexp (-α * (xi y.1.2 - 1))) * hh n (μ * (y.2 - g * (xi y.1.1 * eta y.1.1 + xi y.1.2 * eta y.1.2)))) y
  exact ((DifferentiableAt.fun_mul (by fun_prop) (r.fun_pow k)).fun_mul (by fun_prop)).fun_mul (by fun_prop)
def lap1 (g μ α : ℝ) (a b c d k n : ℕ) (y : Full) : ℝ := xi y.1.2 ^ c * eta y.1.2 ^ d * (ee α (xi y.1.1) * ee α (xi y.1.2)) *
  (L0 α a b k y.1.2 y.1.1 * hh n (ss g μ y) - 2 * μ * g * L1 α a b k y.1.2 y.1.1 * hd n (ss g μ y)) / (DD y.1.1 * rr y.1.2 y.1.1) +
  (μ * g) ^ 2 * (ss g μ y ^ 2 - 2 * n - 1) * bas g μ α a b c d k n y
lemma dec_bas (hα : 0 < α) (hμ : 0 < μ) (g a b c d k n) : Dec (bas g μ α a b c d k n) :=
  ((show Slow fun x : Pair => xi x.1 ^ a * eta x.1 ^ b * xi x.2 ^ c * eta x.2 ^ d * rr x.2 x.1 ^ k by slow).fst.dec (envelope hα hμ g n).1).congr fun y => by simp only [bas, mon]; /-> ⊢ xi y.1.1 ^ a * eta y.1.1 ^ b * xi y.1.2 ^ c * eta y.1.2 ^ d * rr y.1.2 y.1.1 ^ k * (ee α (xi y.1.1) * ee α (xi y.1.2) * hh n (ss g μ y)) = xi y.1.1 ^ a * eta y.1.1 ^ b * xi y.1.2 ^ c * eta y.1.2 ^ d * rr y.1.2 y.1.1 ^ k * (ee α (xi y.1.1) * ee α (xi y.1.2)) * hh n (ss g μ y) -/ ring
lemma green1 (hα : 0 < α) (hμ : 0 < μ) (g a b c d k n) : Green (fun i => (((ax i, 0), 0) : Full)) (fun _ => 0) (bas g μ α a b c d k n) fun y => -lap1 g μ α a b c d k n y := by
  have A := (envelope hα hμ g n).2 a b c d k; have s := slow_ss g μ
  --> A : Adm (bas g μ α a b c d k n);  s : Slow fun y => ss g μ y
  have I : Integrable (lap1 g μ α a b c d k n) := by
    have s0 : Slow fun x : Pair => xi x.2 ^ c * eta x.2 ^ d * DD x.2 ^ 2 * L0 α a b k x.2 x.1 := by simp only [L0, p2, p1, Gx, Ge]; slow
    have s1 : Slow fun x : Pair => xi x.2 ^ c * eta x.2 ^ d * DD x.2 ^ 2 * (2 * μ * g) * L1 α a b k x.2 x.1 := by simp only [L1, p1]; /-> ⊢ Slow fun x => … * ((eta x.1 * (xi x.1 ^ 2 - 1) * (↑a * xi x.1 ^ (a - 1) - α * xi x.1 ^ a) * eta x.1 ^ b + xi x.1 * (1 - eta x.1 ^ 2) * xi x.1 ^ a * (↑b * eta x.1 ^ (b - 1))) * rr x.2 x.1 ^ k * rr x.2 x.1 + DD x.1 * xi x.1 ^ a * eta x.1 ^ b * (↑k * rr x.2 x.1 ^ (k - 1)) * (xi x.1 * eta x.1 - xi x.2 * eta x.2)) -/ slow
    refine ((pot_wt.fst.2 (((s0.fst.sub (s1.fst.mul s)).dec (envelope hα hμ g n).1).add (s1.fst.dec (envelope hα hμ g (n + 1)).1))).add
      ((show Slow fun y => (μ * g) ^ 2 * (ss g μ y ^ 2 - 2 * n - 1) by slow).dec (dec_bas hα hμ g a b c d k n)).int).congr (ae_full.mono fun y h => ?_)
    --> y : Full;  h : Good y.1.2 y.1.1  ⊢ (long)
    have := h.symm.D; have := h.D; have := h.r
    --> this✝¹ : 0 < DD y.1.2;  this✝ : 0 < DD y.1.1;  this : 0 < rr y.1.2 y.1.1  ⊢ (long)
    simp only [Pi.add_apply, lap1, wt, hd]; field_simp; ring
  refine ⟨A, I.neg, fun u t => (and_iff_left_of_imp fun i => ?_).2 ((A.form t.adm _ (Slow.const 0).pot).sub (t.pair I.neg)).1⟩
  --> u : Pair × ℝ → ℝ;  t : Test u
  --> i : Integrable (fun x => dens (fun i => ((ax i, 0), 0)) (fun x => 0) (bas g μ α a b c d k n) u x - -lap1 g μ α a b c d k n x * u x) volume
  --> ⊢ ∫ (x : Pair × ℝ), (fun x => dens (fun i => ((ax i, 0), 0)) (fun x => 0) (bas g μ α a b c d k n) u x - -lap1 g μ α a b c d k n x * u x) x = 0
  refine (integral_prod_symm _ i).trans (integral_eq_zero_of_ae (i.prod_left_ae.mono fun q j => (integral_prod_symm _ j).trans (integral_eq_zero_of_ae (ae_off.mono fun y hy => ?_))))
  --> q : ℝ
  --> j : Integrable (fun x => dens (fun i => ((ax i, 0), 0)) (fun x => 0) (bas g μ α a b c d k n) u (x, q) - -lap1 g μ α a b c d k n (x, q) * u (x, q)) volume
  --> y : Space;  hy : y.ofLp 1 ≠ 0
  --> ⊢ (fun y => ∫ (x : Space), dens (fun i => ((ax i, 0), 0)) (fun x => 0) (bas g μ α a b c d k n) u ((x, y), q) - -lap1 g μ α a b c d k n ((x, y), q) * u ((x, y), q)) y = 0 y
  let K := xi y ^ c * eta y ^ d * ee α (xi y)
  have D (z : ℝ) := ((((hasDerivAt_id' z).add_const (xi y * eta y)).const_mul g).const_sub q).const_mul μ
  --> D : ∀ (z : ℝ), HasDerivAt (fun y_1 => μ * (q - g * (y_1 + xi y * eta y))) (μ * -(g * 1)) z
  have W := lap_mon α a b k hy (H := fun z => K * hh n (μ * (q - g * (z + xi y * eta y)))) (H' := fun z => -μ * g * K * hd n (μ * (q - g * (z + xi y * eta y))))
    (fun z => (((hh_deriv n _).1.comp z (D z)).const_mul K).congr_deriv (by ring)) (fun z => ((hh_deriv n _).2.comp z (D z)).const_mul _) (by fun_prop)
  rw [show (fun x => xi x ^ a * ee α (xi x) * eta x ^ b * rr y x ^ k * (K * hh n (μ * (q - g * (xi x * eta x + xi y * eta y))))) =
    fun x => bas g μ α a b c d k n ((x, y), q) from funext fun x => by simp only [bas, mon, ss, K]; ring] at W
  refine ((W _ ((t.slice q).slice y)).ae ((ae_good hy).mono fun x h => ?_) rfl).2
  --> x : Space;  h : Good y x  ⊢ (long)
  have S {f : Full → ℝ} (d : DifferentiableAt ℝ f ((x, y), q)) (v) : fderiv ℝ (fun x => f ((x, y), q)) x v = fderiv ℝ f ((x, y), q) ((v, 0), 0) :=
    (fderiv_slice (u := fun p => f (p, q)) (d.comp (x, y) (by fun_prop)) v).trans (fderiv_slice d _)
  simp only [dens, S (t.diff _), S (bas_diff g μ α a b c d k n (y := ((x, y), q)) h)]
  simp only [lap1, bas, mon, ss, K]; ring
lemma green (hα : 0 < α) (hμ : 0 < μ) {Ω} (hΩ : 0 ≤ Ω) {V} (hV : Pot V) (g a b c d k n) : Green (eY Ω) V (bas g μ α a b c d k n) fun y =>
    -lap1 g μ α a b c d k n y + -lap1 g μ α c d a b k n (SW y) + (V y - Ω * μ ^ 2 * (ss g μ y ^ 2 - 2 * n - 1)) * bas g μ α a b c d k n y := by
  have G1 := green1 hα hμ g a b c d k n; have G2 := green1 hα hμ g c d a b k n; have s := slow_ss g μ
  --> G1 : Green (fun i => ((ax i, 0), 0)) (fun x => 0) (bas g μ α a b c d k n) fun y => -lap1 g μ α a b c d k n y
  --> G2 : Green (fun i => ((ax i, 0), 0)) (fun x => 0) (bas g μ α c d a b k n) fun y => -lap1 g μ α c d a b k n y
  --> s : Slow fun y => ss g μ y
  refine ⟨G1.1, (G1.2.add (hasInt G2.2).sw.1).add ((hV.sub (Slow.pot (by slow))).2 (dec_bas hα hμ g a b c d k n)), fun u t => ?_⟩
  --> u : Full → ℝ;  t : Test u
  --> ⊢ HasInt (fun x => dens (eY Ω) V (bas g μ α a b c d k n) u x - (-lap1 g μ α a b c d k n x + -lap1 g μ α c d a b k n (SW x) + (V x - Ω * μ ^ 2 * (ss g μ x ^ 2 - 2 * ↑n - 1)) * bas g μ α a b c d k n x) * u x) 0 volume
  have Q : HasInt (dens (fun _ : Unit => ((0, 1) : Full)) (fun y => μ ^ 2 * (ss g μ y ^ 2 - 2 * n - 1)) (bas g μ α a b c d k n) u) 0 := by
    refine (and_iff_left_of_imp fun i => (integral_prod _ i).trans (integral_eq_zero_of_ae ?_)).2 (G1.1.form t.adm _ (Slow.pot (by slow))).1
    --> i : Integrable (dens (fun x => (0, 1)) (fun y => μ ^ 2 * (ss g μ y ^ 2 - 2 * ↑n - 1)) (bas g μ α a b c d k n) u) (volume.prod volume)
    --> ⊢ (fun x => ∫ (y : ℝ), dens (fun x => (0, 1)) … (bas g μ α a b c d k n) u (x, y)) =ᵐ[volume] 0
    filter_upwards [i.prod_right_ae, ae_pair] with x j h
    --> x : Pair
    --> j : Integrable (fun y => dens (fun x => (0, 1)) (fun y => μ ^ 2 * (ss g μ y ^ 2 - 2 * ↑n - 1)) (bas g μ α a b c d k n) u (x, y)) volume
    --> h : Good x.2 x.1
    --> ⊢ ∫ (y : ℝ), dens (fun x => (0, 1)) (fun y => μ ^ 2 * (ss g μ y ^ 2 - 2 * ↑n - 1)) (bas g μ α a b c d k n) u (x, y) = 0 x
    have D (q) : HasDerivAt (fun q => ss g μ (x, q)) (μ * 1) q := ((hasDerivAt_id' q).sub_const (g * (xi x.1 * eta x.1 + xi x.2 * eta x.2))).const_mul μ
    have S {f : Full → ℝ} {q} (d : DifferentiableAt ℝ f (x, q)) : HasDerivAt (fun q => f (x, q)) (fderiv ℝ f (x, q) (0, 1)) q :=
      d.hasFDerivAt.comp_hasDerivAt q ((hasDerivAt_const q x).prodMk (hasDerivAt_id' q))
    have T (q) := (((hh_deriv n _).2.comp q (D q)).const_mul (mon α a b c d k x * μ)).fun_mul (S (t.diff (x, q)))
    --> T : ∀ (q : ℝ), HasDerivAt (fun i => mon α a b c d k x * μ * (hd n ∘ fun q => ss g μ (x, q)) i * u (x, i)) (mon α a b c d k x * μ * ((ss g μ (x, q) ^ 2 - 2 * ↑n - 1) * hh n (ss g μ (x, q)) * (μ * 1)) * u (x, q) + mon α a b c d k x * μ * (hd n ∘ fun q => ss g μ (x, q)) q * (fderiv ℝ u (x, q)) (0, 1)) q
    refine integral_eq_zero_of_hasDerivAt_of_integrable (fun q => (T q).congr_deriv ?_) j
      ((cont_of_deriv T).integrable_of_hasCompactSupport ((t.swap.slice x).2.mono fun q m => right_ne_zero_of_mul m))
    --> q : ℝ
    --> ⊢ mon α a b c d k x * μ * ((ss g μ (x, q) ^ 2 - 2 * ↑n - 1) * hh n (ss g μ (x, q)) * (μ * 1)) * u (x, q) + mon α a b c d k x * μ * (hd n ∘ fun q => ss g μ (x, q)) q * (fderiv ℝ u (x, q)) (0, 1) = dens (fun x => (0, 1)) … (bas g μ α a b c d k n) u (x, q)
    simp only [dens, (S (bas_diff g μ α a b c d k n (y := (x, q)) h)).unique (((hh_deriv n _).1.comp q (D q)).const_mul (mon α a b c d k x))]
    --> ⊢ … = ∑ x_1, mon α a b c d k x * (hd n (ss g μ (x, q)) * (μ * 1)) * (fderiv ℝ u (x, q)) (0, 1) + μ ^ 2 * (ss g μ (x, q) ^ 2 - 2 * ↑n - 1) * (bas g μ α a b c d k n (x, q) * u (x, q))
    simp [bas]; /-> ⊢ mon α a b c d k x * μ * (… * μ) * u (x, q) + mon α a b c d k x * μ * hd n (ss g μ (x, q)) * (fderiv ℝ u (x, q)) (0, 1) = mon α a b c d k x * (hd n (ss g μ (x, q)) * μ) * (fderiv ℝ u (x, q)) (0, 1) + … * (mon α a b c d k x * hh n (ss g μ (x, q)) * u (x, q)) -/ ring
  --> Q : HasInt (dens (fun x => (0, 1)) (fun y => μ ^ 2 * (ss g μ y ^ 2 - 2 * ↑n - 1)) (bas g μ α a b c d k n) u) 0 volume
  refine (((G1.3 u t).add (G2.3 (u ∘ SW) ⟨t.1.comp SW.contDiff, t.2.comp_homeomorph SW.toHomeomorph⟩).sw).add (Q.mul Ω)).congr (fun y => ?_) (by simp)
  --> y : Pair × ℝ  ⊢ (long)
  rw [dens_Y hΩ, show bas g μ α c d a b k n = bas g μ α a b c d k n ∘ SW from funext fun y => by simp [bas, mon_sw, ss_sw]]
  simp [dens, SW.comp_right_fderiv, e2]; ring

/-- Different photon numbers are orthogonal. -/
lemma channels (hμ : 0 < μ) (g : ℝ) : ∃ c > 0, ∀ (N : ℕ) (F : ℕ → ℕ → Pair → ℝ) (v : ℕ → ℝ), (∀ n < N, ∀ m < N, Integrable (F n m)) → (∀ n < N, ∫ x, F n n x = v n) →
    HasInt (fun y : Full => ∑ n ∈ Finset.range N, ∑ m ∈ Finset.range N, F n m y.1 * (hh n (ss g μ y) * hh m (ss g μ y)))
      (c * ∑ n ∈ Finset.range N, 2 ^ n * n.factorial * v n) := by
  obtain ⟨c, c0, H⟩ := hh_orth
  --> c : ℝ;  c0 : c > 0
  --> H : ∀ (n m : ℕ), HasInt (fun s => hh n s * hh m s) (if n = m then c * (2 ^ n * ↑n.factorial) else 0) volume
  refine ⟨μ⁻¹ * c, by positivity, fun N F v i e => ?_⟩
  --> N : ℕ;  F : ℕ → ℕ → Pair → ℝ;  v : ℕ → ℝ;  i : ∀ n < N, ∀ m < N, Integrable (F n m) volume
  --> e : ∀ n < N, ∫ (x : Pair), F n n x = v n  ⊢ HasInt … (μ⁻¹ * c * …) volume
  have mp : MeasurePreserving fun y : Full => (y.1, y.2 - g * ZZ y.1) := (MeasurePreserving.id volume).skew_product (g := fun x q => q - g * ZZ x)
    (slow_q g).1.measurable (.of_forall fun x => (measurePreserving_sub_right volume _).map_eq)
  have K (n) (a : n ∈ Finset.range N) (m) (b : m ∈ Finset.range N) : HasInt (fun y : Full => F n m y.1 * (hh n (ss g μ y) * hh m (ss g μ y)))
      ((∫ x, F n m x) * (μ⁻¹ * if n = m then c * (2 ^ n * n.factorial) else 0)) := by
    have := (hasInt (i n (by simpa using a) m (by simpa using b))).prod ⟨(H n m).1.comp_mul_left' hμ.ne', Measure.integral_comp_mul_left (fun s => hh n s * hh m s) μ⟩
    --> this : HasInt (fun p => F n m p.1 * (hh n (μ * p.2) * hh m (μ * p.2))) ((∫ (x : Pair), F n m x ∂volume) * |μ⁻¹| • ∫ (y : ℝ), hh n y * hh m y) volume
    simp only [ss_eq]
    --> ⊢ HasInt (fun y => F n m y.1 * (hh n (μ * (qL g) y) * hh m (μ * (qL g) y))) … volume
    refine ⟨mp.integrable_comp_of_integrable this.1, ((integral_map mp.measurable.aemeasurable (mp.map_eq.symm ▸ this.1.1)).symm.trans ?_ :)⟩
    --> ⊢ ∫ (y : Pair × ℝ), F n m y.1 * (hh n (μ * y.2) * hh m (μ * y.2)) ∂Measure.map (fun y => (y.1, y.2 - g * ZZ y.1)) volume = (∫ (x : Pair), F n m x) * …
    rw [mp.map_eq, this.2, (H n m).2, abs_of_pos (inv_pos.2 hμ)]; /-> ⊢ ((∫ (x : Pair), F n m x ∂volume) * μ⁻¹ • …) = (∫ (x : Pair), F n m x) * (μ⁻¹ * if n = m then c * (2 ^ n * ↑n.factorial) else 0) -/ rfl
  refine (HasInt.sum _ fun n a => .sum _ (K n a)).congr (fun _ => rfl) ?_
  --> ⊢ ∑ i ∈ Finset.range N, ∑ i_1 ∈ Finset.range N, (∫ (x : Pair), F i i_1 x) * (μ⁻¹ * if i = i_1 then c * (2 ^ i * ↑i.factorial) else 0) = μ⁻¹ * c * …
  rw [Finset.mul_sum]
  --> ⊢ … = ∑ i ∈ Finset.range N, μ⁻¹ * c * (2 ^ i * ↑i.factorial * v i)
  refine Finset.sum_congr rfl fun n a => ?_
  --> n : ℕ;  a : n ∈ Finset.range N
  --> ⊢ ∑ i ∈ Finset.range N, (∫ (x : Pair), F n i x) * (μ⁻¹ * if n = i then c * (2 ^ n * ↑n.factorial) else 0) = μ⁻¹ * c * (2 ^ n * ↑n.factorial * v n)
  simp [Finset.mem_range.1 a, e]; /-> ⊢ v n * (μ⁻¹ * (c * (2 ^ n * ↑n.factorial))) = μ⁻¹ * c * (2 ^ n * ↑n.factorial * v n) -/ ring
end

/-! The claim in units of half the bond. -/
def Low (R J Ω g ε : ℝ) : Prop := ∀ u, Test u → 0 ≤ Bf (eY Ω) (VY R J Ω g ε) u u
lemma claim_iff (E : ℝ) : Claim E ↔ Low bond bond (bond ^ 2 / 4 * frequency) (coupling * bond / 2 / √frequency) (bond ^ 2 / 2 * (E - 1 / bond)) := by
  have hb : 0 < bond := by norm_num [bond]
  have hf : 0 < frequency := by norm_num [frequency]
  have hs := sqrt_pos.2 hf; have h2 := half_pos hb
  --> hs : 0 < √frequency;  h2 : 0 < bond / 2
  let L : Full ≃L[ℝ] (Fin 2 → Space) × ℝ := (((LinearEquiv.smulOfNeZero ℝ Pair _ h2.ne').trans (LinearEquiv.finTwoArrow ℝ Space).symm).prodCongr
    (LinearEquiv.smulOfNeZero ℝ ℝ _ (inv_ne_zero hs.ne'))).toContinuousLinearEquiv
  have eL (y : Full) : L y = (![(bond / 2) • y.1.1, (bond / 2) • y.1.2], (√frequency)⁻¹ * y.2) := rfl
  clear_value L
  obtain ⟨c, c0, hc⟩ : ∃ c > 0, ∀ f : (Fin 2 → Space) × ℝ → ℝ, ∫ y, f y = c * ∫ y, f (L y) := by
    have : (volume : Measure ((Fin 2 → Space) × ℝ)).IsAddHaarMeasure := prodHaar
    have : (volume : Measure Full).IsAddHaarMeasure := prodHaar
    refine ⟨Measure.addHaarScalarFactor volume (volume.map L), Measure.addHaarScalarFactor_pos_of_isAddHaarMeasure _ _, fun f => ?_⟩
    --> f : (Fin 2 → Space) × ℝ → ℝ
    --> ⊢ ∫ (y : (Fin 2 → Space) × ℝ), f y = ↑(volume.addHaarScalarFactor (Measure.map (⇑L) volume)) * ∫ (y : Full), f (L y)
    conv_lhs => rw [Measure.isAddLeftInvariant_eq_smul volume (volume.map L)]
    --> ⊢ ∫ (y : (Fin 2 → Space) × ℝ), f y ∂volume.addHaarScalarFactor (Measure.map (⇑L) volume) • Measure.map (⇑L) volume = …
    rw [integral_smul_nnreal_measure, ← show ∫ y, f y ∂volume.map L = ∫ y, f (L y) from L.toHomeomorph.measurableEmbedding.integral_map f]; /-> ⊢ … • ∫ (x : (Fin 2 → Space) × ℝ), f x ∂Measure.map (⇑L) volume = … * ∫ (y : (Fin 2 → Space) × ℝ), f y ∂Measure.map (⇑L) volume -/ rfl
  have key (ψ) (t : Test (ψ ∘ L)) : (E + frequency / 2) * ∫ y, ψ y ^ 2 ≤ ∫ y, (kinetic ψ y + (potential y.1 + mode y.1 y.2) * ψ y ^ 2) ↔
      0 ≤ Bf (eY (bond ^ 2 / 4 * frequency)) (VY bond bond (bond ^ 2 / 4 * frequency) (coupling * bond / 2 / √frequency) (bond ^ 2 / 2 * (E - 1 / bond))) (ψ ∘ L) (ψ ∘ L) := by
    have N : HasInt (fun y => ψ (L y) ^ 2) _ := (ip_int t.lp t.lp).congr (fun y => (sq _).symm) rfl
    --> N : HasInt (fun y => ψ (L y) ^ 2) (ip (ψ ∘ ⇑L) (ψ ∘ ⇑L)) volume
    have B := t.adm.form t.adm (eY (bond ^ 2 / 4 * frequency)) (pot_VY bond bond (bond ^ 2 / 4 * frequency) (coupling * bond / 2 / √frequency) (bond ^ 2 / 2 * (E - 1 / bond)))
    --> B : HasInt (dens (eY (bond ^ 2 / 4 * frequency)) (VY bond bond (bond ^ 2 / 4 * frequency) (coupling * bond / 2 / √frequency) (bond ^ 2 / 2 * (E - 1 / bond))) (ψ ∘ ⇑L) (ψ ∘ ⇑L)) (Bf (eY (bond ^ 2 / 4 * frequency)) (VY bond bond (bond ^ 2 / 4 * frequency) (coupling * bond / 2 / √frequency) (bond ^ 2 / 2 * (E - 1 / bond))) (ψ ∘ ⇑L) (ψ ∘ ⇑L)) volume
    rw [hc, hc fun y => _ + _, N.2, (((B.mul (2 / bond ^ 2)).add (N.mul (E + frequency / 2))).congr (g := fun y => kinetic ψ (L y) + _) (fun y => ?_) rfl).2,
      mul_left_comm, mul_le_mul_iff_right₀ c0, le_add_iff_nonneg_left, mul_nonneg_iff_of_pos_left (by positivity)]
    --> y : Full
    --> ⊢ 2 / bond ^ 2 * dens (eY (bond ^ 2 / 4 * frequency)) … (ψ ∘ ⇑L) (ψ ∘ ⇑L) y + (E + frequency / 2) * ψ (L y) ^ 2 = kinetic ψ (L y) + (potential (L y).1 + mode (L y).1 (L y).2) * ψ (L y) ^ 2
    have k0 (k) : L ((ax k, 0), 0) = (bond / 2) • ((Pi.single 0 (EuclideanSpace.single k 1), 0) : (Fin 2 → Space) × ℝ) := by
      rw [eL]; refine Prod.ext (funext fun i => ?_) (by simp); /-> i : Fin (Nat.succ 0).succ  ⊢ (![(bond / 2) • ((ax k, 0), 0).1.1, (bond / 2) • ((ax k, 0), 0).1.2], (√frequency)⁻¹ * ((ax k, 0), 0).2).1 i = ((bond / 2) • …).1 i -/ fin_cases i <;> simp [ax]
    have k1 (k) : L ((0, ax k), 0) = (bond / 2) • ((Pi.single 1 (EuclideanSpace.single k 1), 0) : (Fin 2 → Space) × ℝ) := by
      rw [eL]; refine Prod.ext (funext fun i => ?_) (by simp); /-> i : Fin (Nat.succ 0).succ  ⊢ (![(bond / 2) • ((0, ax k), 0).1.1, (bond / 2) • ((0, ax k), 0).1.2], (√frequency)⁻¹ * ((0, ax k), 0).2).1 i = ((bond / 2) • …).1 i -/ fin_cases i <;> simp [ax]
    have k2 : L (0, 1) = (√frequency)⁻¹ • ((0, 1) : (Fin 2 → Space) × ℝ) := by
      rw [eL]; refine Prod.ext (funext fun i => ?_) (by simp); /-> i : Fin (Nat.succ 0).succ  ⊢ (![(bond / 2) • (0, 1).1.1, (bond / 2) • (0, 1).1.2], (√frequency)⁻¹ * (0, 1).2).1 i = ((√frequency)⁻¹ • (0, 1)).1 i -/ fin_cases i <;> simp
    have pr : proton = (bond / 2) • ax 2 := by ext k; /-> k : Fin 3  ⊢ proton.ofLp k = ((bond / 2) • ax 2).ofLp k -/ fin_cases k <;> simp [proton, ax]
    have P : potential (L y).1 = 1 / bond + 2 / bond ^ 2 * V2 bond bond 0 y.1 := by
      simp only [eL, potential, Fin.sum_univ_two, show Finset.Iio (0 : Fin 2) = ∅ from rfl, show Finset.Iio (1 : Fin 2) = {0} from rfl, Finset.sum_empty, Finset.sum_singleton,
        Matrix.cons_val_zero, Matrix.cons_val_one, pr, ← smul_sub, ← smul_add, norm_smul, norm_of_nonneg h2.le, V2, VN, VC, rr, sub_neg_eq_add, norm_sub_rev y.1.2 y.1.1]
      --> ⊢ 1 / bond + (0 - 1 / (bond / 2 * ‖y.1.1 - ax 2‖) - 1 / (bond / 2 * ‖y.1.1 + ax 2‖) + (1 / (bond / 2 * ‖y.1.1 - y.1.2‖) - 1 / (bond / 2 * ‖y.1.2 - ax 2‖) - 1 / (bond / 2 * ‖y.1.2 + ax 2‖))) = 1 / bond + 2 / bond ^ 2 * (-bond * (‖y.1.1 + ax 2‖⁻¹ + ‖y.1.1 - ax 2‖⁻¹) + -bond * (‖y.1.2 + ax 2‖⁻¹ + ‖y.1.2 - ax 2‖⁻¹) + bond * ‖y.1.1 - y.1.2‖⁻¹ - 0)
      field_simp; /-> ⊢ bond * (1 + (bond * 0 - 2 / ‖y.1.1 - ax 2‖ - 2 / ‖y.1.1 + ax 2‖ + 2 * (1 / ‖y.1.1 - y.1.2‖ - 1 / ‖y.1.2 - ax 2‖ - 1 / ‖y.1.2 + ax 2‖))) = bond + 2 * (bond * (-(1 / ‖y.1.1 + ax 2‖ + 1 / ‖y.1.1 - ax 2‖) + -(1 / ‖y.1.2 + ax 2‖ + 1 / ‖y.1.2 - ax 2‖) + 1 / ‖y.1.1 - y.1.2‖) - 0) -/ ring
    rw [dens_Y (by positivity), P]
    simp only [L.comp_right_fderiv, ContinuousLinearMap.comp_apply, ContinuousLinearEquiv.coe_coe, Fintype.sum_sum_type, e2, Sum.elim_inl, Sum.elim_inr, k0, k1, k2,
      map_smul, smul_eq_mul, kinetic, Fin.sum_univ_two, Fin.sum_univ_three, Function.comp_apply]
    generalize fderiv ℝ ψ (L y) = D, ψ (L y) = v
    --> D : (Fin 2 → Space) × ℝ →L[ℝ] ℝ;  v : ℝ  ⊢ (long)
    simp only [eL, mode, Fin.sum_univ_two, Matrix.cons_val_zero, Matrix.cons_val_one, PiLp.smul_apply, smul_eq_mul, VY, V2, ZZ]
    have e := sq_sqrt hf.le; generalize √frequency = s at hs e; rw [← e]
    --> s : ℝ;  hs : 0 < s;  e : s ^ 2 = frequency  ⊢ (long)
    field_simp; ring
  refine ⟨fun h u t => ?_, fun h ψ a b => ?_⟩
  --> h : Claim E;  u : Full → ℝ;  t : Test u
  --> ⊢ 0 ≤ Bf (eY (bond ^ 2 / 4 * frequency)) (VY bond bond (bond ^ 2 / 4 * frequency) (coupling * bond / 2 / √frequency) (bond ^ 2 / 2 * (E - 1 / bond))) u u
  · have e : (u ∘ L.symm) ∘ L = u := by ext; /-> x✝ : Full  ⊢ ((u ∘ ⇑L.symm) ∘ ⇑L) x✝ = u x✝ -/ simp
    exact e ▸ (key _ (e.symm ▸ t)).1 (h _ (t.1.comp L.symm.contDiff) (t.2.comp_homeomorph L.symm.toHomeomorph))
  --> h : Low bond bond (bond ^ 2 / 4 * frequency) (coupling * bond / 2 / √frequency) (bond ^ 2 / 2 * (E - 1 / bond))
  --> ψ : (Fin 2 → Space) × ℝ → ℝ;  a : ContDiff ℝ (↑⊤) ψ;  b : HasCompactSupport ψ
  --> ⊢ (E + frequency / 2) * ∫ (y : (Fin 2 → Space) × ℝ), ψ y ^ 2 ≤ ∫ (y : (Fin 2 → Space) × ℝ), kinetic ψ y + (potential y.1 + mode y.1 y.2) * ψ y ^ 2
  · have t : Test (ψ ∘ L) := ⟨a.comp L.contDiff, b.comp_homeomorph L.toHomeomorph⟩
    exact (key ψ t).2 (h _ t)

/-! Comparison Hamiltonians, for parameters at which the spectral gap cannot be certified. -/
lemma VC_nonneg (p) : 0 ≤ VC p := inv_nonneg.2 (rr_nonneg _ _)
lemma Low.mono {R J J' Ω g ε} (h : Low R J Ω g ε) (l : J ≤ J') : Low R J' Ω g ε := fun u t =>
  (h u t).trans (sub_nonneg.1 ((t.adm.pot t.adm _ (pot_VY _ _ _ _ _) (pot_VY _ _ _ _ _)).nonneg (.of_forall fun y =>
    mul_nonneg (by simp only [VY, V2]; linarith [mul_le_mul_of_nonneg_right l (VC_nonneg y.1)]) (mul_self_nonneg _))))
lemma Low.electronic {R J Ω ε} (h : Low R J Ω 0 ε) (hΩ : 0 ≤ Ω) (u) (t : Test u) : 0 ≤ Bf e2 (V2 R J ε) u u := by
  have D (y : Full) : HasFDerivAt (fun y : Full => u y.1 * hh 0 y.2) _ y :=
    ((t.diff y.1).hasFDerivAt.comp y hasFDerivAt_fst).fun_mul ((hh_deriv 0 y.2).1.comp_hasFDerivAt y hasFDerivAt_snd)
  --> D : ∀ (y : Full), HasFDerivAt (fun y => u y.1 * hh 0 y.2) ((u ∘ Prod.fst) y • hd 0 y.2 • ContinuousLinearMap.snd ℝ Pair ℝ + hh 0 y.2 • fderiv ℝ u y.1 ∘SL ContinuousLinearMap.fst ℝ Pair ℝ) y
  have e (s) : hd 0 s = -s * hh 0 s := by rw [hd, hh.eq_2]; push_cast; /-> ⊢ s * hh 0 s - (2 * s * hh 0 s + -2 * 0 * hh 0 s) = -s * hh 0 s -/ ring
  have A : Adm fun y : Full => u y.1 * hh 0 y.2 := by
    obtain ⟨c, hc, C, C0, k⟩ := (((Dec.of_compact t.cont.abs t.2.abs).prod (((Slow.const 1).add .abs).dec (dec_hh 0))).add
      ((Dec.of_compact (t.1.continuous_fderiv (by simp)).norm (t.2.fderiv ℝ).norm).prod (dec_hh 0))).2
    --> c : ℝ;  hc : c > 0;  C : ℝ;  C0 : 0 ≤ C
    --> k : ∀ (x : Pair × ℝ), |(fun x => |u x.1| * ((1 + |x.2|) * hh 0 x.2) + ‖fderiv ℝ u x.1‖ * hh 0 x.2) x| ≤ C * rexp (-c * ‖x‖)
    refine ⟨c, hc, fun _ y => u y.1 * hh 0 y.2, fun _ => by have := t.1; simp only [hh.eq_1]; fun_prop, ⟨C, C0, fun _ y => ?_⟩, by simp⟩
    --> x✝ : ℕ;  y : Full
    --> ⊢ |u y.1 * hh 0 y.2| ≤ C * rexp (-c * ‖y‖) ∧ ‖fderiv ℝ (fun y => u y.1 * hh 0 y.2) y‖ ≤ C * rexp (-c * ‖y‖)
    have p : 0 < hh 0 y.2 := by rw [hh]; /-> ⊢ 0 < rexp (-y.2 ^ 2 / 2) -/ positivity
    refine ⟨le_trans ?_ ((le_abs_self _).trans (k y)), le_trans ?_ ((le_abs_self _).trans (k y))⟩
    --> ⊢ |u y.1 * hh 0 y.2| ≤ (fun x => |u x.1| * ((1 + |x.2|) * hh 0 x.2) + ‖fderiv ℝ u x.1‖ * hh 0 x.2) y
    · simp only [abs_mul, abs_of_pos p]; /-> ⊢ |u y.1| * hh 0 y.2 ≤ |u y.1| * ((1 + |y.2|) * hh 0 y.2) + ‖fderiv ℝ u y.1‖ * hh 0 y.2 -/ exact le_add_of_le_of_nonneg (by gcongr; exact le_mul_of_one_le_left p.le (by simp)) (by positivity)
    --> ⊢ … ≤ (fun x => |u x.1| * ((1 + |x.2|) * hh 0 x.2) + ‖fderiv ℝ u x.1‖ * hh 0 x.2) y
    · rw [(D y).fderiv]
      --> ⊢ ‖(u ∘ Prod.fst) y • hd 0 y.2 • ContinuousLinearMap.snd ℝ Pair ℝ + hh 0 y.2 • fderiv ℝ u y.1 ∘SL ContinuousLinearMap.fst ℝ Pair ℝ‖ ≤ …
      grw [norm_add_le, norm_smul, norm_smul, norm_smul, ContinuousLinearMap.opNorm_comp_le, ContinuousLinearMap.norm_fst_le, ContinuousLinearMap.norm_snd_le]
      --> ⊢ ‖(u ∘ Prod.fst) y‖ * (‖hd 0 y.2‖ * 1) + ‖hh 0 y.2‖ * (‖fderiv ℝ u y.1‖ * 1) ≤ …
      simp [e, abs_of_pos p]; /-> ⊢ |u y.1| * (|y.2| * hh 0 y.2) + hh 0 y.2 * ‖fderiv ℝ u y.1‖ ≤ |u y.1| * ((1 + |y.2|) * hh 0 y.2) + ‖fderiv ℝ u y.1‖ * hh 0 y.2 -/ linarith [mul_nonneg (abs_nonneg (u y.1)) p.le]
  have N := hasInt ((dec_hh 0).slow.dec (dec_hh 0)).int
  --> N : HasInt (fun x => hh 0 x * hh 0 x) (∫ (x : ℝ), hh 0 x * hh 0 x) volume
  have Q : HasInt (fun s => (2 * s ^ 2 - 1) * (hh 0 s * hh 0 s)) 0 := (and_iff_left_of_imp fun i => integral_eq_zero_of_hasDerivAt_of_integrable
    (fun s => ((hh_deriv 0 s).2.fun_mul (hh_deriv 0 s).1).congr_deriv (by rw [e]; push_cast; ring)) i
    (((Slow.id.mul (dec_hh 0).slow).sub (dec_hh 1).slow).dec (dec_hh 0)).int).2 (Slow.dec (by slow) ((dec_hh 0).slow.dec (dec_hh 0))).int
  have := A.nonneg (pot_VY _ _ _ _ _) h
  --> this : 0 ≤ Bf (eY Ω) (VY R J Ω 0 ε) (fun y => u y.1 * hh 0 y.2) fun y => u y.1 * hh 0 y.2
  rw [(A.form A _ (pot_VY _ _ _ _ _)).eq (((t.adm.form t.adm e2 (pot_V2 R J ε)).prod N).add (((ip_int t.lp t.lp).prod Q).mul Ω)) (.of_forall fun y => by
    --> y : Full
    --> ⊢ dens (eY Ω) (VY R J Ω 0 ε) (fun y => u y.1 * hh 0 y.2) (fun y => u y.1 * hh 0 y.2) y = dens e2 (V2 R J ε) u u y.1 * (hh 0 y.2 * hh 0 y.2) + Ω * (u y.1 * u y.1 * ((2 * y.2 ^ 2 - 1) * (hh 0 y.2 * hh 0 y.2)))
    rw [dens_Y hΩ, (D y).fderiv]; simp [dens, VY, e, Fin.sum_univ_three]; ring), mul_zero, mul_zero, add_zero] at this
  --> this : 0 ≤ Bf e2 (V2 R J ε) u u * ∫ (x : ℝ), hh 0 x * hh 0 x
  refine nonneg_of_mul_nonneg_left this ?_
  --> ⊢ 0 < ∫ (x : ℝ), hh 0 x * hh 0 x
  have := N.1; simp only [hh.eq_1, ← exp_add] at this ⊢; /-> this : Integrable (fun x => rexp (-x ^ 2 / 2 + -x ^ 2 / 2)) volume  ⊢ 0 < ∫ (x : ℝ), rexp (-x ^ 2 / 2 + -x ^ 2 / 2) -/ exact integral_exp_pos this
/-- A fraction `x` of the electrons' kinetic energy goes to the mode, whose frequency it raises. -/
lemma split {R J J' Ω g ε ε' x γ : ℝ} (h : ∀ u, Test u → 0 ≤ Bf e2 (V2 R J' ε') u u) (hΩ : 0 ≤ Ω) (x0 : 0 ≤ x) (x1 : x ≤ 1) (hJ : (1 - x) * J' ≤ J)
    (hγ : γ ^ 2 * (Ω + 2 * x * g ^ 2) ≤ Ω) (hε : ε ≤ (1 - x) * ε' + γ * (Ω + 2 * x * g ^ 2) - Ω) : Low ((1 - x) * R) J Ω g ε := fun u t => by
  --> ⊢ 0 ≤ Bf (eY Ω) (VY ((1 - x) * R) J Ω g ε) u u
  have E := t.adm.form t.adm (fun k => (e2 k, 0)) (pot_V2 R J' ε').fst
  --> E : HasInt (dens (fun k => (e2 k, 0)) (fun p => V2 R J' ε' p.1) u u) (Bf (fun k => (e2 k, 0)) (fun p => V2 R J' ε' p.1) u u) volume
  have p := E.inner.nonneg (.of_forall fun q => by simpa only [Bf, dens, fderiv_slice (t.diff _)] using h _ (t.slice q))
  --> p : 0 ≤ Bf (fun k => (e2 k, 0)) (fun p => V2 R J' ε' p.1) u u
  refine le_trans (by simpa using mul_nonneg (sub_nonneg.2 x1) p) (((E.mul (1 - x)).sub ((((t.mul t.1).mul (qL g).contDiff).total
    (Ω • (0, 1) - (x * g) • (((ax 2, 0), 0) + ((0, ax 2), 0)))).mul γ)).le (t.adm.form t.adm _ (pot_VY _ _ _ _ _)) (.of_forall fun y => ?_))
  --> y : Full
  --> ⊢ (1 - x) * dens (fun k => (e2 k, 0)) (fun p => V2 R J' ε' p.1) u u y - γ * (fderiv ℝ (fun x => (qL g) x * (u x * u x)) y) (Ω • (0, 1) - (x * g) • (((ax 2, 0), 0) + ((0, ax 2), 0))) ≤ dens (eY Ω) (VY ((1 - x) * R) J Ω g ε) u u y
  have q : qL g (0, 1) = 1 ∧ qL g ((ax 2, 0), 0) = -g ∧ qL g ((0, ax 2), 0) = -g := by simp [qL_apply, ZZ, ax]
  rw [dens_Y hΩ, ((qL g).hasFDerivAt.fun_mul ((t.diff _).hasFDerivAt.fun_mul (t.diff _).hasFDerivAt)).fderiv]
  --> ⊢ … - γ * ((qL g) y • (u y • fderiv ℝ u y + u y • fderiv ℝ u y) + (u y * u y) • qL g) … ≤ ∑ k, (fderiv ℝ u y) (e2 k, 0) * (fderiv ℝ u y) (e2 k, 0) + Ω * ((fderiv ℝ u y) (0, 1) * (fderiv ℝ u y) (0, 1)) + VY ((1 - x) * R) J Ω g ε y * (u y * u y)
  simp only [dens, VY, V2, VN, ← qL_apply, map_sub, map_add, map_smul, ContinuousLinearMap.add_apply, ContinuousLinearMap.smul_apply, smul_eq_mul, q,
    Fintype.sum_sum_type, e2, Sum.elim_inl, Sum.elim_inr, Fin.sum_univ_three]
  generalize fderiv ℝ u y = D, u y = v, qL g y = L
  --> D : Full →L[ℝ] ℝ;  v L : ℝ  ⊢ (long)
  linear_combination x * sq_nonneg (D ((ax 2, 0), 0) - γ * g * L * v) + x * sq_nonneg (D ((0, ax 2), 0) - γ * g * L * v) + Ω * sq_nonneg (D (0, 1) + γ * L * v) +
    x * sq_nonneg (D ((ax 0, 0), 0)) + x * sq_nonneg (D ((ax 1, 0), 0)) + x * sq_nonneg (D ((0, ax 0), 0)) + x * sq_nonneg (D ((0, ax 1), 0)) +
    (L * v) ^ 2 * hγ + v ^ 2 * hε + v ^ 2 * mul_le_mul_of_nonneg_right hJ (VC_nonneg y.1)
def Splits (R J ε x γ a : ℝ) : Prop := (1 - x) * R = bond ∧ 0 < frequency ∧ 0 ≤ x ∧ x ≤ 1 ∧ (1 - x) * J ≤ bond ∧
  γ ^ 2 * (bond ^ 2 / 4 * frequency + 2 * x * ((coupling * bond / 2) ^ 2 / frequency)) ≤ bond ^ 2 / 4 * frequency ∧
  bond ^ 2 / 2 * (a - 1 / bond) ≤ (1 - x) * ε + γ * (bond ^ 2 / 4 * frequency + 2 * x * ((coupling * bond / 2) ^ 2 / frequency)) - bond ^ 2 / 4 * frequency
theorem Splits.claim {R J ε x γ a : ℝ} (h : Splits R J ε x γ a) (L : ∀ u, Test u → 0 ≤ Bf e2 (V2 R J ε) u u) : Claim a := by
  obtain ⟨r, f, x0, x1, j, a, b⟩ := h
  --> r : (1 - x) * R = bond;  f : 0 < frequency;  x0 : 0 ≤ x;  x1 : x ≤ 1;  j : (1 - x) * J ≤ bond
  --> a : γ ^ 2 * (bond ^ 2 / 4 * frequency + 2 * x * ((coupling * bond / 2) ^ 2 / frequency)) ≤ bond ^ 2 / 4 * frequency
  --> b : bond ^ 2 / 2 * (a✝ - 1 / bond) ≤ (1 - x) * ε + γ * (bond ^ 2 / 4 * frequency + 2 * x * ((coupling * bond / 2) ^ 2 / frequency)) - bond ^ 2 / 4 * frequency
  --> ⊢ Claim a✝
  have e : (coupling * bond / 2) ^ 2 / frequency = (coupling * bond / 2 / √frequency) ^ 2 := by rw [div_pow _ √frequency, sq_sqrt f.le]
  rw [e] at a b
  --> a : γ ^ 2 * (bond ^ 2 / 4 * frequency + 2 * x * (coupling * bond / 2 / √frequency) ^ 2) ≤ bond ^ 2 / 4 * frequency
  --> b : bond ^ 2 / 2 * (a✝ - 1 / bond) ≤ (1 - x) * ε + γ * (bond ^ 2 / 4 * frequency + 2 * x * (coupling * bond / 2 / √frequency) ^ 2) - bond ^ 2 / 4 * frequency
  have := split L (by positivity) x0 x1 j a b
  --> this : Low ((1 - x) * R) bond (bond ^ 2 / 4 * frequency) (coupling * bond / 2 / √frequency) (bond ^ 2 / 2 * (a✝ - 1 / bond))
  rwa [r, ← claim_iff] at this

/-! The one-electron certificates. -/
section
open Numerics
def m1 (α : ℝ) (c d : ℕ) (x : Space) : ℝ := xi x ^ c * ee α (xi x) * eta x ^ d
lemma dec_m1 {α} (h : 0 < α) (c d) : Dec (m1 α c d) := ((slow_xi.pow c).dec (dec_ee h)).mul (slow_eta.pow d)
lemma Dec.sum {X} [NormedAddCommGroup X] {f : ℕ → X → ℝ} (n) (h : ∀ i, Dec (f i)) : Dec fun x => ∑ i ∈ Finset.range n, f i x := by
  rw [← Finset.sum_fn]; /-> ⊢ Dec (∑ c ∈ Finset.range n, f c) -/ exact Finset.sum_induction _ Dec (fun _ _ => Dec.add) (.of_compact continuous_const .zero) fun i _ => h i
lemma green_one {α} (h : 0 < α) (R : ℝ) (c d : ℕ) : Green ax (V1 R) (m1 α c d) fun x => (DD x)⁻¹ * ∑ t ∈ Finset.range 7,
    weight t α c d 0 0 R 0 ((R / 2) ^ 2) 0 * m1 α (c + shift t / 1000 - 2) (d + shift t / 100 % 10 - 2) x := by
  have hy : (ax 1) 1 ≠ 0 := by simp [ax]
  have l : Lip xi ∧ Lip eta := lip_xi (.id ℝ _) ((ae_good hy).mono fun _ g => ⟨_, g⟩)
  have e : Adm fun x => ee α (xi x) := (l.1.lin (.smooth (contDiff_const (c := (1 : ℝ))) (.const 0) (by simp)) (-α) α fun x => by ring).exp (dec_ee h)
  refine ⟨((((l.1.mild slow_xi).pow c).mul ((l.2.mild slow_eta).pow d)).adm e).congr fun x => by rw [m1]; /-> x : Space  ⊢ xi x ^ c * eta x ^ d * ee α (xi x) = xi x ^ c * ee α (xi x) * eta x ^ d -/ ring,
    pot_D.2 (.sum _ fun t => (Slow.const _).dec (dec_m1 h _ _)), fun u t => ?_⟩
  --> u : Space → ℝ;  t : Test u
  --> ⊢ HasInt (fun x => dens ax (V1 R) (m1 α c d) u x - ((DD x)⁻¹ * …) * u x) 0 volume
  have W := lap_mon α c d 0 hy (fun t => hasDerivAt_const t 1) (fun t => hasDerivAt_const t 0) continuous_const u t
  --> W : HasInt (fun x => ∑ k, (fderiv ℝ (fun x => xi x ^ c * ee α (xi x) * eta x ^ d * rr (ax 1) x ^ 0 * 1) x) (ax k) * (fderiv ℝ u x) (ax k) + (fun x => ee α (xi x) * ((L0 α c d 0 (ax 1) x * 1 + 2 * L1 α c d 0 (ax 1) x * 0) / (DD x * rr (ax 1) x) + xi x ^ c * eta x ^ d * rr (ax 1) x ^ 0 * 0)) x * u x) 0 volume
  simp only [pow_zero, mul_one, ← m1.eq_1] at W
  --> W : HasInt (fun x => ∑ x_1, (fderiv ℝ (fun x => m1 α c d x) x) (ax x_1) * (fderiv ℝ u x) (ax x_1) + ee α (xi x) * ((L0 α c d 0 (ax 1) x + 2 * L1 α c d 0 (ax 1) x * 0) / (DD x * rr (ax 1) x) + xi x ^ c * eta x ^ d * 0) * u x) 0 volume
  refine W.ae ((ae_good hy).mono fun x g => ?_) rfl
  --> x : Space;  g : Good (ax 1) x
  --> ⊢ ∑ x_1, (fderiv ℝ (fun x => m1 α c d x) x) (ax x_1) * (fderiv ℝ u x) (ax x_1) + ee α (xi x) * ((L0 α c d 0 (ax 1) x + 2 * L1 α c d 0 (ax 1) x * 0) / (DD x * rr (ax 1) x) + xi x ^ c * eta x ^ d * 0) * u x = …
  have := g.r; have := g.A; have := g.B
  --> this✝¹ : 0 < rr (ax 1) x;  this✝ : 0 < xi x + eta x;  this : 0 < xi x - eta x
  rw [dens, add_sub_assoc, add_right_inj]
  --> ⊢ … = V1 R x * (m1 α c d x * u x) - …
  norm_num [Finset.sum_range_succ, weight, shift, m1, L0, p2, p1, V1, VN, rA_eq, rB_eq, DD_fac, -mul_eq_mul_right_iff]
  field_simp
  rcases c with _ | _ | c <;> rcases d with _ | _ | d <;> simp only [Nat.add_sub_cancel, Nat.reduceAdd, Nat.reduceSub, Nat.add_assoc, Nat.reduceSubDiff] <;> push_cast <;> ring
def EI (f : Space → ℝ) (v : ℕ → ℝ) : Prop := ∃ s, HasInt f (4 * π * s) ∧ Enc s v
variable {f g : Space → ℝ} {v w : ℕ → ℝ}
lemma EI.add (h : EI f v) (k : EI g w) : EI (fun x => f x + g x) fun e => v e + w e :=
  let ⟨_, a, b⟩ := h; let ⟨_, c, d⟩ := k; ⟨_, (a.add c).congr (fun _ => rfl) (by ring), b.add d⟩
lemma EI.mul (h : EI f v) (s : ℝ) : EI (fun x => s * f x) fun e => cf e s * v e :=
  let ⟨_, a, b⟩ := h; ⟨_, (a.mul s).congr (fun _ => rfl) (by ring), b.mul s⟩
lemma EI.ae (h : EI f v) (e : ∀ᵐ x, f x = g x) : EI g v := let ⟨_, a, b⟩ := h; ⟨_, a.ae e rfl, b⟩
lemma EI.sum (n) {f : ℕ → Space → ℝ} {v : ℕ → ℕ → ℝ} (h : ∀ i, EI (f i) (v i)) :
    EI (fun x => ∑ i ∈ Finset.range n, f i x) fun e => ∑ i ∈ Finset.range n, v i e := by
  choose s a b using h
  --> s : ℕ → ℝ;  a : ∀ (i : ℕ), HasInt (f i) (4 * π * s i) volume;  b : ∀ (i : ℕ), Enc (s i) (v i)
  exact ⟨_, (HasInt.sum _ fun i _ => a i).congr (fun _ => rfl) (Finset.mul_sum _ _ _).symm, .sum n fun i _ => b i⟩
theorem orbital {s : ℕ} (m : Mesh (NP - 2 + s)) (hR : 0 < RB) (H : (∀ j < NO, oe s j 1 % 2 = s) ∧ 0 ≤ gp s 0 ∧ 0 ≤ gp s 1 ∧ 0 ≤ gp s 2 ∧ ff s 0 0 1 < ff s 0 0 0 ∧
    ff s 0 0 0 + ff s 0 0 1 + gp s 0 * (fg s 0 + fg s 1) ≤ 0 ∧ ff s 2 2 0 + ff s 2 2 1 ≤ gp s 1 * (ff s 0 0 0 - ff s 0 0 1) ∧
    ff s 2 0 0 + ff s 2 0 1 + ff s 0 2 0 + ff s 0 2 1 ≤ (gp s 2 + 1) * (ff s 0 0 0 - ff s 0 0 1)) : ∃ f, Orb RB ((-1) ^ s) (gp s 0) (gp s 1) (gp s 2) f := by
  obtain ⟨hp, d0, s0, r0, H0, H1, H2, H3⟩ := H
  --> hp : ∀ j < NO, oe s j 1 % 2 = s;  d0 : 0 ≤ gp s 0;  s0 : 0 ≤ gp s 1;  r0 : 0 ≤ gp s 2
  --> H0 : ff s 0 0 1 < ff s 0 0 0;  H1 : ff s 0 0 0 + ff s 0 0 1 + gp s 0 * (fg s 0 + fg s 1) ≤ 0
  --> H2 : ff s 2 2 0 + ff s 2 2 1 ≤ gp s 1 * (ff s 0 0 0 - ff s 0 0 1)
  --> H3 : ff s 2 0 0 + ff s 2 0 1 + ff s 0 2 0 + ff s 0 2 1 ≤ (gp s 2 + 1) * (ff s 0 0 0 - ff s 0 0 1)
  have a := half_pos m.pos
  --> a : 0 < al (NP - 2 + s) / 2
  let G := fun x => ∑ j ∈ Finset.range NO, oc s j * m1 (al (NP - 2 + s) / 2) (oe s j 0) (oe s j 1) x
  let P := fun x => ∑ j ∈ Finset.range NO, ∑ t ∈ Finset.range 7, fc s j t * m1 (al (NP - 2 + s) / 2) (oe s j 0 + shift t / 1000 - 2) (oe s j 1 + shift t / 100 % 10 - 2) x
  let F := fun x => (DD x)⁻¹ * P x
  have S : Sing F := ⟨P, .sum _ fun j => .sum _ fun t => (Slow.const _).dec (dec_m1 a _ _), rfl⟩
  have Gr : Green ax (V1 RB) G F := (Green.sum _ (oc s) fun j _ => green_one a RB (oe s j 0) (oe s j 1)).ae (fun _ => rfl) (.of_forall fun x => by
    --> x : Space
    --> ⊢ ∑ i ∈ Finset.range NO, oc s i * ((DD x)⁻¹ * ∑ t ∈ Finset.range 7, weight t (al (NP - 2 + s) / 2) (↑(oe s i 0)) (↑(oe s i 1)) 0 0 RB 0 ((RB / 2) ^ 2) 0 * m1 (al (NP - 2 + s) / 2) (oe s i 0 + shift t / 1000 - 2) (oe s i 1 + shift t / 100 % 10 - 2) x) = F x
    simp only [F, P, fc, Finset.mul_sum]; congr! 2; /-> a✝¹ : x✝¹ ∈ Finset.range NO;  a✝ : x✝ ∈ Finset.range 7  ⊢ (long) -/ ring)
  have mp (c d x) : m1 (al (NP - 2 + s) / 2) c d (-x) = (-1) ^ (d % 2) * m1 (al (NP - 2 + s) / 2) c d x := by rw [m1, m1, xi_neg, eta_neg, neg_pow, neg_one_pow_eq_pow_mod_two]; /-> ⊢ xi x ^ c * ee (al (NP - 2 + s) / 2) (xi x) * ((-1) ^ (d % 2) * eta x ^ d) = (-1) ^ (d % 2) * (xi x ^ c * ee (al (NP - 2 + s) / 2) (xi x) * eta x ^ d) -/ ring
  have pG : Par ((-1) ^ s) G := fun x => by
    --> x : Space  ⊢ G (-x) = (-1) ^ s * G x
    simp only [G, Finset.mul_sum]; /-> ⊢ ∑ j ∈ Finset.range NO, oc s j * m1 (al (NP - 2 + s) / 2) (oe s j 0) (oe s j 1) (-x) = ∑ i ∈ Finset.range NO, (-1) ^ s * (oc s i * m1 (al (NP - 2 + s) / 2) (oe s i 0) (oe s i 1) x) -/ exact Finset.sum_congr rfl fun j k => by rw [mp, hp j (by simpa using k)]; /-> j : ℕ;  k : j ∈ Finset.range NO  ⊢ oc s j * ((-1) ^ s * m1 (al (NP - 2 + s) / 2) (oe s j 0) (oe s j 1) x) = (-1) ^ s * (oc s j * m1 (al (NP - 2 + s) / 2) (oe s j 0) (oe s j 1) x) -/ ring
  have pF : Par ((-1) ^ s) F := fun x => by
    --> x : Space  ⊢ F (-x) = (-1) ^ s * F x
    simp only [F, P, Finset.mul_sum, DD_neg]
    --> ⊢ ∑ x_1 ∈ Finset.range NO, ∑ x_2 ∈ Finset.range 7, (DD x)⁻¹ * (fc s x_1 x_2 * m1 (al (NP - 2 + s) / 2) (oe s x_1 0 + shift x_2 / 1000 - 2) (oe s x_1 1 + shift x_2 / 100 % 10 - 2) (-x)) = ∑ x_1 ∈ Finset.range NO, ∑ i ∈ Finset.range 7, (-1) ^ s * ((DD x)⁻¹ * (fc s x_1 i * m1 (al (NP - 2 + s) / 2) (oe s x_1 0 + shift i / 1000 - 2) (oe s x_1 1 + shift i / 100 % 10 - 2) x))
    refine Finset.sum_congr rfl fun j k => Finset.sum_congr rfl fun t l => ?_
    --> j : ℕ;  k : j ∈ Finset.range NO;  t : ℕ;  l : t ∈ Finset.range 7
    --> ⊢ (DD x)⁻¹ * (fc s j t * m1 (al (NP - 2 + s) / 2) (oe s j 0 + shift t / 1000 - 2) (oe s j 1 + shift t / 100 % 10 - 2) (-x)) = (-1) ^ s * ((DD x)⁻¹ * (fc s j t * m1 (al (NP - 2 + s) / 2) (oe s j 0 + shift t / 1000 - 2) (oe s j 1 + shift t / 100 % 10 - 2) x))
    have e := hp j (by simpa using k)
    --> e : oe s j 1 % 2 = s
    have : fc s j t = 0 ∨ (oe s j 1 + shift t / 100 % 10 - 2) % 2 = s := by
      rw [fc]; generalize oe s j 1 = d at e; rw [Finset.mem_range] at l
      --> l : t < 7;  d : ℕ;  e : d % 2 = s
      --> ⊢ oc s j * weight t (al (NP - 2 + s) / 2) (↑(oe s j 0)) (↑d) 0 0 RB 0 ((RB / 2) ^ 2) 0 = 0 ∨ (d + shift t / 100 % 10 - 2) % 2 = s
      by_cases z : t = 6 ∧ d < 2
      --> z : t = 6 ∧ d < 2
      · obtain ⟨rfl, z⟩ := z; left; /-> z : d < 2;  l : 6 < 7  ⊢ oc s j * weight 6 (al (NP - 2 + s) / 2) (↑(oe s j 0)) (↑d) 0 0 RB 0 ((RB / 2) ^ 2) 0 = 0 -/ interval_cases d <;> simp [weight]
      --> z : ¬(t = 6 ∧ d < 2)
      · right; /-> ⊢ (d + shift t / 100 % 10 - 2) % 2 = s -/ interval_cases t <;> simp [shift] <;> omega
    rcases this with z | z <;> rw [mp, z] <;> ring
  have ex (x) : ee (al (NP - 2 + s)) x = ee (al (NP - 2 + s) / 2) x * ee (al (NP - 2 + s) / 2) x := by rw [← ee_add, add_halves]
  have I1 (c d) : EI (fun x => m1 (al (NP - 2 + s) / 2) c d x * ((DD x)⁻¹ * F x)) (fsum s c d) := (EI.sum NO fun j => .sum 7 fun t => EI.mul (m.one _ _) (fc s j t)).ae (.of_forall fun x => by
    --> c d : ℕ;  x : Space
    --> ⊢ ∑ i ∈ Finset.range NO, ∑ i_1 ∈ Finset.range 7, fc s i i_1 * (xi x ^ (oe s i 0 + shift i_1 / 1000 - 2 + c) * ee (al (NP - 2 + s)) (xi x) * eta x ^ (oe s i 1 + shift i_1 / 100 % 10 - 2 + d) / DD x ^ 2) = m1 (al (NP - 2 + s) / 2) c d x * ((DD x)⁻¹ * F x)
    simp only [F, P, Finset.mul_sum, ex, m1]; congr! 2; ring)
  have I2 (c d) : EI (fun x => xi x ^ c * eta x ^ d * F x * F x) (ff s c d) := (EI.sum NO fun j => .sum 7 fun t => (I1 _ _).mul (fc s j t)).ae (.of_forall fun x => by
    --> c d : ℕ;  x : Space
    --> ⊢ ∑ i ∈ Finset.range NO, ∑ i_1 ∈ Finset.range 7, fc s i i_1 * (m1 (al (NP - 2 + s) / 2) (oe s i 0 + shift i_1 / 1000 - 2 + c) (oe s i 1 + shift i_1 / 100 % 10 - 2 + d) x * ((DD x)⁻¹ * F x)) = xi x ^ c * eta x ^ d * F x * F x
    change _ = _ * ((DD x)⁻¹ * P x); simp only [P, Finset.mul_sum, m1]; congr! 2; /-> a✝¹ : x✝¹ ∈ Finset.range NO;  a✝ : x✝ ∈ Finset.range 7  ⊢ fc s x✝¹ x✝ * (xi x ^ (oe s x✝¹ 0 + shift x✝ / 1000 - 2 + c) * ee (al (NP - 2 + s) / 2) (xi x) * eta x ^ (oe s x✝¹ 1 + shift x✝ / 100 % 10 - 2 + d) * ((DD x)⁻¹ * F x)) = xi x ^ c * eta x ^ d * F x * ((DD x)⁻¹ * (fc s x✝¹ x✝ * (xi x ^ (oe s x✝¹ 0 + shift x✝ / 1000 - 2) * ee (al (NP - 2 + s) / 2) (xi x) * eta x ^ (oe s x✝¹ 1 + shift x✝ / 100 % 10 - 2)))) -/ ring)
  obtain ⟨e, Ie, Ee⟩ : EI (fun x => F x * G x) (fg s) := (EI.sum NO fun j => ((I1 _ _).add ((I1 _ _).mul (-1))).mul (oc s j)).ae (ae_D.mono fun x h => by
    --> x : Space;  h : 0 < DD x
    --> ⊢ ∑ i ∈ Finset.range NO, oc s i * (m1 (al (NP - 2 + s) / 2) (oe s i 0 + 2) (oe s i 1) x * ((DD x)⁻¹ * F x) + -1 * (m1 (al (NP - 2 + s) / 2) (oe s i 0) (oe s i 1 + 2) x * ((DD x)⁻¹ * F x))) = F x * G x
    simp only [G, Finset.mul_sum, m1]; congr! 1; field_simp; rw [DD]; /-> a✝ : x✝ ∈ Finset.range NO  ⊢ oc s x✝ * ee (al (NP - 2 + s) / 2) (xi x) * F x * (xi x ^ (oe s x✝ 0 + 2) * eta x ^ oe s x✝ 1 + -(xi x ^ oe s x✝ 0 * eta x ^ (oe s x✝ 1 + 2))) = oc s x✝ * ee (al (NP - 2 + s) / 2) (xi x) * eta x ^ oe s x✝ 1 * (xi x ^ 2 - eta x ^ 2) * F x * xi x ^ oe s x✝ 0 -/ ring)
  obtain ⟨n, In, En⟩ := I2 0 0; obtain ⟨z, Iz, Ez⟩ := I2 2 2; obtain ⟨p, Ip, Ep⟩ := I2 2 0; obtain ⟨q, Iq, Eq⟩ := I2 0 2
  --> n : ℝ;  In : HasInt (fun x => xi x ^ 0 * eta x ^ 0 * F x * F x) (4 * π * n) volume
  --> En : Enc n (ff s 0 0);  z : ℝ
  --> Iz : HasInt (fun x => xi x ^ 2 * eta x ^ 2 * F x * F x) (4 * π * z) volume;  Ez : Enc z (ff s 2 2)
  --> p : ℝ;  Ip : HasInt (fun x => xi x ^ 2 * eta x ^ 0 * F x * F x) (4 * π * p) volume
  --> Ep : Enc p (ff s 2 0);  q : ℝ
  --> Iq : HasInt (fun x => xi x ^ 0 * eta x ^ 2 * F x * F x) (4 * π * q) volume;  Eq : Enc q (ff s 0 2)
  rw [Enc, abs_le] at Ee En Ez Ep Eq
  --> Ee : -fg s 1 ≤ e - fg s 0 ∧ e - fg s 0 ≤ fg s 1
  --> En : -ff s 0 0 1 ≤ n - ff s 0 0 0 ∧ n - ff s 0 0 0 ≤ ff s 0 0 1
  --> Ez : -ff s 2 2 1 ≤ z - ff s 2 2 0 ∧ z - ff s 2 2 0 ≤ ff s 2 2 1
  --> Ep : -ff s 2 0 1 ≤ p - ff s 2 0 0 ∧ p - ff s 2 0 0 ≤ ff s 2 0 1
  --> Eq : -ff s 0 2 1 ≤ q - ff s 0 2 0 ∧ q - ff s 0 2 0 ≤ ff s 0 2 1
  have n0 : 0 < n := by linarith
  have ne : n + gp s 0 * e ≤ 0 := by linarith [mul_le_mul_of_nonneg_left Ee.2 d0]
  have e0 : e < 0 := neg_of_mul_neg_right (by linarith) d0
  obtain ⟨k, hk⟩ : ∃ k : ℝ, k ^ 2 = (4 * π * n)⁻¹ := ⟨_, sq_sqrt (by positivity)⟩
  have N (t) : k ^ 2 * (4 * π * t) = t / n := by rw [hk]; /-> ⊢ (4 * π * n)⁻¹ * (4 * π * t) = t / n -/ field_simp
  clear_value F G
  refine ⟨fun x => k * F x, S.mul (.const k), fun x => by simp only [pF x]; ring, ((In.mul (k ^ 2)).congr (fun x => by ring) (by rw [N, div_self n0.ne'])).2, fun u t pu => ?_, ?_, ?_⟩
  --> u : Space → ℝ;  t : Test u;  pu : Par ((-1) ^ s) u
  --> ⊢ -gp s 0 * ip (fun x => k * F x) u ^ 2 ≤ Bf ax (V1 RB) u u
  · have B := (Gr.1.self (pot_V1 RB) Gr.2 Gr.eq).eq Ie (by simp)
    --> B : Bf ax (V1 RB) G G = 4 * π * e
    have hσ : ((-1 : ℝ) ^ s) ^ 2 = 1 := by rw [pow_right_comm]; /-> ⊢ ((-1) ^ 2) ^ s = 1 -/ simp
    have neg : 4 * π * e < 0 := mul_neg_of_pos_of_neg (by positivity) e0
    have := (ion_index hR hσ).adm hσ (pot_V1 RB) Gr.1 pG t pu (B ▸ neg)
    --> this : Bf ax (V1 RB) G G * Bf ax (V1 RB) u u ≤ Bf ax (V1 RB) G u ^ 2
    rw [B, Gr.eq u t] at this
    --> this : 4 * π * e * Bf ax (V1 RB) u u ≤ (∫ (x : Space), F x * u x) ^ 2
    refine (mul_le_mul_left_of_neg neg).1 (this.trans ?_)
    --> ⊢ (∫ (x : Space), F x * u x) ^ 2 ≤ 4 * π * e * (-gp s 0 * ip (fun x => k * F x) u ^ 2)
    simp only [ip, mul_assoc k, integral_const_mul, mul_pow, hk]
    --> ⊢ (∫ (x : Space), F x * u x) ^ 2 ≤ 4 * π * e * (-gp s 0 * ((4 * π * n)⁻¹ * (∫ (a : Space), F a * u a) ^ 2))
    exact (le_mul_of_one_le_left (sq_nonneg _) ((one_le_div n0).2 (by linarith : n ≤ -gp s 0 * e))).trans_eq (by field_simp)
  --> ⊢ (mo (fun x => x.ofLp 2 ^ 2) (fun x => k * F x) fun x => k * F x) ≤ gp s 1
  · refine ((Iz.mul (k ^ 2)).congr (fun x => by simp only [z_eq]; ring) (N z)).2.trans_le ((div_le_iff₀ n0).2 ?_)
    --> ⊢ z ≤ gp s 1 * n
    linarith [mul_le_mul_of_nonneg_left En.1 s0]
  --> ⊢ (mo (fun x => ‖x‖ ^ 2) (fun x => k * F x) fun x => k * F x) ≤ gp s 2
  · refine ((((Ip.add Iq).sub In).mul (k ^ 2)).congr (fun x => by simp only [nsq_eq]; ring) (.trans (by ring) (N (p + q - n)))).2.trans_le ((div_le_iff₀ n0).2 ?_)
    --> ⊢ p + q - n ≤ gp s 2 * n
    linarith [mul_le_mul_of_nonneg_left En.1 r0]
end

/-! The list of residual monomials in `numerics.py` is the Hamiltonian applied to the trial function. -/
section
open Numerics
def TX (h : ℕ) (x : Pair) : ℝ := xi x.1 ^ (h / 100000) * eta x.1 ^ (h / 10000 % 10) * xi x.2 ^ (h / 1000 % 10) * eta x.2 ^ (h / 100 % 10) *
  rr x.2 x.1 ^ (h / 10 % 10) / (xi x.2 ^ 2 * eta x.2 ^ 2 * rr x.2 x.1)
def half (R J C g μ α : ℝ) (a b c d k n : ℕ) (y : Full) : ℝ := ∑ t ∈ Finset.range 30,
  weight t α c d k n R J C (μ * g) * (mon α a b c d k y.1 * TX (shift t) y.1 * hh (n + shift t % 10 - 1) (ss g μ y))
def Fine (y : Full) : Prop := Good y.1.2 y.1.1 ∧ eta y.1.2 ≠ 0
lemma ae_fine : ∀ᵐ y, Fine y ∧ Fine (SW y) := by
  have e : ∀ᵐ x : Space, eta x ≠ 0 := (ae_lin (EuclideanSpace.proj 2) (ax 2) (by simp [ax])).mono fun x (h : x 2 ≠ 0) => right_ne_zero_of_mul (z_eq x ▸ h)
  have p : ∀ᵐ x : Pair, eta x.2 ≠ 0 := Measure.quasiMeasurePreserving_snd.ae e
  have : ∀ᵐ y, Fine y := ae_full.and (Measure.quasiMeasurePreserving_fst.ae p)
  exact this.and (SW_mp.quasiMeasurePreserving.ae this)
def den (y : Full) : ℝ := DD y.1.2 * rr y.1.2 y.1.1
lemma half_eq (R J C g μ α a b c d k n) {y} (h : Fine y) : half R J C g μ α a b c d k n y / den y = -lap1 g μ α c d a b k n (SW y) +
    (VN R y.1.2 + J * VC y.1 / 2 + C + (μ * g) ^ 2 * (ss g μ y ^ 2 - 2 * n - 1)) * bas g μ α a b c d k n y -
    2 * μ * g * k * mon α a b c d k y.1 * (y.1.2 2 - y.1.1 2) * VC y.1 ^ 2 * hd n (ss g μ y) := by
  have r := h.1.r.ne'; have := h.1.symm.A; have := h.1.symm.B; have e := h.2; have x := (xi_pos y.1.2).ne'
  --> r : rr y.1.2 y.1.1 ≠ 0;  this✝ : 0 < xi y.1.2 + eta y.1.2;  this : 0 < xi y.1.2 - eta y.1.2
  --> e : eta y.1.2 ≠ 0;  x : xi y.1.2 ≠ 0
  have q (s) : hd n s = n * hh (n - 1) s - hh (n + 1) s / 2 := by rw [hd, hh.eq_2]; /-> ⊢ s * hh n s - (2 * s * hh n s + -2 * ↑n * hh (n - 1) s) = ↑n * hh (n - 1) s - (2 * s * hh n s + -2 * ↑n * hh (n - 1) s) / 2 -/ ring
  simp only [half, Finset.sum_range_succ, Finset.sum_range_zero, weight, shift, Nat.reduceEqDiff, Nat.reduceLT, ↓reduceIte, Nat.reduceMod, Nat.reduceDiv, TX,
    Nat.add_sub_cancel, add_zero, show n + 2 - 1 = n + 1 from rfl]
  simp only [lap1, den, SW_apply, ss_sw, bas, mon, L0, L1, Gx, Ge, q, VN, VC, rA_eq, rB_eq, DD_fac, z_eq, rr_comm y.1.1 y.1.2,
    p1_eq _ r, p2_eq _ r, p1_eq _ e, p2_eq _ e, p1_eq _ x, p2_eq _ x]
  field_simp; ring
lemma green_half {α μ Ω g} (hα : 0 < α) (hμ : 0 < μ) (hΩ : 0 ≤ Ω) (e : μ ^ 4 * (Ω + 2 * g ^ 2) = Ω) (R J ε a b c d k) (n : ℕ) :
    Green (eY Ω) (VY R J Ω g ε) (bas g μ α a b c d k n) fun y => half R J ((Ω / μ ^ 2 * (2 * n + 1) - Ω - ε) / 2) g μ α a b c d k n y / den y +
      half R J ((Ω / μ ^ 2 * (2 * n + 1) - Ω - ε) / 2) g μ α c d a b k n (SW y) / den (SW y) := by
  refine (green hα hμ hΩ (pot_VY R J Ω g ε) g a b c d k n).ae (fun _ => rfl) (ae_fine.mono fun y h => ?_)
  --> y : Full;  h : Fine y ∧ Fine (SW y)
  --> ⊢ -lap1 g μ α a b c d k n y + -lap1 g μ α c d a b k n (SW y) + (VY R J Ω g ε y - Ω * μ ^ 2 * (ss g μ y ^ 2 - 2 * ↑n - 1)) * bas g μ α a b c d k n y = …
  rw [half_eq _ _ _ _ _ _ _ _ _ _ _ _ h.1, half_eq _ _ _ _ _ _ _ _ _ _ _ _ h.2, VY, show y.2 - g * ZZ y.1 = ss g μ y / μ by rw [ss_eq, qL_apply]; /-> ⊢ y.2 - g * ZZ y.1 = μ * (y.2 - g * ZZ y.1) / μ -/ field_simp]
  simp only [SW_apply, bas, ss_sw, mon_sw, VC, V2, rr_comm y.1.1 y.1.2, Prod.mk.eta]
  generalize (rr y.1.2 y.1.1)⁻¹ = v
  --> v : ℝ  ⊢ (long)
  linear_combination (norm := skip) -(ss g μ y ^ 2 - 2 * n - 1) * (mon α a b c d k y.1 * hh n (ss g μ y)) / μ ^ 2 * e
  field_simp; ring
lemma collect {A B : Type*} [DecidableEq A] [DecidableEq B] (s : Finset A) (t : Finset B) (tgt : A → B) (src : B → A) (v X : A → ℝ) (Y : B → ℝ)
    (h : ∀ a ∈ s, v a ≠ 0 → tgt a ∈ t ∧ src (tgt a) = a ∧ Y (tgt a) = X a) :
    ∑ a ∈ s, v a * X a = ∑ b ∈ t, (if src b ∈ s ∧ tgt (src b) = b then v (src b) else 0) * Y b := by
  refine Finset.sum_bij_ne_zero (fun a _ _ => tgt a) (fun a m n => (h a m (left_ne_zero_of_mul n)).1) (fun a m n b m' n' e => ?_) (fun b m n => ?_) fun a m n => ?_
  --> a : A;  m : a ∈ s;  n : v a * X a ≠ 0;  b : A;  m' : b ∈ s;  n' : v b * X b ≠ 0;  e : tgt a = tgt b
  --> ⊢ a = b
  · rw [← (h a m (left_ne_zero_of_mul n)).2.1, e, (h b m' (left_ne_zero_of_mul n')).2.1]
  --> b : B;  m : b ∈ t;  n : (if src b ∈ s ∧ tgt (src b) = b then v (src b) else 0) * Y b ≠ 0
  --> ⊢ ∃ a, ∃ (_ : a ∈ s) (_ : v a * X a ≠ 0), tgt a = b
  · split_ifs at n with k
    --> k : src b ∈ s ∧ tgt (src b) = b;  n : v (src b) * Y b ≠ 0
    · exact ⟨_, k.1, by rwa [← (h _ k.1 (left_ne_zero_of_mul n)).2.2, k.2], k.2⟩
    --> k : ¬(src b ∈ s ∧ tgt (src b) = b);  n : 0 * Y b ≠ 0
    · simp at n
  --> a : A;  m : a ∈ s;  n : v a * X a ≠ 0
  --> ⊢ v a * X a = (if src (tgt a) ∈ s ∧ tgt (src (tgt a)) = tgt a then v (src (tgt a)) else 0) * Y (tgt a)
  · simp [h a m (left_ne_zero_of_mul n), m]
def MM (l n j : ℕ) : Pair → ℝ := mon (zeta (mm l n j 5)) (mm l n j 0) (mm l n j 1) (mm l n j 2) (mm l n j 3) (mm l n j 4)
def PP (l n : ℕ) (x : Pair) : ℝ := ∑ j ∈ Finset.range (count l n), co l n j * MM l n j x
def FF (l : ℕ) (y : Full) : ℝ := ∑ n ∈ Finset.range NC, PP l n y.1 * hh n (ss gg mu y)
lemma FF_eq (l y) : FF l y = ∑ n ∈ Finset.range NC, ∑ j ∈ Finset.range (count l n),
    (if l = 0 then coef n j else ∑ x ∈ Finset.range 2, ∑ t ∈ Finset.range 30, gather x t n j) * (MM l n j y.1 * hh n (ss gg mu y)) :=
  Finset.sum_congr rfl fun n _ => by
    --> ⊢ PP l n y.1 * hh n (ss gg mu y) = ∑ j ∈ Finset.range (count l n), (if l = 0 then coef n j else ∑ x ∈ Finset.range 2, ∑ t ∈ Finset.range 30, gather x t n j) * (MM l n j y.1 * hh n (ss gg mu y))
    rw [PP, Finset.sum_mul]; /-> ⊢ ∑ i ∈ Finset.range (count l n), co l n i * MM l n i y.1 * hh n (ss gg mu y) = … -/ exact Finset.sum_congr rfl fun j k => by rw [co, if_pos (Finset.mem_range.1 k), mul_assoc]
lemma params (hR : 0 < RB) (hF : 0 < FR) : 0 < Om ∧ 0 < mu ∧ mu ^ 4 * (Om + 2 * gg ^ 2) = Om := by
  have : 0 < Om := by unfold Om; /-> ⊢ 0 < RB ^ 2 / 4 * FR -/ positivity
  refine ⟨this, by unfold mu; positivity, ?_⟩
  --> ⊢ mu ^ 4 * (Om + 2 * gg ^ 2) = Om
  rw [show mu ^ 4 = (mu ^ 2) ^ 2 by ring, mu, sq_sqrt (sqrt_nonneg _), sq_sqrt (by positivity)]; /-> ⊢ Om / (Om + 2 * gg ^ 2) * (Om + 2 * gg ^ 2) = Om -/ field_simp
theorem residual_eq (hR : 0 < RB) (hF : 0 < FR) (hz : ∀ n < NC, ∀ i < count 0 n, 0 < zeta (mm 0 n i 5))
    (H : ∀ x < 2, ∀ t < 30, ∀ n < NC, ∀ i < count 0 n, lands x (shift t) n i (n + shift t % 10 - 1) (target x (shift t) n i) = 1 ∨ factor x t n i = 0) :
    Green (eY Om) (VY RB (TH * RB) Om gg eps) (fun y => FF 0 y + FF 0 (SW y)) fun y => FF 1 y / den y + FF 1 (SW y) / den (SW y) := by
  obtain ⟨o, m, e⟩ := params hR hF
  --> o : 0 < Om;  m : 0 < mu;  e : mu ^ 4 * (Om + 2 * gg ^ 2) = Om
  let S := (Finset.range NC).sigma fun n => Finset.range (count 0 n)
  let T := fun (x : ℕ) (a : Σ _ : ℕ, ℕ) => half RB (TH * RB) ((Om / mu ^ 2 * (2 * a.1 + 1) - Om - eps) / 2) gg mu (zeta (mm 0 a.1 a.2 5))
    (bm x a.1 a.2 0) (bm x a.1 a.2 1) (bm x a.1 a.2 2) (bm x a.1 a.2 3) (mm 0 a.1 a.2 4) a.1
  have K {y} (h : Fine y) : FF 1 y = ∑ x ∈ Finset.range 2, ∑ a ∈ S, coef a.1 a.2 * T x a y := by
    rw [FF_eq, Finset.sum_sigma']; simp only [one_ne_zero, if_false, Finset.sum_mul, T, half, Finset.mul_sum]
    rw [Finset.sum_comm]; refine Finset.sum_congr rfl fun x hx => ?_
    --> x : ℕ;  hx : x ∈ Finset.range 2  ⊢ (long)
    rw [Finset.sum_comm, Finset.sum_comm (s := S)]; refine Finset.sum_congr rfl fun t ht => ?_
    --> t : ℕ;  ht : t ∈ Finset.range 30  ⊢ (long)
    simp only [← factor.eq_1, ← mul_assoc (coef _ _)]
    rw [collect S ((Finset.range NC).sigma fun n => Finset.range (count 1 n)) (fun a => ⟨a.1 + shift t % 10 - 1, target x (shift t) a.1 a.2⟩)
      (fun b => ⟨b.1 + 1 - shift t % 10, origin x (shift t) b.1 b.2⟩) _ _ fun b => MM 1 b.1 b.2 y.1 * hh b.1 (ss gg mu y)]
    · refine Finset.sum_congr rfl fun ⟨n, j⟩ _ => ?_
      --> x✝¹ : (_ : ℕ) × ℕ;  n j : ℕ;  x✝ : ⟨n, j⟩ ∈ (Finset.range NC).sigma fun n => Finset.range (count 1 n)
      --> ⊢ (long)
      simp only [gather, S, Finset.mem_sigma, Finset.mem_range, Sigma.mk.injEq, heq_eq_eq, and_assoc]
    rintro ⟨n, i⟩ a z
    --> n i : ℕ;  a : ⟨n, i⟩ ∈ S;  z : coef ⟨n, i⟩.fst ⟨n, i⟩.snd * factor x t ⟨n, i⟩.fst ⟨n, i⟩.snd ≠ 0
    --> ⊢ (long)
    simp only [S, Finset.mem_sigma, Finset.mem_range, Sigma.mk.injEq, heq_eq_eq] at a hx ht ⊢
    --> a : n < NC ∧ i < count 0 n;  hx : x < 2;  ht : t < 30  ⊢ (long)
    obtain ⟨k1, k2, k3, k4, e5, e0, e1, e2, e3, e4⟩ := ite_one.1 ((H x hx t ht n a.1 i a.2).resolve_right (right_ne_zero_of_mul z))
    --> k1 : n + shift t % 10 - 1 < NC;  k2 : target x (shift t) n i < count 1 (n + shift t % 10 - 1)
    --> k3 : n + shift t % 10 - 1 + 1 - shift t % 10 = n
    --> k4 : origin x (shift t) (n + shift t % 10 - 1) (target x (shift t) n i) = i
    --> e5 : mm 1 (n + shift t % 10 - 1) (target x (shift t) n i) 5 = mm 0 n i 5
    --> e0 : mm 1 (n + shift t % 10 - 1) (target x (shift t) n i) 0 = bm x n i 0 + shift t / 100000
    --> e1 : mm 1 (n + shift t % 10 - 1) (target x (shift t) n i) 1 = bm x n i 1 + shift t / 10000 % 10
    --> e2 : mm 1 (n + shift t % 10 - 1) (target x (shift t) n i) 2 + 2 = bm x n i 2 + shift t / 1000 % 10
    --> e3 : mm 1 (n + shift t % 10 - 1) (target x (shift t) n i) 3 + 2 = bm x n i 3 + shift t / 100 % 10
    --> e4 : mm 1 (n + shift t % 10 - 1) (target x (shift t) n i) 4 + 1 = mm 0 n i 4 + shift t / 10 % 10
    --> ⊢ (long)
    refine ⟨⟨k1, k2⟩, ⟨k3, k4⟩, ?_⟩
    --> ⊢ MM 1 (n + shift t % 10 - 1) (target x (shift t) n i) y.1 * hh (n + shift t % 10 - 1) (ss gg mu y) = mon (zeta (mm 0 n i 5)) (bm x n i 0) (bm x n i 1) (bm x n i 2) (bm x n i 3) (mm 0 n i 4) y.1 * TX (shift t) y.1 * hh (n + shift t % 10 - 1) (ss gg mu y)
    have P {z : ℝ} (h : z ≠ 0) {a b c : ℕ} (e : a + b = c) : z ^ a = z ^ c / z ^ b := by rw [← e, pow_add]; /-> ⊢ z ^ a = z ^ a * z ^ b / z ^ b -/ field_simp
    rw [MM, mon, e5, e0, e1, P (xi_pos _).ne' e2, P h.2 e3, P h.1.r.ne' e4, mon, TX]; ring
  refine (Green.sum (Finset.range 2) (fun _ => 1) fun x _ => .sum S (fun a => coef a.1 a.2) fun a k =>
    green_half (hz a.1 (by grind) a.2 (by grind)) m o.le e RB (TH * RB) eps (bm x a.1 a.2 0) (bm x a.1 a.2 1) (bm x a.1 a.2 2) (bm x a.1 a.2 3) (mm 0 a.1 a.2 4) a.1).ae
    (fun y => ?_) (ae_fine.mono fun y h => ?_)
  --> y : Full
  --> ⊢ ∑ i ∈ Finset.range 2, 1 * ∑ i_1 ∈ S, coef i_1.fst i_1.snd * bas gg mu (zeta (mm 0 i_1.fst i_1.snd 5)) (bm i i_1.fst i_1.snd 0) (bm i i_1.fst i_1.snd 1) (bm i i_1.fst i_1.snd 2) (bm i i_1.fst i_1.snd 3) (mm 0 i_1.fst i_1.snd 4) i_1.fst y = FF 0 y + FF 0 (SW y)
  · simp [FF_eq, Finset.sum_range_succ, S, Finset.sum_sigma, bas, MM, bm, mon_sw, ss_sw]
  --> y : Full;  h : Fine y ∧ Fine (SW y)  ⊢ (long)
  · rw [K h.1, K h.2]
    simp [Finset.sum_range_succ, T, bm, mul_add (coef _ _), Finset.sum_add_distrib, add_div, Finset.sum_div, mul_div_assoc]; ring
end

/-! The quadratic forms in `numerics.py` are the norm, the energy and the weighted variance. -/
section
open Numerics
def ow : ℕ → Pair → ℝ
  | 0, x => DD x.1
  | 1, x => DD x.2
  | 2, x => DD x.1 * DD x.2
  | _, x => DD x.1 * DD x.2 ^ 2 * rr x.2 x.1
def Near (f : Pair → ℝ) (a δ : ℝ) : Prop := ∃ s, HasInt f (16 * π ^ 2 * s) ∧ |s - a| ≤ δ
variable {f g h : Pair → ℝ} {s t δ : ℝ}
lemma Near.sub (p : Near f s δ) (q : Near g t δ) (e : ∀ x, f x - g x = h x) : Near h (s - t) (2 * δ) := by
  obtain ⟨u, a, b⟩ := p; obtain ⟨v, c, d⟩ := q
  --> u : ℝ;  a : HasInt f (16 * π ^ 2 * u) volume;  b : |u - s| ≤ δ;  v : ℝ
  --> c : HasInt g (16 * π ^ 2 * v) volume;  d : |v - t| ≤ δ
  exact ⟨u - v, (a.sub c).congr e (by ring), by rw [abs_le] at *; /-> b : -δ ≤ u - s ∧ u - s ≤ δ;  d : -δ ≤ v - t ∧ v - t ≤ δ  ⊢ -(2 * δ) ≤ u - v - (s - t) ∧ u - v - (s - t) ≤ 2 * δ -/ constructor <;> linarith⟩
lemma Near.add (p : Near f s δ) (q : Near g t δ) (e : ∀ x, f x + g x = h x) : Near h (s + t) (2 * δ) := by
  obtain ⟨u, a, b⟩ := p; obtain ⟨v, c, d⟩ := q
  --> u : ℝ;  a : HasInt f (16 * π ^ 2 * u) volume;  b : |u - s| ≤ δ;  v : ℝ
  --> c : HasInt g (16 * π ^ 2 * v) volume;  d : |v - t| ≤ δ
  exact ⟨u + v, (a.add c).congr e (by ring), by rw [abs_le] at *; /-> b : -δ ≤ u - s ∧ u - s ≤ δ;  d : -δ ≤ v - t ∧ v - t ≤ δ  ⊢ -(2 * δ) ≤ u + v - (s + t) ∧ u + v - (s + t) ≤ 2 * δ -/ constructor <;> linarith⟩
lemma Near.mono (p : Near f s δ) (l : 0 ≤ δ → δ ≤ t) : Near f s t := let ⟨u, a, b⟩ := p; ⟨u, a, b.trans (l ((abs_nonneg _).trans b))⟩
lemma Near.sum (n) (c : ℕ → ℝ) {f : ℕ → Pair → ℝ} {s : ℕ → ℝ} (p : ∀ i < n, Near (f i) (s i) δ) :
    Near (fun x => ∑ i ∈ Finset.range n, c i * f i x) (∑ i ∈ Finset.range n, c i * s i) ((∑ i ∈ Finset.range n, |c i|) * δ) := by
  simp only [← Finset.mem_range] at p
  --> p : ∀ i ∈ Finset.range n, Near (f i) (s i) δ
  choose! u a b using p
  --> u : ℕ → ℝ;  a : ∀ i ∈ Finset.range n, HasInt (f i) (16 * π ^ 2 * u i) volume
  --> b : ∀ i ∈ Finset.range n, |u i - s i| ≤ δ
  refine ⟨∑ i ∈ Finset.range n, c i * u i, (HasInt.sum _ fun i k => (a i k).mul _).congr (fun _ => rfl) (by rw [Finset.mul_sum]; congr! 1; ring), ?_⟩
  --> ⊢ |∑ i ∈ Finset.range n, c i * u i - ∑ i ∈ Finset.range n, c i * s i| ≤ (∑ i ∈ Finset.range n, |c i|) * δ
  rw [← Finset.sum_sub_distrib, Finset.sum_mul]
  --> ⊢ |∑ x ∈ Finset.range n, (c x * u x - c x * s x)| ≤ ∑ i ∈ Finset.range n, |c i| * δ
  exact (Finset.abs_sum_le_sum_abs _ _).trans (Finset.sum_le_sum fun i k => by grw [← mul_sub, abs_mul, b i k])
def Table (p : ℕ) : Prop := ∀ a b c d k, a + b + c + d + k + 2 ≤ deg p ∧ (b + d) % 2 = 0 →
  ok (tlen p) a b c d k = 1 ∧ Near (fun x => wt x * mon (al p) a b c d k x) (two p (enc a b c d k) 0) tol
lemma Table.dt {p} (T : Table p) {w} (hw : w < 4) (a b c d k) (l : a + b + c + d + k + 4 * max w 1 ≤ deg p) (e : (b + d) % 2 = 0) :
    Near (fun x => wt x * ow w x * mon (al p) a b c d k x) (weighted w p a b c d k) (8 * tol) := by
  rw [weighted]
  --> ⊢ Near … (if w = 0 then timesD1 p a b c d k else if w = 1 then two p (enc a b (c + 2) d k) 0 - two p (enc a b c (d + 2) k) 0 else if w = 2 then timesDD p a b c d k else timesDD p a b (c + 2) d (k + 1) - timesDD p a b c (d + 2) (k + 1)) (8 * tol)
  have A (c d k) (h : a + b + c + d + k + 4 ≤ deg p ∧ (b + d) % 2 = 0) : Near (fun x => wt x * ow 0 x * mon (al p) a b c d k x) (timesD1 p a b c d k) _ :=
    (T (a + 2) b c d k (by omega)).2.sub (T a (b + 2) c d k (by omega)).2 fun x => by simp only [ow, mon, DD]; ring
  --> A : ∀ (c d k : ℕ), a + b + c + d + k + 4 ≤ deg p ∧ (b + d) % 2 = 0 → Near (fun x => wt x * ow 0 x * mon (al p) a b c d k x) (timesD1 p a b c d k) (2 * tol)
  have B (c d k) (h : a + b + c + d + k + 6 ≤ deg p ∧ (b + d) % 2 = 0) : Near (fun x => wt x * ow 2 x * mon (al p) a b c d k x) (timesDD p a b c d k) _ :=
    (A (c + 2) d k (by omega)).sub (A c (d + 2) k (by omega)) fun x => by simp only [ow, mon, DD]; /-> l : a + b + c✝ + d✝ + k✝ + 4 * max w 1 ≤ deg p;  e : (b + d✝) % 2 = 0;  h : a + b + c + d + k + 6 ≤ deg p ∧ (b + d) % 2 = 0;  x : Pair  ⊢ (long) -/ ring
  --> B : ∀ (c d k : ℕ), a + b + c + d + k + 6 ≤ deg p ∧ (b + d) % 2 = 0 → Near (fun x => wt x * ow 2 x * mon (al p) a b c d k x) (timesDD p a b c d k) (2 * (2 * tol))
  interval_cases w
  --> hw : 0 < 4;  l : a + b + c + d + k + 4 * max 0 1 ≤ deg p
  --> ⊢ Near (fun x => wt x * ow 0 x * mon (al p) a b c d k x) (if 0 = 0 then timesD1 p a b c d k else if 0 = 1 then … else if 0 = 2 then timesDD p a b c d k else …) (8 * tol)
  · exact (A c d k (by omega)).mono fun _ => by linarith
  --> hw : 1 < 4;  l : a + b + c + d + k + 4 * max 1 1 ≤ deg p
  --> ⊢ Near (fun x => wt x * ow 1 x * mon (al p) a b c d k x) (if 1 = 0 then timesD1 p a b c d k else if 1 = 1 then … else if 1 = 2 then timesDD p a b c d k else …) (8 * tol)
  · exact ((T a b (c + 2) d k (by omega)).2.sub (T a b c (d + 2) k (by omega)).2 fun x => by simp only [ow, mon, DD]; ring).mono fun _ => by linarith
  --> hw : 2 < 4;  l : a + b + c + d + k + 4 * max 2 1 ≤ deg p
  --> ⊢ Near (fun x => wt x * ow 2 x * mon (al p) a b c d k x) (if 2 = 0 then timesD1 p a b c d k else if 2 = 1 then … else if 2 = 2 then timesDD p a b c d k else …) (8 * tol)
  · exact (B c d k (by omega)).mono fun _ => by linarith
  --> hw : 3 < 4;  l : a + b + c + d + k + 4 * max 3 1 ≤ deg p
  --> ⊢ Near (fun x => wt x * ow 3 x * mon (al p) a b c d k x) (if 3 = 0 then timesD1 p a b c d k else if 3 = 1 then … else if 3 = 2 then timesDD p a b c d k else …) (8 * tol)
  · exact ((B (c + 2) d (k + 1) (by omega)).sub (B c (d + 2) (k + 1) (by omega)) fun x => by simp only [ow, mon, DD]; ring).mono fun _ => by linarith
lemma Near.total (n) {f : ℕ → Pair → ℝ} {s δ : ℕ → ℝ} (p : ∀ i < n, Near (f i) (s i) (δ i)) :
    Near (fun x => ∑ i ∈ Finset.range n, f i x) (∑ i ∈ Finset.range n, s i) (∑ i ∈ Finset.range n, δ i) := by
  simp only [← Finset.mem_range] at p
  --> p : ∀ i ∈ Finset.range n, Near (f i) (s i) (δ i)
  choose! u a b using p
  --> u : ℕ → ℝ;  a : ∀ i ∈ Finset.range n, HasInt (f i) (16 * π ^ 2 * u i) volume
  --> b : ∀ i ∈ Finset.range n, |u i - s i| ≤ δ i
  refine ⟨∑ i ∈ Finset.range n, u i, (HasInt.sum _ a).congr (fun _ => rfl) (Finset.mul_sum _ _ _).symm, ?_⟩
  --> ⊢ |∑ i ∈ Finset.range n, u i - ∑ i ∈ Finset.range n, s i| ≤ ∑ i ∈ Finset.range n, δ i
  rw [← Finset.sum_sub_distrib]
  --> ⊢ |∑ x ∈ Finset.range n, (u x - s x)| ≤ ∑ i ∈ Finset.range n, δ i
  exact (Finset.abs_sum_le_sum_abs _ _).trans (Finset.sum_le_sum b)

def Grid : Prop := ∀ a < ND + 1, ∀ i < ND + 1, (i ≤ a ∨ divided a i = 0) ∧
  ∑ k ∈ Finset.range (a + 1 - i), divided a (i + k) * newton (i + k) i = (if i = a then 1 else 0) ∧ (a < i ∨ point (tri a i) 0 = i ∧ point (tri a i) 1 = a - i)
lemma tri_flip (n) (F : ℕ → ℕ → ℝ) : ∑ i ∈ Finset.range n, ∑ u ∈ Finset.range (i + 1), F i u = ∑ u ∈ Finset.range n, ∑ k ∈ Finset.range (n - u), F (u + k) u := by
  rw [← Finset.sum_range_diag_flip]; congr! 2 with i _ u h; congr 1; grind
def toNewton (f : ℕ → ℝ) (i : ℕ) : ℝ := (∑ a ∈ Finset.range (i + 1), newton i a * f a) / fact i
def toNodes (n : ℕ) (f : ℕ → ℝ) (u : ℕ) : ℝ := ∑ k ∈ Finset.range (n - u), Numerics.diff (u + k) u * f (u + k)
lemma fact_ne (i) : fact i ≠ 0 := by unfold fact; /-> ⊢ ↑i.factorial ≠ 0 -/ positivity
lemma nodes_sum (n f a) : ∑ u ∈ Finset.range n, toNodes n f u * (node u / 32) ^ a = ∑ i ∈ Finset.range n, divided a i * fact i * f i := by
  simp only [toNodes, divided, div_mul_cancel₀ _ (fact_ne _), Finset.sum_mul]; rw [tri_flip]; congr! 2; /-> a✝¹ : x✝¹ ∈ Finset.range n;  a✝ : x✝ ∈ Finset.range (n - x✝¹)  ⊢ diff (x✝¹ + x✝) x✝¹ * f (x✝¹ + x✝) * (node x✝¹ / 32) ^ a = diff (x✝¹ + x✝) x✝¹ * (node x✝¹ / 32) ^ a * f (x✝¹ + x✝) -/ ring
lemma Grid.newton_sum (H : Grid) {n a} (h : a < n) (l : n ≤ ND + 1) (f g : ℕ → ℝ) (e : ∀ i ≤ a, g i = toNewton f i) :
    ∑ i ∈ Finset.range n, divided a i * fact i * g i = f a := by
  rw [← Finset.sum_subset_zero_on_sdiff (Finset.range_mono (show a + 1 ≤ n from h)) (f := fun i => ∑ b ∈ Finset.range (i + 1), divided a i * newton i b * f b)
    (fun i m => by simp [(H a (by omega) i (by grind)).1.resolve_left (by grind)]) fun i m => by
      --> i : ℕ;  m : i ∈ Finset.range (a + 1)
      --> ⊢ ∑ b ∈ Finset.range (i + 1), divided a i * newton i b * f b = divided a i * fact i * g i
      rw [e i (by grind), toNewton, mul_assoc, mul_div_cancel₀ _ (fact_ne i)]; simp only [Finset.mul_sum, mul_assoc], tri_flip]
  --> ⊢ ∑ u ∈ Finset.range (a + 1), ∑ k ∈ Finset.range (a + 1 - u), divided a (u + k) * newton (u + k) u * f u = f a
  rw [Finset.sum_congr rfl fun i m => by rw [← Finset.sum_mul, (H a (by omega) i (by grind)).2.1]]; /-> ⊢ ∑ i ∈ Finset.range (a + 1), (if i = a then 1 else 0) * f i = f a -/ simp
def gridW (n : ℕ) (T : ℕ → ℕ → ℝ) (u v : ℕ) : ℝ := toNodes (n - v) (fun i => toNodes (n - i) (toNewton fun c => toNewton (T · c) i) v) u
lemma Grid.exact (H : Grid) {n a c} (h : a + c < n) (l : n ≤ ND + 1) (T) :
    ∑ r ∈ Finset.range n, ∑ u ∈ Finset.range (r + 1), gridW n T u (r - u) * (node u / 32) ^ a * (node (r - u) / 32) ^ c = T a c := by
  have S (F : ℕ → ℕ → ℝ) : ∑ u ∈ Finset.range n, ∑ v ∈ Finset.range (n - u), F u v = ∑ v ∈ Finset.range n, ∑ u ∈ Finset.range (n - v), F u v :=
    Finset.sum_comm' (by grind)
  rw [Finset.sum_range_diag_flip n fun u v => gridW n T u v * (node u / 32) ^ a * (node v / 32) ^ c, S]
  --> ⊢ ∑ v ∈ Finset.range n, ∑ u ∈ Finset.range (n - v), gridW n T u v * (node u / 32) ^ a * (node v / 32) ^ c = T a c
  simp only [← Finset.sum_mul, gridW, nodes_sum]
  --> ⊢ ∑ v ∈ Finset.range n, (∑ i ∈ Finset.range (n - v), divided a i * fact i * toNodes (n - i) (toNewton fun c => toNewton (fun x => T x c) i) v) * (node v / 32) ^ c = T a c
  simp only [Finset.sum_mul]; rw [S]
  --> ⊢ ∑ v ∈ Finset.range n, ∑ u ∈ Finset.range (n - v), divided a v * fact v * toNodes (n - v) (toNewton fun c => toNewton (fun x => T x c) v) u * (node u / 32) ^ c = T a c
  simp only [mul_assoc (divided _ _ * fact _), ← Finset.mul_sum, nodes_sum]
  --> ⊢ ∑ x ∈ Finset.range n, divided a x * fact x * ∑ i ∈ Finset.range (n - x), divided c i * fact i * toNewton (fun c => toNewton (fun x => T x c) x) i = T a c
  exact H.newton_sum (by omega) l (T · c) _ fun i k => H.newton_sum (by omega) (by omega) (fun c => toNewton (T · c) i) _ fun _ _ => rfl
def live (w p i : ℕ) : ℕ := if ex i 0 + ex i 1 + ex i 2 + ex i 3 + ex i 4 + 4 * max w 1 ≤ deg p then 1 else 0
def w0 (w p x i : ℕ) : ℝ := if live w p i = 1 then weighted (w + x) p (ex i 0) (ex i 1) (ex i 2) (ex i 3) (ex i 4) + big - big else 0
def w1 (w p x i : ℕ) : ℝ := if live w p i = 1 then toNewton (fun a => w0 w p x (move i a (ex i 2))) (ex i 0) + big - big else 0
def w2 (w p x i : ℕ) : ℝ := if live w p i = 1 then toNewton (fun c => w1 w p x (move i (ex i 0) c)) (ex i 2) + big - big else 0
def w3 (w p x i : ℕ) : ℝ := if live w p i = 1 then ∑ k ∈ Finset.range (ex i 4 + 1), Numerics.diff (ex i 2 + k) (ex i 2) * w2 w p x (move i (ex i 0) (ex i 2 + k)) else 0
def w4 (w p x i : ℕ) : ℝ := if live w p i = 1 then
  ∑ k ∈ Finset.range (ex i 4 + 1), Numerics.diff (ex i 0 + k) (ex i 0) * w3 w p x (move i (ex i 0 + k) (ex i 2)) + bigger - bigger else 0
lemma Table.grid {p} (T : Table p) (H : Grid) (w x a b c d k t) (ht : a + c + k = t) (l : t + b + d + 4 * max w 1 ≤ deg p ∧ (b + d) % 2 = 0 ∧ t ≤ ND) :
    ∑ r ∈ Finset.range (t + 1), ∑ u ∈ Finset.range (r + 1), w4 w p x (enc u b (r - u) d (t - r)) * (node u / 32) ^ a * (node (r - u) / 32) ^ c = weighted (w + x) p a b c d k := by
  obtain ⟨I, hI⟩ : ∃ I : ℕ → ℕ → ℕ, ∀ u v, I u v = enc u b v d (t - (u + v)) := ⟨_, fun _ _ => rfl⟩
  have D (u v) (h : u + v ≤ t) : (ex (I u v) 0 = u ∧ ex (I u v) 1 = b ∧ ex (I u v) 2 = v ∧ ex (I u v) 3 = d ∧ ex (I u v) 4 = t - (u + v)) ∧
      live w p (I u v) = 1 ∧ ∀ a c, move (I u v) a c = I a c := by
    have e := (ite_one.1 (T u b v d (t - (u + v)) (by omega)).1).2
    --> e : ex (enc u b v d (t - (u + v))) 0 = u ∧ ex (enc u b v d (t - (u + v))) 1 = b ∧ ex (enc u b v d (t - (u + v))) 2 = v ∧ ex (enc u b v d (t - (u + v))) 3 = d ∧ ex (enc u b v d (t - (u + v))) 4 = t - (u + v)
    rw [← hI] at e
    --> e : ex (I u v) 0 = u ∧ ex (I u v) 1 = b ∧ ex (I u v) 2 = v ∧ ex (I u v) 3 = d ∧ ex (I u v) 4 = t - (u + v)
    exact ⟨e, if_pos (by omega), fun a c => by simp only [move, e, Nat.add_sub_cancel' h, hI a c]⟩
  let F := fun a c => weighted (w + x) p a b c d (t - (a + c))
  have A0 (u v) (h : u + v ≤ t) : w0 w p x (I u v) = F u v := by simp only [w0, D u v h, if_true, add_sub_cancel_right, F]
  have A1 (u v) (h : u + v ≤ t) : w1 w p x (I u v) = toNewton (F · v) u := by
    simp only [w1, D u v h, if_true, add_sub_cancel_right, toNewton]; congr! 3 with i m; /-> i : ℕ;  m : i ∈ Finset.range (u + 1)  ⊢ w0 w p x (I i v) = F i v -/ exact A0 _ _ (by grind)
  have A2 (u v) (h : u + v ≤ t) : w2 w p x (I u v) = toNewton (fun c => toNewton (F · c) u) v := by
    simp only [w2, D u v h, if_true, add_sub_cancel_right]; rw [toNewton, toNewton]; congr! 3 with i m; /-> i : ℕ;  m : i ∈ Finset.range (v + 1)  ⊢ w1 w p x (I u i) = toNewton (fun x => F x i) u -/ exact A1 _ _ (by grind)
  have A3 (u v) (h : u + v ≤ t) : w3 w p x (I u v) = toNodes (t + 1 - u) (toNewton fun c => toNewton (F · c) u) v := by
    simp only [w3, D u v h, if_true]; /-> ⊢ ∑ x_1 ∈ Finset.range (t - (u + v) + 1), diff (v + x_1) v * w2 w p x (I u (v + x_1)) = … -/ exact Finset.sum_congr (congrArg _ (by omega)) fun i m => by rw [A2]; rw [Finset.mem_range] at m; /-> i : ℕ;  m : i < t + 1 - u - v  ⊢ u + (v + i) ≤ t -/ omega
  have A4 (u v) (h : u + v ≤ t) : w4 w p x (I u v) = gridW (t + 1) F u v := by
    simp only [w4, D u v h, if_true, add_sub_cancel_right]; /-> ⊢ ∑ x_1 ∈ Finset.range (t - (u + v) + 1), diff (u + x_1) u * w3 w p x (I (u + x_1) v) = gridW (t + 1) F u v -/ exact Finset.sum_congr (congrArg _ (by omega)) fun i m => by rw [A3]; rw [Finset.mem_range] at m; /-> i : ℕ;  m : i < t + 1 - v - u  ⊢ u + i + v ≤ t -/ omega
  refine Eq.trans (Finset.sum_congr rfl fun r hr => Finset.sum_congr rfl fun u hu => ?_) ((H.exact (n := t + 1) (a := a) (c := c) (by omega) (by omega) F).trans (congrArg (weighted (w + x) p a b c d) (show t - (a + c) = k by omega)))
  --> r : ℕ;  hr : r ∈ Finset.range (t + 1);  u : ℕ;  hu : u ∈ Finset.range (r + 1)
  --> ⊢ … = gridW (t + 1) F u (r - u) * (node u / 32) ^ a * (node (r - u) / 32) ^ c
  rw [Finset.mem_range] at hr hu
  --> hr : r < t + 1;  hu : u < r + 1  ⊢ … = (fun u => …) u
  beta_reduce; /-> ⊢ w4 w p x (enc u b (r - u) d (t - r)) * (node u / 32) ^ a * (node (r - u) / 32) ^ c = gridW (t + 1) F u (r - u) * (node u / 32) ^ a * (node (r - u) / 32) ^ c -/ rw [← A4 _ _ (by omega), hI, Nat.add_sub_cancel' (by omega)]
def Grp (l n G : ℕ) : Prop := gr G 0 ≤ TM ∧ gr G 4 = l ∧ gr G 5 = n ∧ ∀ j < gr G 7, groupOk l n G (gr G 6 + j) = 1
def onGrid (w p G H : ℕ) (f g : ℕ → ℕ → ℝ) : ℝ := ∑ r ∈ Finset.range (gr G 0 + gr H 0 + 1), ∑ u ∈ Finset.range (r + 1),
  (w4 w p 0 (enc u (gr G 1 + gr H 1) (r - u) (gr G 2 + gr H 2) (gr G 0 + gr H 0 - r)) * f r u +
    w4 w p (1 - w) (enc u (gr G 2 + gr H 1) (r - u) (gr G 1 + gr H 2) (gr G 0 + gr H 0 - r)) * f r (r - u)) * g r u
def direct (w l m p n G H i j : ℕ) : ℝ := w0 w p 0 (enc (mm l n i 0 + mm m n j 0) (gr G 1 + gr H 1) (mm l n i 2 + mm m n j 2) (gr G 2 + gr H 2) (mm l n i 4 + mm m n j 4)) +
  w0 w p (1 - w) (enc (mm l n i 2 + mm m n j 0) (gr G 2 + gr H 1) (mm l n i 0 + mm m n j 2) (gr G 1 + gr H 2) (mm l n i 4 + mm m n j 4))
lemma Table.w0 {p} (T : Table p) (w x a b c d k) (l : a + b + c + d + k + 4 * max w 1 ≤ deg p ∧ (b + d) % 2 = 0) : w0 w p x (enc a b c d k) = weighted (w + x) p a b c d k := by
  simp only [H2.w0, live, (ite_one.1 (T a b c d k (by omega)).1).2, l.1, if_true, add_sub_cancel_right]
def cell (w l m p G H : ℕ) : ℝ := if pair (gr G 3) (gr H 3) = p then if gr G 7 * (gr H 7 + 1) * 6 < (gr G 0 + gr H 0 + 1) * (gr G 0 + gr H 0 + 2) * 5 then
  ∑ i ∈ Finset.range (gr G 7), co l (gr G 5) (gr G 6 + i) * ∑ j ∈ Finset.range (gr H 7), co m (gr G 5) (gr H 6 + j) * direct w l m p (gr G 5) G H (gr G 6 + i) (gr H 6 + j)
  else onGrid w p G H (fun r u => value G (tri r u)) (fun r u => value H (tri r u)) else 0
def rows (l m n : ℕ) (E : ℕ → ℕ → ℝ) : ℝ := ∑ i ∈ Finset.range (gcount l n), if i < gcount l n then if l = m then
  E (gfirst l n + i) (gfirst m n + i) + 2 * ∑ j ∈ Finset.range i, E (gfirst l n + i) (gfirst m n + j)
  else ∑ j ∈ Finset.range (gcount m n), E (gfirst l n + i) (gfirst m n + j) else 0
lemma form_eq (w l m) : form w l m = ∑ n ∈ Finset.range NC, 2 ^ n * n.factorial * rows l m n fun G H => ∑ p ∈ Finset.range (NP - 2), cell w l m p G H := by
  change ∑ p ∈ Finset.range (NP - 2), ∑ n ∈ Finset.range NC, 2 ^ n * n.factorial * rows l m n (cell w l m p) = _
  --> ⊢ ∑ p ∈ Finset.range (NP - 2), ∑ n ∈ Finset.range NC, 2 ^ n * ↑n.factorial * rows l m n (cell w l m p) = …
  rw [Finset.sum_comm]; simp only [← Finset.mul_sum, rows]; congr! 2
  --> a✝ : x✝ ∈ Finset.range NC  ⊢ (long)
  rw [Finset.sum_comm]; congr! 1
  --> a✝¹ : x✝¹ ∈ Finset.range NC;  a✝ : x✝ ∈ Finset.range (gcount l x✝¹)  ⊢ (long)
  split_ifs
  --> h✝¹ : x✝ < gcount l x✝¹;  h✝ : l = m
  --> ⊢ ∑ x ∈ Finset.range (NP - 2), (cell w l m x (gfirst l x✝¹ + x✝) (gfirst m x✝¹ + x✝) + 2 * ∑ j ∈ Finset.range x✝, cell w l m x (gfirst l x✝¹ + x✝) (gfirst m x✝¹ + j)) = ∑ p ∈ Finset.range (NP - 2), cell w l m p (gfirst l x✝¹ + x✝) (gfirst m x✝¹ + x✝) + 2 * ∑ x ∈ Finset.range x✝, ∑ p ∈ Finset.range (NP - 2), cell w l m p (gfirst l x✝¹ + x✝) (gfirst m x✝¹ + x)
  · rw [Finset.sum_add_distrib, ← Finset.mul_sum, Finset.sum_comm]
  --> h✝¹ : x✝ < gcount l x✝¹;  h✝ : ¬l = m
  --> ⊢ ∑ x ∈ Finset.range (NP - 2), ∑ j ∈ Finset.range (gcount m x✝¹), cell w l m x (gfirst l x✝¹ + x✝) (gfirst m x✝¹ + j) = ∑ x ∈ Finset.range (gcount m x✝¹), ∑ p ∈ Finset.range (NP - 2), cell w l m p (gfirst l x✝¹ + x✝) (gfirst m x✝¹ + x)
  · exact Finset.sum_comm
  --> h✝ : ¬x✝ < gcount l x✝¹  ⊢ ∑ x ∈ Finset.range (NP - 2), 0 = 0
  · simp
structure Lists : Prop where
  mono : ∀ l < 2, ∀ n < NC, ∀ j < count l n, mm l n j 5 < NS ∧ (mm l n j 1 + mm l n j 3 + n) % 2 = 0 ∧
    mm l n j 0 + mm l n j 1 + mm l n j 2 + mm l n j 3 + mm l n j 4 ≤ sdeg (mm l n j 5) + 4 * l
  sect : ∀ s < NS, ∀ t < NS, 0 < zeta s ∧ pair s t < NP - 2 ∧ al (pair s t) = zeta s + zeta t ∧ sdeg s + sdeg t + 12 ≤ deg (pair s t)
  grid : Grid
  top : 2 * TM ≤ ND
  group : ∀ l < 2, ∀ n < NC, count l n = ∑ h ∈ Finset.range (gcount l n), gr (gfirst l n + h) 7 ∧
    ∀ i < gcount l n, gr (gfirst l n + i) 6 = ∑ h ∈ Finset.range i, gr (gfirst l n + h) 7 ∧ Grp l n (gfirst l n + i)
  table : ∀ p < NP, Table p
lemma Lists.pos (L : Lists) {l} (hl : l < 2) (n) (hn : n < NC) (j) (hj : j < count l n) : 0 < zeta (mm l n j 5) :=
  have h := (L.mono l hl n hn j hj).1; (L.sect _ h _ h).1
def KK (w : ℕ) (f g : Pair → ℝ) (x : Pair) : ℝ := wt x * (ow w x * f x + ow (max w 1) x * f (x.2, x.1)) * g x
lemma KK_sum (w l m n n') : KK w (PP l n) (PP m n') = fun x =>
    ∑ i ∈ Finset.range (count l n), co l n i * ∑ j ∈ Finset.range (count m n'), co m n' j * KK w (MM l n i) (MM m n' j) x := by
  ext x; simp only [KK, PP, Finset.mul_sum, ← Finset.sum_add_distrib, Finset.sum_mul]; rw [Finset.sum_comm]; congr! 2; /-> x : Pair;  a✝¹ : x✝¹ ∈ Finset.range (count l n);  a✝ : x✝ ∈ Finset.range (count m n')  ⊢ wt x * (ow w x * (co l n x✝¹ * MM l n x✝¹ x) + ow (max w 1) x * (co l n x✝¹ * MM l n x✝¹ (x.2, x.1))) * (co m n' x✝ * MM m n' x✝ x) = co l n x✝¹ * (co m n' x✝ * (wt x * (ow w x * MM l n x✝¹ x + ow (max w 1) x * MM l n x✝¹ (x.2, x.1)) * MM m n' x✝ x)) -/ ring
lemma triangle (c : ℕ → ℝ) (K : ℕ → ℕ → ℝ) (n) : ∑ i ∈ Finset.range n, c i * (c i * K i i + 2 * ∑ j ∈ Finset.range i, c j * K i j) =
    ∑ i ∈ Finset.range n, c i * ∑ j ∈ Finset.range n, c j * K (max i j) (min i j) := by
  induction n with
  --> ⊢ ∑ i ∈ Finset.range 0, … = ∑ i ∈ Finset.range 0, c i * ∑ j ∈ Finset.range 0, c j * K (max i j) (min i j)
  | zero => simp
  | succ n ih =>
    --> ih : ∑ i ∈ Finset.range n, c i * (c i * K i i + 2 * ∑ j ∈ Finset.range i, c j * K i j) = ∑ i ∈ Finset.range n, c i * ∑ j ∈ Finset.range n, c j * K (max i j) (min i j)
    --> ⊢ ∑ i ∈ Finset.range (n + 1), … = ∑ i ∈ Finset.range (n + 1), c i * ∑ j ∈ Finset.range (n + 1), c j * K (max i j) (min i j)
    have e : ∑ j ∈ Finset.range n, c j * K (max j n) (min j n) = ∑ j ∈ Finset.range n, c j * K n j :=
      Finset.sum_congr rfl fun j k => by simp [(Finset.mem_range.1 k).le]
    rw [Finset.sum_range_succ, ih]; simp only [Finset.sum_range_succ, mul_add, Finset.sum_add_distrib, max_comm n, min_comm n, e, max_self, min_self]
    --> ⊢ ∑ i ∈ Finset.range n, c i * ∑ j ∈ Finset.range n, c j * K (max i j) (min i j) + (c n * (c n * K n n) + c n * (2 * ∑ j ∈ Finset.range n, c j * K n j)) = ∑ i ∈ Finset.range n, c i * ∑ j ∈ Finset.range n, c j * K (max i j) (min i j) + c n * ∑ j ∈ Finset.range n, c j * K n j + (∑ x ∈ Finset.range n, c x * (c n * K (max x n) (min x n)) + c n * (c n * K n n))
    rw [show ∑ j ∈ Finset.range n, c j * (c n * K (max j n) (min j n)) = c n * ∑ j ∈ Finset.range n, c j * K n j by rw [← e, Finset.mul_sum]; congr! 1; ring]; /-> ⊢ … = … + (c n * ∑ j ∈ Finset.range n, c j * K n j + c n * (c n * K n n)) -/ ring
lemma Lists.regroup (L : Lists) {l n} (hl : l < 2) (hn : n < NC) (f : ℕ → ℝ) : ∑ j ∈ Finset.range (count l n), f j =
    ∑ i ∈ Finset.range (gcount l n), ∑ j ∈ Finset.range (gr (gfirst l n + i) 7), f (gr (gfirst l n + i) 6 + j) := by
  obtain ⟨e, h⟩ := L.group l hl n hn
  --> e : count l n = ∑ h ∈ Finset.range (gcount l n), gr (gfirst l n + h) 7
  --> h : ∀ i < gcount l n, gr (gfirst l n + i) 6 = ∑ h ∈ Finset.range i, gr (gfirst l n + h) 7 ∧ Grp l n (gfirst l n + i)
  rw [e]; clear e; generalize gcount l n = N at h
  --> N : ℕ
  --> h : ∀ i < N, gr (gfirst l n + i) 6 = ∑ h ∈ Finset.range i, gr (gfirst l n + h) 7 ∧ Grp l n (gfirst l n + i)
  --> ⊢ ∑ j ∈ Finset.range (∑ h ∈ Finset.range N, gr (gfirst l n + h) 7), f j = ∑ i ∈ Finset.range N, …
  induction N with
  --> h : ∀ i < 0, gr (gfirst l n + i) 6 = ∑ h ∈ Finset.range i, gr (gfirst l n + h) 7 ∧ Grp l n (gfirst l n + i)
  --> ⊢ ∑ j ∈ Finset.range (∑ h ∈ Finset.range 0, gr (gfirst l n + h) 7), f j = ∑ i ∈ Finset.range 0, …
  | zero => simp
  --> ih : (∀ i < N, gr (gfirst l n + i) 6 = ∑ h ∈ Finset.range i, gr (gfirst l n + h) 7 ∧ Grp l n (gfirst l n + i)) → ∑ j ∈ Finset.range (∑ h ∈ Finset.range N, gr (gfirst l n + h) 7), f j = ∑ i ∈ Finset.range N, ∑ j ∈ Finset.range (gr (gfirst l n + i) 7), f (gr (gfirst l n + i) 6 + j)
  --> h : ∀ i < N + 1, gr (gfirst l n + i) 6 = ∑ h ∈ Finset.range i, gr (gfirst l n + h) 7 ∧ Grp l n (gfirst l n + i)
  --> ⊢ ∑ j ∈ Finset.range (∑ h ∈ Finset.range (N + 1), gr (gfirst l n + h) 7), f j = ∑ i ∈ Finset.range (N + 1), …
  | succ N ih => rw [Finset.sum_range_succ _ N, Finset.sum_range_succ _ N, Finset.sum_range_add, ih fun i k => h i (by omega), (h N (by omega)).1]
def PG (l n G : ℕ) (x : Pair) : ℝ := ∑ j ∈ Finset.range (gr G 7), co l n (gr G 6 + j) * MM l n (gr G 6 + j) x
def mass (l n G : ℕ) : ℝ := ∑ j ∈ Finset.range (gr G 7), |co l n (gr G 6 + j)|
lemma Lists.cell (L : Lists) {w l m n G H} (hl : l < 2) (hm : m < 2) (hw : l + m + max w 1 ≤ 3) (hn : n < NC) (g : Grp l n G) (h : Grp m n H) :
    Near (KK w (PG l n G) (PG m n H)) (∑ p ∈ Finset.range (NP - 2), cell w l m p G H) (mass l n G * (mass m n H * (2 * (8 * tol)))) := by
  let X := fun l j r u => (node u / 32) ^ mm l n j 0 * (node (r - u) / 32) ^ mm l n j 2
  have top := L.top; have g1 := g.1; have h1 := h.1
  --> top : 2 * TM ≤ ND;  g1 : gr G 0 ≤ TM;  h1 : gr H 0 ≤ TM
  have E (i) (hi : i < gr G 7) (j) (hj : j < gr H 7) : Near (KK w (MM l n (gr G 6 + i)) (MM m n (gr H 6 + j)))
      (if pair (gr G 3) (gr H 3) < NP - 2 then onGrid w (pair (gr G 3) (gr H 3)) G H (X l (gr G 6 + i)) (X m (gr H 6 + j)) else 0) (2 * (8 * tol)) ∧
      direct w l m (pair (gr G 3) (gr H 3)) n G H (gr G 6 + i) (gr H 6 + j) = onGrid w (pair (gr G 3) (gr H 3)) G H (X l (gr G 6 + i)) (X m (gr H 6 + j)) := by
    have A := ite_one.1 (g.2.2.2 i hi); have B := ite_one.1 (h.2.2.2 j hj)
    --> A : gr G 6 + i < count l n ∧ mm l n (gr G 6 + i) 0 + mm l n (gr G 6 + i) 2 + mm l n (gr G 6 + i) 4 = gr G 0 ∧ mm l n (gr G 6 + i) 1 = gr G 1 ∧ mm l n (gr G 6 + i) 3 = gr G 2 ∧ mm l n (gr G 6 + i) 5 = gr G 3
    --> B : gr H 6 + j < count m n ∧ mm m n (gr H 6 + j) 0 + mm m n (gr H 6 + j) 2 + mm m n (gr H 6 + j) 4 = gr H 0 ∧ mm m n (gr H 6 + j) 1 = gr H 1 ∧ mm m n (gr H 6 + j) 3 = gr H 2 ∧ mm m n (gr H 6 + j) 5 = gr H 3
    generalize gr G 6 + i = i, gr H 6 + j = j at A B
    --> hi : i✝ < gr G 7;  hj : j✝ < gr H 7
    --> A : i < count l n ∧ mm l n i 0 + mm l n i 2 + mm l n i 4 = gr G 0 ∧ mm l n i 1 = gr G 1 ∧ mm l n i 3 = gr G 2 ∧ mm l n i 5 = gr G 3
    --> B : j < count m n ∧ mm m n j 0 + mm m n j 2 + mm m n j 4 = gr H 0 ∧ mm m n j 1 = gr H 1 ∧ mm m n j 3 = gr H 2 ∧ mm m n j 5 = gr H 3
    --> ⊢ Near (KK w (MM l n i) (MM m n j)) (if pair (gr G 3) (gr H 3) < NP - 2 then onGrid w (pair (gr G 3) (gr H 3)) G H (X l i) (X m j) else 0) (2 * (8 * tol)) ∧ direct w l m (pair (gr G 3) (gr H 3)) n G H i j = onGrid w (pair (gr G 3) (gr H 3)) G H (X l i) (X m j)
    obtain ⟨hi, a0, a1, a2, a3⟩ := A; obtain ⟨hj, b0, b1, b2, b3⟩ := B
    --> hi : i < count l n;  a0 : mm l n i 0 + mm l n i 2 + mm l n i 4 = gr G 0;  a1 : mm l n i 1 = gr G 1
    --> a2 : mm l n i 3 = gr G 2;  a3 : mm l n i 5 = gr G 3;  hj : j < count m n
    --> b0 : mm m n j 0 + mm m n j 2 + mm m n j 4 = gr H 0;  b1 : mm m n j 1 = gr H 1
    --> b2 : mm m n j 3 = gr H 2;  b3 : mm m n j 5 = gr H 3
    obtain ⟨s, p, d⟩ := L.mono l hl n hn i hi; obtain ⟨s', p', d'⟩ := L.mono m hm n hn j hj
    --> s : mm l n i 5 < NS;  p : (mm l n i 1 + mm l n i 3 + n) % 2 = 0
    --> d : mm l n i 0 + mm l n i 1 + mm l n i 2 + mm l n i 3 + mm l n i 4 ≤ sdeg (mm l n i 5) + 4 * l
    --> s' : mm m n j 5 < NS;  p' : (mm m n j 1 + mm m n j 3 + n) % 2 = 0
    --> d' : mm m n j 0 + mm m n j 1 + mm m n j 2 + mm m n j 3 + mm m n j 4 ≤ sdeg (mm m n j 5) + 4 * m
    obtain ⟨-, q, e, D⟩ := L.sect _ s _ s'
    --> q : pair (mm l n i 5) (mm m n j 5) < NP - 2
    --> e : al (pair (mm l n i 5) (mm m n j 5)) = zeta (mm l n i 5) + zeta (mm m n j 5)
    --> D : sdeg (mm l n i 5) + sdeg (mm m n j 5) + 12 ≤ deg (pair (mm l n i 5) (mm m n j 5))
    rw [← a3, ← b3, if_pos q]; generalize pair (mm l n i 5) (mm m n j 5) = P at q e D
    --> P : ℕ;  q : P < NP - 2;  e : al P = zeta (mm l n i 5) + zeta (mm m n j 5)
    --> D : sdeg (mm l n i 5) + sdeg (mm m n j 5) + 12 ≤ deg P
    --> ⊢ Near (KK w (MM l n i) (MM m n j)) (onGrid w P G H (X l i) (X m j)) (2 * (8 * tol)) ∧ direct w l m P n G H i j = onGrid w P G H (X l i) (X m j)
    have T := L.table P (by omega)
    --> T : Table P
    rw [show onGrid w P G H (X l i) (X m j) = weighted (w + 0) P (mm l n i 0 + mm m n j 0) (gr G 1 + gr H 1) (mm l n i 2 + mm m n j 2) (gr G 2 + gr H 2) (mm l n i 4 + mm m n j 4) +
        weighted (w + (1 - w)) P (mm l n i 2 + mm m n j 0) (gr G 2 + gr H 1) (mm l n i 0 + mm m n j 2) (gr G 1 + gr H 2) (mm l n i 4 + mm m n j 4) by
      rw [← T.grid L.grid _ _ _ _ _ _ _ (gr G 0 + gr H 0) (by omega) (by omega), ← T.grid L.grid _ _ _ _ _ _ _ (gr G 0 + gr H 0) (by omega) (by omega)]
      simp only [← Finset.sum_add_distrib, onGrid, X]; congr! 2 with r _ u k
      --> r : ℕ;  a✝ : r ∈ Finset.range (gr G 0 + gr H 0 + 1);  u : ℕ;  k : u ∈ Finset.range (r + 1)  ⊢ (long)
      rw [Nat.sub_sub_self (Finset.mem_range_succ_iff.1 k)]; ring]
    refine ⟨?_, by rw [direct, T.w0 _ _ _ _ _ _ _ (by omega), T.w0 _ _ _ _ _ _ _ (by omega)]⟩
    --> ⊢ Near (KK w (MM l n i) (MM m n j)) (weighted (w + 0) P (mm l n i 0 + mm m n j 0) (gr G 1 + gr H 1) (mm l n i 2 + mm m n j 2) (gr G 2 + gr H 2) (mm l n i 4 + mm m n j 4) + weighted (w + (1 - w)) P (mm l n i 2 + mm m n j 0) (gr G 2 + gr H 1) (mm l n i 0 + mm m n j 2) (gr G 1 + gr H 2) (mm l n i 4 + mm m n j 4)) (2 * (8 * tol))
    rw [show w + (1 - w) = max w 1 by omega, add_zero]
    --> ⊢ Near (KK w (MM l n i) (MM m n j)) (weighted w P (mm l n i 0 + mm m n j 0) (gr G 1 + gr H 1) (mm l n i 2 + mm m n j 2) (gr G 2 + gr H 2) (mm l n i 4 + mm m n j 4) + weighted (max w 1) P (mm l n i 2 + mm m n j 0) (gr G 2 + gr H 1) (mm l n i 0 + mm m n j 2) (gr G 1 + gr H 2) (mm l n i 4 + mm m n j 4)) (2 * (8 * tol))
    refine (T.dt (by omega) _ _ _ _ _ (by omega) (by omega)).add (T.dt (by omega) _ _ _ _ _ (by omega) (by omega)) fun x => ?_
    --> x : Pair
    --> ⊢ wt x * ow w x * mon (al P) (mm l n i 0 + mm m n j 0) (gr G 1 + gr H 1) (mm l n i 2 + mm m n j 2) (gr G 2 + gr H 2) (mm l n i 4 + mm m n j 4) x + wt x * ow (max w 1) x * mon (al P) (mm l n i 2 + mm m n j 0) (gr G 2 + gr H 1) (mm l n i 0 + mm m n j 2) (gr G 1 + gr H 2) (mm l n i 4 + mm m n j 4) x = KK w (MM l n i) (MM m n j) x
    simp only [KK, MM, mon_sw]; simp only [mon, e, ee_add, a1, a2, b1, b2]; ring
  have V {l G} (g : Grp l n G) (r u) (k : r ≤ gr G 0 + TM ∧ u ≤ r) : value G (tri r u) = ∑ j ∈ Finset.range (gr G 7), co l n (gr G 6 + j) * X l (gr G 6 + j) r u := by
    have := g.1
    --> this : gr G 0 ≤ TM
    have e := (L.grid r (by omega) u (by omega)).2.2.resolve_left (by omega)
    --> e : point (tri r u) 0 = u ∧ point (tri r u) 1 = r - u
    rw [value, if_pos (by omega), add_sub_cancel_right]; /-> ⊢ ∑ j ∈ Finset.range (gr G 7), co (gr G 4) (gr G 5) (gr G 6 + j) * powers (tri r u) (mm (gr G 4) (gr G 5) (gr G 6 + j) 0) (mm (gr G 4) (gr G 5) (gr G 6 + j) 2) = … -/ simp only [g.2.1, g.2.2.1, powers, e, X]
  clear_value X
  have := Near.sum _ (fun i => co l n (gr G 6 + i)) fun i hi => .sum _ (fun j => co m n (gr H 6 + j)) fun j hj => (E i hi j hj).1
  convert! this using 1
  --> ⊢ KK w (PG l n G) (PG m n H) = fun x => ∑ i ∈ Finset.range (gr G 7), co l n (gr G 6 + i) * ∑ i_1 ∈ Finset.range (gr H 7), co m n (gr H 6 + i_1) * KK w (MM l n (gr G 6 + i)) (MM m n (gr H 6 + i_1)) x
  · ext x; simp only [KK, PG, Finset.mul_sum, ← Finset.sum_add_distrib, Finset.sum_mul]; rw [Finset.sum_comm]; congr! 2; ring
  --> ⊢ ∑ p ∈ Finset.range (NP - 2), H2.cell w l m p G H = ∑ i ∈ Finset.range (gr G 7), co l n (gr G 6 + i) * ∑ i_1 ∈ Finset.range (gr H 7), co m n (gr H 6 + i_1) * if pair (gr G 3) (gr H 3) < NP - 2 then onGrid w (pair (gr G 3) (gr H 3)) G H (X l (gr G 6 + i)) (X m (gr H 6 + i_1)) else 0
  simp only [H2.cell, Finset.sum_ite_eq, Finset.mem_range]
  split_ifs
  --> h✝¹ : pair (gr G 3) (gr H 3) < NP - 2
  --> h✝ : gr G 7 * (gr H 7 + 1) * 6 < (gr G 0 + gr H 0 + 1) * (gr G 0 + gr H 0 + 2) * 5
  --> ⊢ ∑ i ∈ Finset.range (gr G 7), co l (gr G 5) (gr G 6 + i) * ∑ j ∈ Finset.range (gr H 7), co m (gr G 5) (gr H 6 + j) * direct w l m (pair (gr G 3) (gr H 3)) (gr G 5) G H (gr G 6 + i) (gr H 6 + j) = ∑ x ∈ Finset.range (gr G 7), co l n (gr G 6 + x) * ∑ x_1 ∈ Finset.range (gr H 7), co m n (gr H 6 + x_1) * onGrid w (pair (gr G 3) (gr H 3)) G H (X l (gr G 6 + x)) (X m (gr H 6 + x_1))
  · rw [g.2.2.1]; congr! 4 with i hi j hj; /-> i : ℕ;  hi : i ∈ Finset.range (gr G 7);  j : ℕ;  hj : j ∈ Finset.range (gr H 7)  ⊢ direct w l m (pair (gr G 3) (gr H 3)) n G H (gr G 6 + i) (gr H 6 + j) = onGrid w (pair (gr G 3) (gr H 3)) G H (X l (gr G 6 + i)) (X m (gr H 6 + j)) -/ exact (E i (by simpa using hi) j (by simpa using hj)).2
  swap; /-> h✝ : ¬pair (gr G 3) (gr H 3) < NP - 2  ⊢ 0 = ∑ x ∈ Finset.range (gr G 7), co l n (gr G 6 + x) * ∑ x ∈ Finset.range (gr H 7), co m n (gr H 6 + x) * 0 -/ · simp
  --> h✝¹ : pair (gr G 3) (gr H 3) < NP - 2
  --> h✝ : ¬gr G 7 * (gr H 7 + 1) * 6 < (gr G 0 + gr H 0 + 1) * (gr G 0 + gr H 0 + 2) * 5
  --> ⊢ (onGrid w (pair (gr G 3) (gr H 3)) G H (fun r u => value G (tri r u)) fun r u => value H (tri r u)) = ∑ x ∈ Finset.range (gr G 7), co l n (gr G 6 + x) * ∑ x_1 ∈ Finset.range (gr H 7), co m n (gr H 6 + x_1) * onGrid w (pair (gr G 3) (gr H 3)) G H (X l (gr G 6 + x)) (X m (gr H 6 + x_1))
  simp only [onGrid, Finset.sum_sigma' (Finset.range (gr G 0 + gr H 0 + 1))]; simp only [Finset.mul_sum]
  rw [Finset.sum_comm_cycle]
  refine Finset.sum_congr rfl fun ⟨r, u⟩ k => ?_
  --> x✝ : (_ : ℕ) × ℕ;  r u : ℕ
  --> k : ⟨r, u⟩ ∈ (Finset.range (gr G 0 + gr H 0 + 1)).sigma fun a => Finset.range (a + 1)  ⊢ (long)
  simp only [Finset.mem_sigma, Finset.mem_range] at k ⊢
  --> k : r < gr G 0 + gr H 0 + 1 ∧ u < r + 1  ⊢ (long)
  rw [V g r u (by omega), V g r (r - u) (by omega), V h r u (by omega)]
  simp only [Finset.mul_sum, ← Finset.sum_add_distrib, Finset.sum_mul]; rw [Finset.sum_comm]; congr! 2; /-> a✝¹ : x✝¹ ∈ Finset.range (gr G 7);  a✝ : x✝ ∈ Finset.range (gr H 7)  ⊢ (long) -/ ring
lemma Lists.form (L : Lists) (hμ : 0 < mu) : ∃ c > 0, ∀ w l m, l < 2 ∧ m < 2 ∧ l + m + max w 1 ≤ 3 ∧ (l = m → w ≠ 2) → ∃ v,
    HasInt (fun y : Full => wt y.1 * (ow w y.1 * FF l y + ow (max w 1) y.1 * FF l (SW y)) * FF m y) (c * v) ∧ |v - form w l m| ≤ slack l m := by
  obtain ⟨c, c0, C⟩ := channels hμ gg
  --> c : ℝ;  c0 : c > 0
  --> C : ∀ (N : ℕ) (F : ℕ → ℕ → Pair → ℝ) (v : ℕ → ℝ), (∀ n < N, ∀ m < N, Integrable (F n m) volume) → (∀ n < N, ∫ (x : Pair), F n n x = v n) → HasInt (fun y => ∑ n ∈ Finset.range N, ∑ m ∈ Finset.range N, F n m y.1 * (hh n (ss gg mu y) * hh m (ss gg mu y))) (c * ∑ n ∈ Finset.range N, 2 ^ n * ↑n.factorial * v n) volume
  refine ⟨c * (16 * π ^ 2), by positivity, fun w l m ⟨hl, hm, hw, sy⟩ => ?_⟩
  --> w l m : ℕ;  x✝ : l < 2 ∧ m < 2 ∧ l + m + max w 1 ≤ 3 ∧ (l = m → w ≠ 2);  hl : l < 2;  hm : m < 2
  --> hw : l + m + max w 1 ≤ 3;  sy : l = m → w ≠ 2  ⊢ ∃ v, HasInt … (c * (16 * π ^ 2) * v) volume ∧ …
  have S (w) : Slow fun x => ow w x := by rcases w with _ | _ | _ | _ <;> simp only [ow] <;> slow
  have N (n) (hn : n < NC) : Near (KK w (PP l n) (PP m n)) (rows l m n fun G H => ∑ p ∈ Finset.range (NP - 2), H2.cell w l m p G H)
      ((∑ i ∈ Finset.range (count l n), |co l n i|) * ((∑ j ∈ Finset.range (count m n), |co m n j|) * (2 * (8 * tol)))) := by
    have g := fun i k => ((L.group l hl n hn).2 i k).2
    --> g : ∀ i < gcount l n, Grp l n (gfirst l n + i)
    have E (i) (hi : i < gcount l n) (j) (hj : j < gcount m n) := L.cell hl hm hw hn (g i hi) ((L.group m hm n hn).2 j hj).2
    --> E : ∀ i < gcount l n, ∀ j < gcount m n, Near (KK w (PG l n (gfirst l n + i)) (PG m n (gfirst m n + j))) (∑ p ∈ Finset.range (NP - 2), H2.cell w l m p (gfirst l n + i) (gfirst m n + j)) (mass l n (gfirst l n + i) * (mass m n (gfirst m n + j) * (2 * (8 * tol))))
    have P {l} (hl : l < 2) (x) : PP l n x = ∑ i ∈ Finset.range (gcount l n), PG l n (gfirst l n + i) x := L.regroup hl hn _
    rw [show KK w (PP l n) (PP m n) = fun x => ∑ i ∈ Finset.range (gcount l n), ∑ j ∈ Finset.range (gcount m n), KK w (PG l n (gfirst l n + i)) (PG m n (gfirst m n + j)) x by
      ext x; simp only [KK, P hl, P hm, Finset.mul_sum, ← Finset.sum_add_distrib, Finset.sum_mul]; /-> x : Pair  ⊢ ∑ x_1 ∈ Finset.range (gcount m n), ∑ i ∈ Finset.range (gcount l n), wt x * (ow w x * PG l n (gfirst l n + i) x + ow (max w 1) x * PG l n (gfirst l n + i) (x.2, x.1)) * PG m n (gfirst m n + x_1) x = ∑ i ∈ Finset.range (gcount l n), ∑ j ∈ Finset.range (gcount m n), wt x * (ow w x * PG l n (gfirst l n + i) x + ow (max w 1) x * PG l n (gfirst l n + i) (x.2, x.1)) * PG m n (gfirst m n + j) x -/ rw [Finset.sum_comm],
      rows, Finset.sum_ite_of_true fun i => Finset.mem_range.1, L.regroup hl hn, L.regroup hm hn]
    simp only [← mass.eq_1]; rw [Finset.sum_mul _ _ (2 * (8 * tol)), Finset.sum_mul_sum]
    by_cases z : l = m
    swap; /-> z : ¬l = m  ⊢ (long) -/ · simp only [z, if_false]; exact .total _ fun i hi => .total _ (E i hi)
    --> z : l = m  ⊢ (long)
    subst z
    --> x✝ : l < 2 ∧ l < 2 ∧ l + l + max w 1 ≤ 3 ∧ (l = l → w ≠ 2);  hm : l < 2;  hw : l + l + max w 1 ≤ 3
    --> sy : l = l → w ≠ 2
    --> E : ∀ i < gcount l n, ∀ j < gcount l n, Near (KK w (PG l n (gfirst l n + i)) (PG l n (gfirst l n + j))) (∑ p ∈ Finset.range (NP - 2), H2.cell w l l p (gfirst l n + i) (gfirst l n + j)) (mass l n (gfirst l n + i) * (mass l n (gfirst l n + j) * (2 * (8 * tol))))
    --> ⊢ (long)
    have T := triangle (fun _ => 1) (fun i j => ∑ p ∈ Finset.range (NP - 2), H2.cell w l l p (gfirst l n + i) (gfirst l n + j)) (gcount l n)
    --> T : ∑ i ∈ Finset.range (gcount l n), 1 * (1 * ∑ p ∈ Finset.range (NP - 2), H2.cell w l l p (gfirst l n + i) (gfirst l n + i) + 2 * ∑ j ∈ Finset.range i, 1 * ∑ p ∈ Finset.range (NP - 2), H2.cell w l l p (gfirst l n + i) (gfirst l n + j)) = ∑ i ∈ Finset.range (gcount l n), 1 * ∑ j ∈ Finset.range (gcount l n), 1 * ∑ p ∈ Finset.range (NP - 2), H2.cell w l l p (gfirst l n + max i j) (gfirst l n + min i j)
    --> ⊢ (long)
    simp only [one_mul, if_true] at T ⊢; rw [T]
    --> T : ∑ x ∈ Finset.range (gcount l n), (∑ p ∈ Finset.range (NP - 2), H2.cell w l l p (gfirst l n + x) (gfirst l n + x) + 2 * ∑ x_1 ∈ Finset.range x, ∑ p ∈ Finset.range (NP - 2), H2.cell w l l p (gfirst l n + x) (gfirst l n + x_1)) = ∑ x ∈ Finset.range (gcount l n), ∑ x_1 ∈ Finset.range (gcount l n), ∑ p ∈ Finset.range (NP - 2), H2.cell w l l p (gfirst l n + max x x_1) (gfirst l n + min x x_1)
    --> ⊢ (long)
    refine .total _ fun i hi => .total _ fun j hj => ?_
    --> i : ℕ;  hi : i < gcount l n;  j : ℕ;  hj : j < gcount l n
    --> ⊢ Near (KK w (PG l n (gfirst l n + i)) (PG l n (gfirst l n + j))) (∑ p ∈ Finset.range (NP - 2), H2.cell w l l p (gfirst l n + max i j) (gfirst l n + min i j)) (mass l n (gfirst l n + i) * (mass l n (gfirst l n + j) * (2 * (8 * tol))))
    rcases le_total j i with o | o
    --> o : j ≤ i
    · simpa [o] using E i hi j hj
    --> o : i ≤ j
    rw [max_eq_right o, min_eq_left o, mul_left_comm]
    --> ⊢ Near … (∑ p ∈ Finset.range (NP - 2), H2.cell w l l p (gfirst l n + j) (gfirst l n + i)) (mass l n (gfirst l n + j) * (mass l n (gfirst l n + i) * (2 * (8 * tol))))
    obtain ⟨s, I, b⟩ := E j hj i hi
    --> s : ℝ;  I : HasInt (KK w (PG l n (gfirst l n + j)) (PG l n (gfirst l n + i))) (16 * π ^ 2 * s) volume
    --> b : |s - ∑ p ∈ Finset.range (NP - 2), H2.cell w l l p (gfirst l n + j) (gfirst l n + i)| ≤ mass l n (gfirst l n + j) * (mass l n (gfirst l n + i) * (2 * (8 * tol)))
    have Z (i hi j hj) := dec_mon (L.pos hl n hn _ (ite_one.1 ((g i hi).2.2.2 j hj)).1)
    --> Z : ∀ i < gcount l n, ∀ j < gr (gfirst l n + i) 7, ∀ (a b c d k : ℕ), Dec (mon (zeta (mm l n (gr (gfirst l n + i) 6 + j) 5)) a b c d k)
    have DS {f : ℕ → Pair → ℝ} (n) (h : ∀ i < n, Dec (f i)) : Dec fun x => ∑ i ∈ Finset.range n, f i x := by
      rw [← Finset.sum_fn]; exact Finset.sum_induction _ Dec (fun _ _ => Dec.add) (.of_compact continuous_const .zero) fun i k => h i (by simpa using k)
    have J := hasInt (pot_wt.2 (f := fun x => ow (max w 1) x * PG l n (gfirst l n + i) (x.2, x.1) * PG l n (gfirst l n + j) x) (by
      --> ⊢ Dec fun x => ow (max w 1) x * PG l n (gfirst l n + i) (x.2, x.1) * PG l n (gfirst l n + j) x
      simp only [PG, MM, mon_sw]
      exact ((S _).mul (DS _ fun k h => (Slow.const _).dec (Z i hi k h _ _ _ _ _)).slow).dec (DS _ fun k h => (Slow.const _).dec (Z j hj k h _ _ _ _ _))))
    --> J : HasInt (fun x => wt x * (ow (max w 1) x * PG l n (gfirst l n + i) (x.2, x.1) * PG l n (gfirst l n + j) x)) (∫ (x : Space × Space), wt x * (ow (max w 1) x * PG l n (gfirst l n + i) (x.2, x.1) * PG l n (gfirst l n + j) x)) volume
    refine ⟨s, ((I.add J).sub J.swap).ae (ae_pair.mono fun x g => ?_) (by ring), b⟩
    --> x : Pair;  g : Good x.2 x.1
    --> ⊢ KK w (PG l n (gfirst l n + j)) (PG l n (gfirst l n + i)) x + wt x * (ow (max w 1) x * PG l n (gfirst l n + i) (x.2, x.1) * PG l n (gfirst l n + j) x) - wt (Prod.swap x) * (ow (max w 1) (Prod.swap x) * PG l n (gfirst l n + i) ((Prod.swap x).2, (Prod.swap x).1) * PG l n (gfirst l n + j) (Prod.swap x)) = KK w (PG l n (gfirst l n + i)) (PG l n (gfirst l n + j)) x
    have := g.r; have := g.D; have := g.symm.D
    --> this✝¹ : 0 < rr x.2 x.1;  this✝ : 0 < DD x.1;  this : 0 < DD x.2
    have : wt (x.2, x.1) * ow (max w 1) (x.2, x.1) = wt x * ow (max w 1) x := by
      obtain z | z : max w 1 = 1 ∨ max w 1 = 3 := by omega
      all_goals simp only [z, wt, ow, rr_comm x.1]; field_simp
    simp only [KK, Prod.swap]; /-> ⊢ wt x * (ow w x * PG l n (gfirst l n + j) x + ow (max w 1) x * PG l n (gfirst l n + j) (x.2, x.1)) * PG l n (gfirst l n + i) x + … - wt (x.2, x.1) * (ow (max w 1) (x.2, x.1) * PG l n (gfirst l n + i) (x.1, x.2) * PG l n (gfirst l n + j) (x.2, x.1)) = wt x * (ow w x * PG l n (gfirst l n + i) x + ow (max w 1) x * PG l n (gfirst l n + i) (x.2, x.1)) * PG l n (gfirst l n + j) x -/ linear_combination -PG l n (gfirst l n + i) x * PG l n (gfirst l n + j) (x.2, x.1) * this
  choose! v I b using N
  --> v : ℕ → ℝ;  I : ∀ n < NC, HasInt (KK w (PP l n) (PP m n)) (16 * π ^ 2 * v n) volume
  --> b : ∀ n < NC, |v n - rows l m n fun G H => ∑ p ∈ Finset.range (NP - 2), H2.cell w l m p G H| ≤ (∑ i ∈ Finset.range (count l n), |co l n i|) * ((∑ j ∈ Finset.range (count m n), |co m n j|) * (2 * (8 * tol)))
  refine ⟨∑ n ∈ Finset.range NC, 2 ^ n * n.factorial * v n, (C NC (fun n n' => KK w (PP l n) (PP m n')) _ (fun n hn n' hn' => ?_) fun n hn => (I n hn).2).congr (fun y => ?_) ?_, ?_⟩
  --> n : ℕ;  hn : n < NC;  n' : ℕ;  hn' : n' < NC  ⊢ Integrable (KK w (PP l n) (PP m n')) volume
  · rw [KK_sum]
    --> ⊢ Integrable (fun x => ∑ i ∈ Finset.range (count l n), co l n i * ∑ j ∈ Finset.range (count m n'), co m n' j * KK w (MM l n i) (MM m n' j) x) volume
    refine integrable_finsetSum _ fun i hi => (integrable_finsetSum _ fun j hj => .const_mul ?_ _).const_mul _
    --> i : ℕ;  hi : i ∈ Finset.range (count l n);  j : ℕ;  hj : j ∈ Finset.range (count m n')
    --> ⊢ Integrable (KK w (MM l n i) (MM m n' j)) volume
    have D := dec_mon (L.pos hl n hn i (Finset.mem_range.1 hi))
    --> D : ∀ (a b c d k : ℕ), Dec (mon (zeta (mm l n i 5)) a b c d k)
    unfold KK; simp only [MM, mon_sw, mul_assoc (wt _)]
    --> ⊢ Integrable (fun x => wt x * ((ow w x * mon (zeta (mm l n i 5)) (mm l n i 0) (mm l n i 1) (mm l n i 2) (mm l n i 3) (mm l n i 4) x + ow (max w 1) x * mon (zeta (mm l n i 5)) (mm l n i 2) (mm l n i 3) (mm l n i 0) (mm l n i 1) (mm l n i 4) x) * mon (zeta (mm m n' j 5)) (mm m n' j 0) (mm m n' j 1) (mm m n' j 2) (mm m n' j 3) (mm m n' j 4) x)) volume
    exact pot_wt.2 ((((S _).mul (D _ _ _ _ _).slow).add ((S _).mul (D _ _ _ _ _).slow)).dec (dec_mon (L.pos hm n' hn' j (Finset.mem_range.1 hj)) _ _ _ _ _))
  --> y : Full
  --> ⊢ ∑ n ∈ Finset.range NC, ∑ m_1 ∈ Finset.range NC, KK w (PP l n) (PP m m_1) y.1 * (hh n (ss gg mu y) * hh m_1 (ss gg mu y)) = …
  · simp only [KK, FF, SW_apply, ss_sw, Finset.mul_sum, ← Finset.sum_add_distrib, Finset.sum_mul]; rw [Finset.sum_comm]; congr! 2; /-> a✝¹ : x✝¹ ∈ Finset.range NC;  a✝ : x✝ ∈ Finset.range NC  ⊢ wt y.1 * (ow w y.1 * PP l x✝ y.1 + ow (max w 1) y.1 * PP l x✝ (y.1.2, y.1.1)) * PP m x✝¹ y.1 * (hh x✝ (ss gg mu y) * hh x✝¹ (ss gg mu y)) = wt y.1 * (ow w y.1 * (PP l x✝ y.1 * hh x✝ (ss gg mu y)) + ow (max w 1) y.1 * (PP l x✝ (y.1.2, y.1.1) * hh x✝ (ss gg mu y))) * (PP m x✝¹ y.1 * hh x✝¹ (ss gg mu y)) -/ ring
  --> ⊢ c * ∑ n ∈ Finset.range NC, 2 ^ n * ↑n.factorial * (16 * π ^ 2 * v n) = c * (16 * π ^ 2) * ∑ n ∈ Finset.range NC, 2 ^ n * ↑n.factorial * v n
  · simp only [Finset.mul_sum]; congr! 1; /-> a✝ : x✝ ∈ Finset.range NC  ⊢ c * (2 ^ x✝ * ↑x✝.factorial * (16 * π ^ 2 * v x✝)) = c * (16 * π ^ 2) * (2 ^ x✝ * ↑x✝.factorial * v x✝) -/ ring
  --> ⊢ |∑ n ∈ Finset.range NC, 2 ^ n * ↑n.factorial * v n - Numerics.form w l m| ≤ slack l m
  · rw [form_eq, slack, ← Finset.sum_sub_distrib]
    --> ⊢ |∑ x ∈ Finset.range NC, (2 ^ x * ↑x.factorial * v x - 2 ^ x * ↑x.factorial * rows l m x fun G H => ∑ p ∈ Finset.range (NP - 2), H2.cell w l m p G H)| ≤ ∑ n ∈ Finset.range NC, 2 ^ n * ↑n.factorial * (16 * tol * ((∑ i ∈ Finset.range (count l n), |co l n i|) * ∑ j ∈ Finset.range (count m n), |co m n j|))
    refine (Finset.abs_sum_le_sum_abs _ _).trans (Finset.sum_le_sum fun n k => ?_)
    --> n : ℕ;  k : n ∈ Finset.range NC
    --> ⊢ |2 ^ n * ↑n.factorial * v n - 2 ^ n * ↑n.factorial * rows l m n …| ≤ …
    rw [← mul_sub, abs_mul, abs_of_nonneg (by positivity)]; gcongr
    --> ⊢ |v n - …| ≤ 16 * tol * …
    exact (b n (Finset.mem_range.1 k)).trans_eq (by ring)
lemma Lists.par (L : Lists) (y) : FF 0 (-y) = FF 0 y := by
  simp only [FF_eq]
  --> ⊢ ∑ x ∈ Finset.range NC, ∑ x_1 ∈ Finset.range (count 0 x), (if True then coef x x_1 else ∑ x_2 ∈ Finset.range 2, ∑ t ∈ Finset.range 30, gather x_2 t x x_1) * (MM 0 x x_1 (-y).1 * hh x (ss gg mu (-y))) = ∑ x ∈ Finset.range NC, ∑ x_1 ∈ Finset.range (count 0 x), (if True then coef x x_1 else ∑ x_2 ∈ Finset.range 2, ∑ t ∈ Finset.range 30, gather x_2 t x x_1) * (MM 0 x x_1 y.1 * hh x (ss gg mu y))
  refine Finset.sum_congr rfl fun n hn => Finset.sum_congr rfl fun j hj => ?_
  --> n : ℕ;  hn : n ∈ Finset.range NC;  j : ℕ;  hj : j ∈ Finset.range (count 0 n)
  --> ⊢ (if True then coef n j else ∑ x ∈ Finset.range 2, ∑ t ∈ Finset.range 30, gather x t n j) * (MM 0 n j (-y).1 * hh n (ss gg mu (-y))) = (if True then coef n j else ∑ x ∈ Finset.range 2, ∑ t ∈ Finset.range 30, gather x t n j) * (MM 0 n j y.1 * hh n (ss gg mu y))
  have p : (-1 : ℝ) ^ (mm 0 n j 1 + mm 0 n j 3 + n) = 1 := (Nat.even_iff.2 (L.mono 0 two_pos n (by simpa using hn) j (by simpa using hj)).2.1).neg_one_pow
  rw [show ss gg mu (-y) = -ss gg mu y by simp [ss_eq], hh_neg]; congr 1
  --> ⊢ MM 0 n j (-y).1 * ((-1) ^ n * hh n (ss gg mu y)) = MM 0 n j y.1 * hh n (ss gg mu y)
  linear_combination (norm := skip) MM 0 n j y.1 * hh n (ss gg mu y) * p
  --> ⊢ … + MM 0 n j y.1 * hh n (ss gg mu y) * 1 - (MM 0 n j y.1 * hh n (ss gg mu y) + MM 0 n j y.1 * hh n (ss gg mu y) * (-1) ^ (mm 0 n j 1 + mm 0 n j 3 + n)) = 0
  simp only [MM, mon, Prod.fst_neg, Prod.snd_neg, xi_neg, eta_neg, rr_neg, neg_neg, neg_pow (eta _)]; ring

theorem Lists.bounds (L : Lists) (hμ : 0 < mu) {J J' d : ℝ} (hJ : J' < J) (d0 : 0 ≤ d) (ix : Index (eY Om) (VY RB J' Om gg eps) 1)
    (G : Green (eY Om) (VY RB J Om gg eps) (fun y => FF 0 y + FF 0 (SW y)) fun y => FF 1 y / den y + FF 1 (SW y) / den (SW y))
    (lo : spread + slack 1 1 < (J - J') * (energy - slack 0 1)) (up : energy + slack 0 1 < d * (norm2 - slack 0 0)) :
    Low RB J Om gg eps ∧ ¬Low RB J Om gg (eps + d) := by
  obtain ⟨c, c0, F⟩ := L.form hμ
  --> c : ℝ;  c0 : c > 0
  --> F : ∀ (w l m : ℕ), l < 2 ∧ m < 2 ∧ l + m + max w 1 ≤ 3 ∧ (l = m → w ≠ 2) → ∃ v, HasInt (fun y => wt y.1 * (ow w y.1 * FF l y + ow (max w 1) y.1 * FF l (SW y)) * FF m y) (c * v) volume ∧ |v - Numerics.form w l m| ≤ slack l m
  obtain ⟨n, In, bn⟩ := F 3 0 0 (by omega); obtain ⟨e, Ie, be⟩ := F 2 0 1 (by omega); obtain ⟨v, Iv, bv⟩ := F 0 1 1 (by omega)
  --> n : ℝ
  --> In : HasInt (fun y => wt y.1 * (ow 3 y.1 * FF 0 y + ow (max 3 1) y.1 * FF 0 (SW y)) * FF 0 y) (c * n) volume
  --> bn : |n - Numerics.form 3 0 0| ≤ slack 0 0;  e : ℝ
  --> Ie : HasInt (fun y => wt y.1 * (ow 2 y.1 * FF 0 y + ow (max 2 1) y.1 * FF 0 (SW y)) * FF 1 y) (c * e) volume
  --> be : |e - Numerics.form 2 0 1| ≤ slack 0 1;  v : ℝ
  --> Iv : HasInt (fun y => wt y.1 * (ow 0 y.1 * FF 1 y + ow (max 0 1) y.1 * FF 1 (SW y)) * FF 1 y) (c * v) volume
  --> bv : |v - Numerics.form 0 1 1| ≤ slack 1 1
  rw [abs_le] at bn be bv; simp only [spread, energy, norm2] at lo up
  --> lo : Numerics.form 0 1 1 + slack 1 1 < (J - J') * (Numerics.form 2 0 1 - slack 0 1)
  --> up : Numerics.form 2 0 1 + slack 0 1 < d * (Numerics.form 3 0 0 - slack 0 0)
  --> bn : -slack 0 0 ≤ n - Numerics.form 3 0 0 ∧ n - Numerics.form 3 0 0 ≤ slack 0 0
  --> be : -slack 0 1 ≤ e - Numerics.form 2 0 1 ∧ e - Numerics.form 2 0 1 ≤ slack 0 1
  --> bv : -slack 1 1 ≤ v - Numerics.form 0 1 1 ∧ v - Numerics.form 0 1 1 ≤ slack 1 1
  have P := pot_VY RB J Om gg eps; have j := sub_pos.2 hJ
  --> P : Pot (VY RB J Om gg eps);  j : 0 < J - J'
  have E := (G.1.self P G.2 G.eq).eq (Ie.add Ie.sw) (ae_full.mono fun y g => by
    --> y : Full;  g : Good y.1.2 y.1.1
    --> ⊢ (FF 1 y / den y + FF 1 (SW y) / den (SW y)) * (FF 0 y + FF 0 (SW y)) = wt y.1 * (ow 2 y.1 * FF 0 y + ow (max 2 1) y.1 * FF 0 (SW y)) * FF 1 y + wt (SW y).1 * (ow 2 (SW y).1 * FF 0 (SW y) + ow (max 2 1) (SW y).1 * FF 0 (SW (SW y))) * FF 1 (SW y)
    have := g.r; have := g.D; have := g.symm.D
    --> this✝¹ : 0 < rr y.1.2 y.1.1;  this✝ : 0 < DD y.1.1;  this : 0 < DD y.1.2
    simp [wt, ow, den, rr_comm y.1.1]; field_simp; /-> ⊢ (FF 1 y * DD y.1.1 + DD y.1.2 * FF 1 ((y.1.2, y.1.1), y.2)) * (FF 0 y + FF 0 ((y.1.2, y.1.1), y.2)) = FF 1 y * DD y.1.1 * (FF 0 y + FF 0 ((y.1.2, y.1.1), y.2)) + DD y.1.2 * FF 1 ((y.1.2, y.1.1), y.2) * (FF 0 ((y.1.2, y.1.1), y.2) + FF 0 y) -/ ring)
  --> E : (Bf (eY Om) (VY RB J Om gg eps) (fun y => FF 0 y + FF 0 (SW y)) fun y => FF 0 y + FF 0 (SW y)) = c * e + c * e
  refine ⟨fun u => symmetrise P (fun y => by simp only [VY, V2, Prod.fst_neg, Prod.snd_neg, VN_neg, VC_neg, ZZ, PiLp.neg_apply]; ring) fun u t => ?_, fun h => ?_⟩
  --> u✝ u : Full → ℝ;  t : Test u  ⊢ Par 1 u → 0 ≤ Bf (eY Om) (VY RB J Om gg eps) u u
  · have W (y) : VY RB J Om gg eps y - VY RB J' Om gg eps y = (J - J') / rr y.1.2 y.1.1 := by simp only [VY, V2, VC]; /-> ⊢ VN RB y.1.1 + VN RB y.1.2 + J * (rr y.1.2 y.1.1)⁻¹ - eps + Om * ((y.2 - gg * ZZ y.1) ^ 2 - 1) - (VN RB y.1.1 + VN RB y.1.2 + J' * (rr y.1.2 y.1.1)⁻¹ - eps + Om * ((y.2 - gg * ZZ y.1) ^ 2 - 1)) = (J - J') / rr y.1.2 y.1.1 -/ ring
    refine temple ix (pot_VY _ _ _ _ _) P G.1 (fun y => by simp only [map_neg, L.par, one_mul]) G.2 G.eq (ae_full.mono fun y g => W y ▸ div_pos j g.r)
      (((Iv.add Iv.sw).mul (J - J')⁻¹).ae (ae_full.mono fun y g => ?_) rfl) ?_ t
    --> y : Full;  g : Good y.1.2 y.1.1
    --> ⊢ (J - J')⁻¹ * (wt y.1 * (ow 0 y.1 * FF 1 y + ow (max 0 1) y.1 * FF 1 (SW y)) * FF 1 y + wt (SW y).1 * (ow 0 (SW y).1 * FF 1 (SW y) + ow (max 0 1) (SW y).1 * FF 1 (SW (SW y))) * FF 1 (SW y)) = (FF 1 y / den y + FF 1 (SW y) / den (SW y)) ^ 2 / (VY RB J Om gg eps y - VY RB J' Om gg eps y)
    · have := g.r; have := g.D; have := g.symm.D
      --> this✝¹ : 0 < rr y.1.2 y.1.1;  this✝ : 0 < DD y.1.1;  this : 0 < DD y.1.2
      simp [W, wt, ow, den, rr_comm y.1.1]; field_simp; /-> ⊢ DD y.1.1 * FF 1 y * (DD y.1.1 * FF 1 y + DD y.1.2 * FF 1 ((y.1.2, y.1.1), y.2)) + DD y.1.2 * FF 1 ((y.1.2, y.1.1), y.2) * (DD y.1.2 * FF 1 ((y.1.2, y.1.1), y.2) + DD y.1.1 * FF 1 y) = (DD y.1.1 * FF 1 y + DD y.1.2 * FF 1 ((y.1.2, y.1.1), y.2)) ^ 2 -/ ring
    --> ⊢ (J - J')⁻¹ * (c * v + c * v) < Bf (eY Om) (VY RB J Om gg eps) (fun y => FF 0 y + FF 0 (SW y)) fun y => FF 0 y + FF 0 (SW y)
    · rw [E, inv_mul_lt_iff₀ j]
      --> ⊢ c * v + c * v < (J - J') * (c * e + c * e)
      have : v < (J - J') * e := by linarith [mul_le_mul_of_nonneg_left be.1 j.le]
      linarith [mul_lt_mul_of_pos_left this c0]
  --> h : Low RB J Om gg (eps + d)  ⊢ False
  · have := G.1.nonneg (pot_VY _ _ _ _ _) h
    --> this : 0 ≤ Bf (eY Om) (VY RB J Om gg (eps + d)) (fun y => FF 0 y + FF 0 (SW y)) fun y => FF 0 y + FF 0 (SW y)
    have := (G.1.pot G.1 (eY Om) P (pot_VY RB J Om gg (eps + d))).eq ((In.add In.sw).mul d) (ae_full.mono fun y g => by
      --> y : Full;  g : Good y.1.2 y.1.1
      --> ⊢ (VY RB J Om gg eps y - VY RB J Om gg (eps + d) y) * ((FF 0 y + FF 0 (SW y)) * (FF 0 y + FF 0 (SW y))) = d * (wt y.1 * (ow 3 y.1 * FF 0 y + ow (max 3 1) y.1 * FF 0 (SW y)) * FF 0 y + wt (SW y).1 * (ow 3 (SW y).1 * FF 0 (SW y) + ow (max 3 1) (SW y).1 * FF 0 (SW (SW y))) * FF 0 (SW y))
      have := g.r; have := g.D; have := g.symm.D
      --> this✝¹ : 0 < rr y.1.2 y.1.1;  this✝ : 0 < DD y.1.1;  this : 0 < DD y.1.2
      simp [VY, V2, wt, ow, rr_comm y.1.1, -mul_eq_mul_left_iff]; field_simp; /-> ⊢ d * (FF 0 y + FF 0 ((y.1.2, y.1.1), y.2)) ^ 2 = d * (FF 0 y * (FF 0 y + FF 0 ((y.1.2, y.1.1), y.2)) + FF 0 ((y.1.2, y.1.1), y.2) * (FF 0 ((y.1.2, y.1.1), y.2) + FF 0 y)) -/ ring)
    --> this : ((Bf (eY Om) (VY RB J Om gg eps) (fun y => FF 0 y + FF 0 (SW y)) fun y => FF 0 y + FF 0 (SW y)) - …) = d * (c * n + c * n)
    have : e < d * n := by linarith [mul_le_mul_of_nonneg_left bn.1 d0]
    linarith [mul_lt_mul_of_pos_left this c0]
end

/-! The facts imply the bounds. -/
section
open Numerics
theorem scaled (F : Facts) : 0 < RB ∧ 0 < FR ∧ Low RB (TH * RB) Om gg eps ∧ ¬Low RB (TH * RB) Om gg (RB ^ 2 / 2 * (EU - 1 / RB)) := by
  obtain ⟨f1, ⟨np, f2⟩, f3, f4, f5, f6, f7, f8, f9, ⟨hR, hF, hJ⟩, lo, ⟨le, up⟩, -⟩ := F
  --> f1 : ∀ p < NP, 0 < al p ∧ mesh p 0 = 1 ∧ 1 < mesh p NK ∧ (∀ j < NK, mesh p j < mesh p (j + 1)) ∧ ∀ m < tlen p, ex m 0 + ex m 1 + ex m 2 + ex m 3 ≤ deg p ∧ okStep m (ex m 0) (ex m 1) (ex m 2) (ex m 3) (ex m 4) = 1
  --> np : 2 ≤ NP
  --> f2 : ∀ s < 2, (∀ j < NO, oe s j 1 % 2 = s) ∧ 0 ≤ gp s 0 ∧ 0 ≤ gp s 1 ∧ 0 ≤ gp s 2 ∧ ff s 0 0 1 < ff s 0 0 0 ∧ ff s 0 0 0 + ff s 0 0 1 + gp s 0 * (fg s 0 + fg s 1) ≤ 0 ∧ ff s 2 2 0 + ff s 2 2 1 ≤ gp s 1 * (ff s 0 0 0 - ff s 0 0 1) ∧ ff s 2 0 0 + ff s 2 0 1 + ff s 0 2 0 + ff s 0 2 1 ≤ (gp s 2 + 1) * (ff s 0 0 0 - ff s 0 0 1)
  --> f4 : ∀ x < 2, ∀ t < 30, ∀ n < NC, ∀ i < count 0 n, lands x (shift t) n i (n + shift t % 10 - 1) (target x (shift t) n i) = 1 ∨ factor x t n i = 0
  --> f5 : ∀ l < 2, ∀ n < NC, ∀ j < count l n, mm l n j 5 < NS ∧ (mm l n j 1 + mm l n j 3 + n) % 2 = 0 ∧ mm l n j 0 + mm l n j 1 + mm l n j 2 + mm l n j 3 + mm l n j 4 ≤ sdeg (mm l n j 5) + 4 * l
  --> f6 : ∀ s < NS, ∀ t < NS, 0 < zeta s ∧ pair s t < NP - 2 ∧ al (pair s t) = zeta s + zeta t ∧ sdeg s + sdeg t + 12 ≤ deg (pair s t)
  --> f7 : ∀ p < NP, ∀ a < deg p - 1, ∀ b < deg p - 1 - a, ∀ c < deg p - 1 - a - b, ∀ d < deg p - 1 - a - b - c, ∀ k < deg p - 1 - a - b - c - d, (b + d) % 2 = 1 ∨ ok (tlen p) a b c d k = 1 ∧ two p (enc a b c d k) 1 ≤ tol
  --> f8 : ∀ a < ND + 1, ∀ i < ND + 1, (i ≤ a ∨ divided a i = 0) ∧ (∑ k ∈ Finset.range (a + 1 - i), divided a (i + k) * newton (i + k) i = if i = a then 1 else 0) ∧ (a < i ∨ point (tri a i) 0 = i ∧ point (tri a i) 1 = a - i)
  --> f9 : 2 * TM ≤ ND ∧ ∀ l < 2, ∀ n < NC, count l n = ∑ h ∈ Finset.range (gcount l n), gr (gfirst l n + h) 7 ∧ ∀ i < gcount l n, gr (gfirst l n + i) 6 = ∑ h ∈ Finset.range i, gr (gfirst l n + h) 7 ∧ gr (gfirst l n + i) 0 ≤ TM ∧ gr (gfirst l n + i) 4 = l ∧ gr (gfirst l n + i) 5 = n ∧ ∀ j < gr (gfirst l n + i) 7, groupOk l n (gfirst l n + i) (gr (gfirst l n + i) 6 + j) = 1
  --> hR : 0 < RB;  hF : 0 < FR;  hJ : gp 0 5 < TH * RB
  --> lo : spread + slack 1 1 < (TH * RB - gp 0 5) * (energy - slack 0 1);  le : EL ≤ EU
  --> up : energy + slack 0 1 < RB ^ 2 / 2 * (EU - EL) * (norm2 - slack 0 0)
  have M (p) (h : p < NP) : Mesh p := have k := f1 p h; ⟨k.1, k.2.1, k.2.2.1, k.2.2.2.1⟩
  have L : Lists := ⟨f5, f6, f8, f9.1, f9.2, fun p h a b c d k l => by
    --> p : ℕ;  h : p < NP;  a b c d k : ℕ;  l : a + b + c + d + k + 2 ≤ deg p ∧ (b + d) % 2 = 0
    --> ⊢ ok (tlen p) a b c d k = 1 ∧ Near (fun x => wt x * mon (al p) a b c d k x) (two p (enc a b c d k) 0) tol
    obtain ⟨o, e⟩ := (f7 p h a (by omega) b (by omega) c (by omega) d (by omega) k (by omega)).resolve_left (by omega)
    --> o : ok (tlen p) a b c d k = 1;  e : two p (enc a b c d k) 1 ≤ tol
    exact ⟨o, _, lam_int (M p h).1 a b c d k, le_trans ((M p h).two (f1 p h).2.2.2.2 o) e⟩⟩
  obtain ⟨_, a⟩ := orbital (s := 0) (M _ (by omega)) hR (f2 0 two_pos); obtain ⟨_, b⟩ := orbital (s := 1) (M _ (by omega)) hR (f2 1 one_lt_two)
  --> w✝¹ : Space → ℝ;  a : Orb RB ((-1) ^ 0) (gp 0 0) (gp 0 1) (gp 0 2) w✝¹;  w✝ : Space → ℝ
  --> b : Orb RB ((-1) ^ 1) (gp 1 0) (gp 1 1) (gp 1 2) w✝
  rw [pow_zero] at a; rw [pow_one] at b
  --> a : Orb RB 1 (gp 0 0) (gp 0 1) (gp 0 2) w✝¹;  b : Orb RB (-1) (gp 1 0) (gp 1 1) (gp 1 2) w✝
  obtain ⟨o, m, -⟩ := params hR hF
  --> o : 0 < Om;  m : 0 < mu
  have := L.bounds m hJ (mul_nonneg (by positivity) (sub_nonneg.2 le)) (gap a b o.le f3) (residual_eq hR hF (L.pos two_pos) f4) lo up
  --> this : Low RB (TH * RB) Om gg eps ∧ ¬Low RB (TH * RB) Om gg (eps + RB ^ 2 / 2 * (EU - EL))
  exact ⟨hR, hF, this.1, by convert this.2 using 2; rw [eps]; /-> ⊢ RB ^ 2 / 2 * (EU - 1 / RB) = RB ^ 2 / 2 * (EL - 1 / RB) + RB ^ 2 / 2 * (EU - EL) -/ ring⟩
end

open Numerics in
theorem both {a b : ℝ} (F : Facts) (h : RB = bond ∧ FR = frequency ∧ CO = coupling ∧ TH = 1 ∧ EL = a ∧ EU = b) : Claim a ∧ ¬Claim b := by
  simpa only [claim_iff, Om, gg, eps, h, one_mul] using (scaled F).2.2
open Numerics in
theorem weaker {a : ℝ} (F : Facts) (h : RB = bond ∧ FR = frequency ∧ CO = coupling ∧ EL = a) (l : TH ≤ 1) : Claim a := by
  simpa only [claim_iff, Om, gg, eps, h] using (scaled F).2.2.1.mono (mul_le_of_le_one_left (scaled F).1.le l)
open Numerics in
theorem uncoupled {a : ℝ} (x γ : ℝ) (F : Facts) (h : CO = 0 ∧ Splits RB (TH * RB) eps x γ a) : Claim a := by
  obtain ⟨hR, hF, L, -⟩ := scaled F
  --> hR : 0 < RB;  hF : 0 < FR;  L : Low RB (TH * RB) Om gg eps
  rw [show gg = 0 by simp [gg, h.1]] at L
  --> L : Low RB (TH * RB) Om 0 eps
  exact h.2.claim (L.electronic (params hR hF).1.le)

end H2
end

theorem main : Facts → Claim (-1.1566704675065073681) ∧ ¬Claim (-1.1566704675065014813) :=
  fun F => H2.both F (by norm_num [H2.Splits, Numerics.eps, Numerics.RB, Numerics.FR, Numerics.CO, Numerics.TH, Numerics.EL, Numerics.EU, bond, frequency, coupling])
```
